# NH₂O⁺: region charge: bounds proved in Lean

## Problem

I want rigorous lower and upper bounds on the population of a region in the ground state of the ion NH₂O⁺ (SMILES [NH2+]=O). That is the mean number of electrons closer to the nitrogen nucleus at (0, 0, 0.925) than to any other. The Hamiltonian is the nonrelativistic Coulomb one, with fixed point nuclei, whose positions the Lean file below gives in bohr. If the lowest level is degenerate, I want the least value over its real wave functions.

## Result

The exact value is between 1.60409 and 11.944281. The bounds differ by 87% of the upper one.

## The claim in Lean 4

```lean
import Mathlib

open MeasureTheory

abbrev Space := EuclideanSpace ℝ (Fin 3)

/-- `N` quantum particles: their masses, their potential energy, and a condition on their wave function. -/
structure Particles (N : ℕ) where
  mass : Fin N → ℝ
  potential : (Fin N → Space) → ℝ
  Allowed : ((Fin N → Space) → ℝ) → Prop

def Particles.IsState {N : ℕ} (S : Particles N) (ψ : (Fin N → Space) → ℝ) : Prop :=
  ContDiff ℝ (⊤ : ℕ∞) ψ ∧ HasCompactSupport ψ ∧ S.Allowed ψ ∧ ∫ x, ψ x ^ 2 = 1

noncomputable def kinetic {N : ℕ} (mass : Fin N → ℝ) (ψ : (Fin N → Space) → ℝ)
    (x : Fin N → Space) : ℝ :=
  ∑ i, ∑ k, fderiv ℝ ψ x (Pi.single i (EuclideanSpace.single k 1)) ^ 2 / (2 * mass i)

noncomputable def Particles.energy {N : ℕ} (S : Particles N) (ψ : (Fin N → Space) → ℝ) : ℝ :=
  ∫ x, (kinetic S.mass ψ x + S.potential x * ψ x ^ 2)

noncomputable def Particles.groundEnergy {N : ℕ} (S : Particles N) : ℝ :=
  sInf (S.energy '' {ψ | S.IsState ψ})

/-- The Pauli principle for electrons, of which the first `up` have spin up and the rest spin down. -/
def Pauli {N : ℕ} (up : ℕ) (ψ : (Fin N → Space) → ℝ) : Prop :=
  ∀ i j : Fin N, i ≠ j → (i.val < up ↔ j.val < up) → ∀ x, ψ (x ∘ Equiv.swap i j) = -ψ x

/-- The Coulomb energy of electrons at `x`, among nuclei given as (charge, position). -/
noncomputable def coulomb {N : ℕ} (nuclei : List (ℝ × Space)) (x : Fin N → Space) : ℝ :=
  ∑ i, ((∑ j ∈ Finset.Iio i, 1 / ‖x i - x j‖) - (nuclei.map fun n => n.1 / ‖x i - n.2‖).sum)

/-- The Coulomb repulsion of the nuclei, with each pair counted once. -/
noncomputable def nuclearRepulsion : List (ℝ × Space) → ℝ
  | [] => 0
  | n :: rest => (rest.map fun m => n.1 * m.1 / ‖n.2 - m.2‖).sum + nuclearRepulsion rest

/-- `N` electrons, `up` of them with spin up, among fixed nuclei. -/
noncomputable def molecule (N up : ℕ) (nuclei : List (ℝ × Space)) : Particles N where
  mass _ := 1
  potential x := coulomb nuclei x + nuclearRepulsion nuclei
  Allowed := Pauli up

/-- The same particles, with a further condition on their wave function. -/
def Particles.restrict {N : ℕ} (S : Particles N) (P : ((Fin N → Space) → ℝ) → Prop) : Particles N :=
  { S with Allowed := fun ψ => S.Allowed ψ ∧ P ψ }

/-- The same particles, with `V` added to their potential energy. -/
def Particles.perturb {N : ℕ} (S : Particles N) (V : (Fin N → Space) → ℝ) : Particles N :=
  { S with potential := fun x => S.potential x + V x }

/-- The energy levels, by the min-max principle. They are counted from 0, with multiplicity. -/
noncomputable def Particles.level {N : ℕ} (S : Particles N) (k : ℕ) : ℝ :=
  sInf {E | ∃ ψ : Fin (k + 1) → (Fin N → Space) → ℝ, ∀ c : Fin (k + 1) → ℝ, ∑ a, c a ^ 2 = 1 →
    S.IsState (∑ a, c a • ψ a) ∧ S.energy (∑ a, c a • ψ a) ≤ E}

noncomputable def mean {N : ℕ} (f ψ : (Fin N → Space) → ℝ) : ℝ :=
  ∫ x, f x * ψ x ^ 2

/-- The value of `A` in the ground state, or its least value if there are several: the lower limit of
`A ψ` as the energy of `ψ` tends to the lowest. -/
noncomputable def Particles.groundValue {N : ℕ} (S : Particles N) (A : ((Fin N → Space) → ℝ) → ℝ) : ℝ :=
  sSup {a | ∃ ε > 0, ∀ ψ, S.IsState ψ → S.energy ψ ≤ S.groundEnergy + ε → a ≤ A ψ}

/-- The number of electrons in `region`. -/
noncomputable def electronsIn {N : ℕ} (region : Set Space) (x : Fin N → Space) : ℝ :=
  ∑ i, region.indicator (fun _ => 1) (x i)

/-- The points that are at least as close to `p` as to every nucleus. -/
def voronoi (nuclei : List (ℝ × Space)) (p : Space) : Set Space :=
  {y | ∀ n ∈ nuclei, ‖y - p‖ ≤ ‖y - n.2‖}

noncomputable def nuclei : List (ℝ × Space) :=
  [(7, !₂[0, 0, 0.925]), (8, !₂[0, 0, -1.292]), (1, !₂[0, 1.721, 1.93]),
   (1, !₂[0, -1.721, 1.93])]

def region : Set Space :=
  voronoi nuclei !₂[0, 0, 0.925]

noncomputable def quantity : ℝ :=
  (molecule 16 8 nuclei).groundValue (mean (electronsIn region))

def Claim (bound : ℝ) : Prop :=
  bound ≤ quantity
```

## Numerical facts

These assertions were checked in ball arithmetic. The proof assumes them, as the proposition `Facts` about exact real numbers, with their definitions in the namespace `Numerics`. A body of `...` stands for an array in the certificate.

```python
# Left out here: 87 repetitive lines, which define qm_gauss_derivative, qm_gauss_coefficient, qm_boys_down, qm_hermite_coulomb, qm_cell, qm_below_gaussian, qm_below_shell, qm_below_soft, qm_below_power, qm_below_poles, qm_expansion, qm_product and more.

def c_nT() -> Nat: ...
def c_JT() -> Nat: ...
def c_nu(i: Nat) -> Nat: ...
def c_nK() -> Nat: ...
def c_nP() -> Nat: ...
def c_nS() -> Nat: ...
def c_box(i: Nat) -> Nat: ...
def c_ta(i: Nat) -> Real: ...
def c_td(i: Nat, j: Nat) -> Real: ...
def c_cn(i: Nat) -> Real: ...
def c_B(i: Nat) -> Real: ...
def c_K(i: Nat) -> Real: ...
def c_Th(i: Nat) -> Real: ...
def c_k(i: Nat) -> Real: ...
def c_AK(i: Nat) -> Real: ...
def c_CK(i: Nat) -> Real: ...
def c_pd(i: Nat) -> Real: ...
def c_pb(i: Nat) -> Real: ...
def c_sa(i: Nat) -> Real: ...
def c_sc(i: Nat, j: Nat) -> Real: ...
def c_FL(i: Nat, j: Nat, k: Nat) -> Real: ...
def c_FZ(i: Nat, j: Nat) -> Real: ...
def c_Z(A: Nat) -> Real:
    return real(7) if A==0 else real(8) if A==1 else real(1)
@table(4,3)
def c_X(A: Nat, d: Nat) -> Real:
    return real(0) if d==0 else (real(0) if A<2 else real(1.721) if A==2 else -real(1.721)) if d==1 else real(0.925) if A==0 else -real(1.292) if A==1 else real(1.93)
@table(c_nT(),3)
def c_tc(j: Nat, d: Nat) -> Real:
    return c_X(c_nu(j),d) if c_nu(j)<4 else c_td(j,d)
def c_dl(i: Nat, j: Nat) -> Real:
    return real(1) if i==j else real(0)
def c_ga(a:Real, c:Real, x:Real) -> Real:
    return exp(-a*(x-c)**2)
def c_gI(a:Real, c:Real, l:Real, h:Real) -> Real:
    return sqrt(pi)/(2*sqrt(a))*(erf(sqrt(a)*(h-c))-erf(sqrt(a)*(l-c)))
def c_gJ(a:Real, c:Real, b:Real, e:Real, l:Real, h:Real) -> Real:
    return c_ga(a*b/(a+b),c,e)*c_gI(a+b,(a*c+b*e)/(a+b),l,h)
def c_gM(a:Real, c:Real, l:Real, h:Real) -> Real:
    return exp(-a*max(real(0),max(l-c,c-h))**2)
def c_gB(g: Nat, a:Real, c:Real, l:Real, h:Real) -> Real:
    return min(real(1),sqrt(c_gJ(a,c,a,c,l,h)/(h-l)+0.00000000000000000001)) if g==1 else 2/(c_ga(-a,c,l)+c_ga(-a,c,h))
def c_sx(s: Nat, d: Nat) -> Real:
    return -real(1) if (d==0 and s//2==1) or (d==1 and s%2==1) else real(1)
def c_ms(i: Nat, h:Real) -> Real:
    return 0.001*(exp(h*i)-1)
def c_Pf(r:Real) -> Real:
    return sum(c_pd(m)*exp(c_pb(m)*r**2) for m in range(c_nP()))
def c_Kf(r:Real) -> Real:
    return sum(c_CK(s)*exp(-c_AK(s)*r**2) for s in range(c_nK()))
def c_Nf(A: Nat, r:Real) -> Real:
    return sum(c_cn(j)*exp(-c_ta(j)*r**2) if c_nu(j)==A else real(0) for j in range(c_nT()))
def c_Vu(Z:Real,b:Real,k:Real,t:Real,l:Real,h:Real)->Real:
    p=1.5*k+b*h-b*k*l**2+Z/(2*t)*(1-2*k*l+k**2*h**2)
    return (b*h if l<0.00001 else (1-exp(-b*h**2))/l)+max(exp(-b*l**2)*p,exp(-b*h**2)*p)
def c_h(i: Nat) -> Real: ...
def c_M(i: Nat) -> Nat: ...
def c_C() -> Real:
    return sum(c_pd(k)*c_pb(k) if 0<c_pb(k) else real(0) for k in range(c_nP()))
assert all(0<=c_cn(j) and 0<c_ta(j) for j in range(c_nT())) #t
assert c_JT()<=c_nT() #jt
assert all(0<=c_CK(s) and 0<c_AK(s) for s in range(c_nK())) #k
assert all(0<=c_pd(k)*c_pb(k) for k in range(c_nP())) #p
assert 0<c_Pf(real(0)) #p0
assert all(0<c_h(A) and 0<c_M(A) for A in range(5)) #m
assert all(c_Kf(c_ms(i,c_h(4)))+1/c_Pf(c_ms(i,c_h(4)))<=1/c_ms(i+1,c_h(4)) for i in range(c_M(4))) #pw
assert 0<c_C() and sum(c_CK(s)/c_AK(s) for s in range(c_nK()))+1/c_C()<=c_ms(c_M(4),c_h(4)) #pt
assert all(0<c_Z(A) and 0<c_B(A) and 1<=c_K(A) and 0<c_Th(A) and 1<=c_ms(c_M(A),c_h(A)) and c_Z(A)*(1/c_ms(c_M(A),c_h(A))+2*(1.5*c_K(A)+c_Z(A)/(2*c_Th(A))*c_K(A)**2)/c_B(A)**2/c_ms(c_M(A),c_h(A))**2)<=c_k(A) for A in range(4)) #n
assert all(c_Z(A)*c_Vu(c_Z(A),c_B(A),c_K(A),c_Th(A),c_ms(i,c_h(A)),c_ms(i+1,c_h(A)))<=c_k(A)+c_Nf(A,c_ms(i+1,c_h(A))) for A in range(4) for i in range(c_M(A))) #nw
assert all(0<c_sa(k) and all(c_pb(m)<c_sa(k) for m in range(c_nP())) for k in range(c_nS())) #s
assert 0<1 #z
def c_ENN() -> Real:
    return sum(c_Z(a)*c_Z(b)/sqrt(sum((c_X(a,k)-c_X(b,k))**2 for k in range(3))) for a in range(4) for b in range(a))
@table(c_nK(),4,4,3,15,15)
def c_FT(s: Nat, g: Nat, h: Nat, d: Nat, m: Nat, n: Nat) -> Real:
    return sum(c_FL(s,m,l)*c_FL(s,n,k)*c_ga(c_AK(s),c_sx(g,d)*c_FZ(s,l),c_sx(h,d)*c_FZ(s,k)) for l in range(14) for k in range(14))
def c_RG(a:Real, b:Real, c:Real, D:Real) -> Real:
    return sqrt(a/(b*c*(1/b+1/c-1/a)))**3*exp(-D/(1/b+1/c-1/a))
def c_PG(i: Nat, j: Nat) -> Real:
    return exp(-(c_sa(i//4)*c_sa(j//4)/(c_sa(i//4)+c_sa(j//4)))*sum((c_sx(i%4,d)*c_sc(i//4,d)-c_sx(j%4,d)*c_sc(j//4,d))**2 for d in range(3)))**2*sum(c_pd(m)*sqrt(pi**2/((c_sa(i//4)+c_sa(j//4))*(c_sa(i//4)+c_sa(j//4)-2*c_pb(m))))**3 for m in range(c_nP()))
def c_M4(c:Real, s:Real, e:Real, f:Real, g:Real, i: Nat, j: Nat) -> Real:
    return (c*c if i==0 else s*s if i==3 else c*s)*(c*c if j==0 else s*s if j==3 else c*s)+c_dl(i,j)*((f+g)*real(i//2+i%2)-e)
def c_M2(c:Real, s:Real, e:Real, f:Real, g:Real, i: Nat, j: Nat) -> Real:
    return (c if i==0 else s)*(c if j==0 else s)+c_dl(i,j)*((f+g)*i+g-e)
@table(40)
def c_p2(k: Nat) -> Nat:
    return 2**k
def c_rd(k: Nat, l: Nat, x:Real) -> Nat:
    return l if k==0 else c_rd(k-1,l if x<real(l+c_p2(k-1)) else l+c_p2(k-1),x)

def L_N(i: Nat) -> Nat: ...
def L_n(i: Nat) -> Nat: ...
def L_NN() -> Nat: ...
def L_nn() -> Nat: ...
def L_par(i: Nat, j: Nat) -> Nat: ...
def L_nF(i: Nat) -> Nat: ...
def L_FF() -> Nat: ...
def L_fa(i: Nat, j: Nat) -> Nat: ...
def L_fj(i: Nat, j: Nat) -> Nat: ...
def L_ng(i: Nat) -> Nat: ...
def L_nX() -> Nat: ...
def L_nR() -> Nat: ...
def L_xi(i: Nat, j: Nat) -> Nat: ...
def L_nx(i: Nat) -> Nat: ...
def L_no(i: Nat) -> Nat: ...
def L_lo(i: Nat) -> Nat: ...
def L_hi(i: Nat) -> Nat: ...
def L_nA() -> Nat: ...
def L_fs(i: Nat) -> Nat: ...
def L_fi(i: Nat, j: Nat) -> Nat: ...
def L_qi(i: Nat, j: Nat, k: Nat) -> Nat: ...
def L_nq(i: Nat) -> Nat: ...
def L_nH() -> Nat: ...
def L_bs(i: Nat) -> Nat: ...
def L_bi(i: Nat, j: Nat) -> Nat: ...
def L_bp(i: Nat) -> Nat: ...
def L_off(i: Nat) -> Nat: ...
def L_bits(i: Nat) -> Nat: ...
def L_t(i: Nat, j: Nat) -> Real: ...
def L_Er(i: Nat, j: Nat, k: Nat) -> Real: ...
def L_w(i: Nat, j: Nat) -> Real: ...
def L_eta(i: Nat, j: Nat, k: Nat) -> Real: ...
def L_V(i: Nat, j: Nat, k: Nat, l: Nat) -> Real: ...
def L_ep(i: Nat, j: Nat) -> Real: ...
def L_m(i: Nat, j: Nat) -> Real: ...
def L_Ad(i: Nat, j: Nat, k: Nat) -> Real: ...
def L_th() -> Real: ...
def L_e0() -> Real: ...
def L_ox(i: Nat, j: Nat) -> Real: ...
def L_x(i: Nat, j: Nat, k: Nat) -> Real: ...
def L_CX(i: Nat, j: Nat) -> Real: ...
def L_s() -> Real: ...
def L_es() -> Real: ...
def L_Wd(i: Nat, j: Nat) -> Real: ...
def L_e() -> Real: ...
def L_mu() -> Real: ...
def L_ch() -> Real: ...
def L_ds(i: Nat) -> Real: ...
def L_P(i: Nat, j: Nat) -> Real: ...
def L_pw(i: Nat, j: Nat, k: Nat, l: Nat) -> Real: ...
def L_qd(i: Nat, j: Nat, k: Nat) -> Real: ...
def L_Tq(i: Nat, j: Nat, k: Nat) -> Real: ...
def L_ve(i: Nat) -> Real: ...
def L_vh(i: Nat, j: Nat, k: Nat) -> Real: ...
def L_sw(i: Nat, j: Nat) -> Real: ...
def L_st(i: Nat) -> Real: ...
def L_U(i: Nat) -> Real: ...
def L_de(i: Nat) -> Real: ...
def L_f1(i: Nat) -> Real: ...
def L_f2(i: Nat) -> Real: ...
def L_se(i: Nat) -> Real: ...
def L_eP() -> Real: ...
def L_Hv(i: Nat, j: Nat) -> Real: ...
def L_sc(i: Nat) -> Real: ...
def L_oc() -> Real: ...
L_T=L_n(0)*L_n(1)*L_n(2)
@table(3,L_T)
def L_ix(d: Nat, I: Nat) -> Nat:
    return I//L_n(2)//L_n(1) if d==0 else I//L_n(2)%L_n(1) if d==1 else I%L_n(2)
@table(3,L_NN())
def L_h(d: Nat, a: Nat) -> Real:
    return L_t(d,a+1)-L_t(d,a)
@table(3,L_nn(),L_nn())
def L_GW(d: Nat, i: Nat, j: Nat) -> Real:
    return sum(L_Er(d,j,p)*L_Er(d,i,p) for p in range(L_N(d)))-sum(L_GW(d,k,j)*L_GW(d,k,i)/L_GW(d,k,k) for k in range(i))
@table(3,L_nn(),L_NN())
def L_E(d: Nat, i: Nat, p: Nat) -> Real:
    return (L_Er(d,i,p)-sum(L_GW(d,k,i)/sqrt(L_GW(d,k,k))*L_E(d,k,p) for k in range(i)))/sqrt(L_GW(d,i,i))
assert all(L_t(d,a)<L_t(d,a+1) for d in range(3) for a in range(L_N(d))) #mo
assert all(0<L_N(d) for d in range(3)) #N0
assert all(0<L_GW(d,i,i) for d in range(3) for i in range(L_n(d))) #gw
assert all(L_t(d,L_N(d)-a)==-L_t(d,a) for d in range(2) for a in range(L_N(d)+1)) #ts
assert all(L_Er(d,k,L_N(d)-1-a)==(-real(1))**L_par(d,k)*L_Er(d,k,a) for d in range(2) for k in range(L_n(d)) for a in range(L_N(d))) #es
assert all(L_par(d,k)==L_par(d,i) or L_GW(d,k,i)==0 for d in range(2) for i in range(L_n(d)) for k in range(i)) #pz
assert all(L_par(d,k)<2 for d in range(2) for k in range(L_n(d))) #p2
# Hartree potential
def L_ww(s: Nat, j: Nat) -> Real:
    return L_w(s,j) if c_ta(j)<2*c_AK(s) else real(0)
def L_cn(j: Nat) -> Real:
    return c_cn(j) if c_nu(j)<4 else real(0)
@table(c_nT())
def L_net(j: Nat) -> Real:
    return sum(c_CK(s)*L_ww(s,j) for s in range(c_nK()))-L_cn(j)
def L_out(j: Nat) -> Real:
    return sum(real(0) if c_box(s)==1 else c_CK(s)*L_ww(s,j) for s in range(c_nK()))-L_cn(j)
def L_tau(j: Nat) -> Real:
    return -real(1) if L_ng(j)==1 else real(1)
def L_HC(s: Nat) -> Real:
    return sum(L_w(s,i//4)/4*(L_w(s,j//4)/4)*c_RG(c_AK(s),c_ta(i//4),c_ta(j//4),sum((c_sx(i%4,d)*c_tc(i//4,d)-c_sx(j%4,d)*c_tc(j//4,d))**2 for d in range(3))) if c_ta(i//4)<2*c_AK(s) and c_ta(j//4)<2*c_AK(s) else real(0) for i in range(c_nT()*4) for j in range(c_nT()*4))
assert all(0<=L_tau(j)*L_net(j) for j in range(c_nT())) #sg
# one-dimensional factors; factor f of axis d is that of term fj(d,f)
assert all(L_fa(j,d)<L_nF(d) and L_ng(L_fj(d,L_fa(j,d)))==L_ng(j) and c_ta(L_fj(d,L_fa(j,d)))==c_ta(j) and (c_nu(L_fj(d,L_fa(j,d)))==c_nu(j) and c_nu(j)<4 or d==2 and c_nu(j)//2==1 and c_nu(L_fj(d,L_fa(j,d)))//2==1 or c_tc(L_fj(d,L_fa(j,d)),d)==c_tc(j,d)) for j in range(c_nT()) for d in range(3)) #fa
@table(3,L_FF(),L_NN())
def L_g(d: Nat, f: Nat, a: Nat) -> Real:
    return c_gB(L_ng(L_fj(d,f)),c_ta(L_fj(d,f)),c_tc(L_fj(d,f),d),L_t(d,a),L_t(d,a+1))
@table(3,L_FF(),L_NN())
def L_om(d: Nat, f: Nat, a: Nat) -> Real:
    return L_eta(d,f,a)+L_g(d,f,a)*L_ng(L_fj(d,f))
@table(3,L_FF(),L_NN())
def L_iv(d: Nat, f: Nat, a: Nat) -> Real:
    return 1/(L_om(d,f,a)+L_tau(L_fj(d,f))*L_g(d,f,a))
def L_Rf(d: Nat, f: Nat, k: Nat, a: Nat) -> Real:
    return L_g(d,f,a)*L_E(d,k,a)-sum(L_E(d,l,a)*L_V(d,f,l,k) for l in range(L_n(d)))
@table(L_nF(0),L_n(0),L_N(0))
def L_RT0(f: Nat, k: Nat, a: Nat) -> Real:
    return L_Rf(0,f,k,a)
@table(L_nF(1),L_n(1),L_N(1))
def L_RT1(f: Nat, k: Nat, a: Nat) -> Real:
    return L_Rf(1,f,k,a)
@table(L_nF(2),L_n(2),L_N(2))
def L_RT2(f: Nat, k: Nat, a: Nat) -> Real:
    return L_Rf(2,f,k,a)
def L_R(d: Nat, f: Nat, k: Nat, a: Nat) -> Real:
    return L_RT0(f,k,a) if d==0 else L_RT1(f,k,a) if d==1 else L_RT2(f,k,a) if d==2 else L_Rf(d,f,k,a)
def L_Gf(d: Nat, f: Nat, k: Nat, l: Nat) -> Real:
    return sum(L_E(d,k,a)*L_g(d,f,a)*L_E(d,l,a) for a in range(L_N(d)))-L_tau(L_fj(d,f))*sum(L_R(d,f,k,a)*L_iv(d,f,a)*L_R(d,f,l,a) for a in range(L_N(d)))+L_ep(d,f)*c_dl(k,l)
@table(L_nF(0),L_n(0),L_n(0))
def L_GT0(f: Nat, k: Nat, l: Nat) -> Real:
    return L_Gf(0,f,k,l)
@table(L_nF(1),L_n(1),L_n(1))
def L_GT1(f: Nat, k: Nat, l: Nat) -> Real:
    return L_Gf(1,f,k,l)
@table(L_nF(2),L_n(2),L_n(2))
def L_GT2(f: Nat, k: Nat, l: Nat) -> Real:
    return L_Gf(2,f,k,l)
def L_G(d: Nat, f: Nat, k: Nat, l: Nat) -> Real:
    return L_GT0(f,k,l) if d==0 else L_GT1(f,k,l) if d==1 else L_GT2(f,k,l) if d==2 else L_Gf(d,f,k,l)
assert all(0<=L_ep(d,f) and 0<=L_m(d,f) and all(0<=L_om(d,f,a) and 0<L_om(d,f,a)+L_tau(L_fj(d,f))*L_g(d,f,a) for a in range(L_N(d))) and psd(L_n(d),lambda k,l: L_G(d,f,k,l)) and psd(L_n(d),lambda k,l: L_m(d,f)*c_dl(k,l)-L_G(d,f,k,l)) for d in range(3) for f in range(L_nF(d))) #sa
def L_cw(j: Nat, d: Nat) -> Real:
    return abs(L_net(j))*(real(1) if d==0 else L_m(0,L_fa(j,0)) if d==1 else L_m(0,L_fa(j,0))*L_m(1,L_fa(j,1)))
@table(2,3,L_NN())
def L_Om(z: Nat, d: Nat, a: Nat) -> Real:
    return sum(L_cw(j,d)*L_om(d,L_fa(j,d),a) for j in range(c_JT())) if z==0 else sum(L_cw(c_JT()+j,d)*L_om(d,L_fa(c_JT()+j,d),a) for j in range(c_nT()-c_JT()))+L_e0()*1+L_ox(d,a)
@table(2,3)
def L_Oe(z: Nat, d: Nat) -> Real:
    return sum(L_cw(j,d)*L_ep(d,L_fa(j,d)) for j in range(c_JT())) if z==0 else sum(L_cw(c_JT()+j,d)*L_ep(d,L_fa(c_JT()+j,d)) for j in range(c_nT()-c_JT()))-0.0625
@table(2,3,L_nn(),L_nn())
def L_D1(z: Nat, d: Nat, l: Nat, k: Nat) -> Real:
    return sum(L_E(d,l,a)*(L_Om(z,d,a)*L_E(d,k,a)) for a in range(L_N(d)))
@table(2,3,L_NN(),L_nn())
def L_D2(z: Nat, d: Nat, b: Nat, k: Nat) -> Real:
    return L_Om(z,d,b)*L_E(d,k,b)-sum(L_E(d,l,b)*L_D1(z,d,l,k) for l in range(L_n(d)))
def L_D(z: Nat, d: Nat, a: Nat, b: Nat) -> Real:
    return (L_Om(z,d,a)+L_Oe(z,d))*c_dl(a,b)-sum(L_E(d,k,a)*(L_Om(z,d,a)*L_E(d,k,b)+L_D2(z,d,b,k)) for k in range(L_n(d)))
@table(3,L_NN()-1)
def L_kw(d: Nat, l: Nat) -> Real:
    return 1-L_th()-sum(c_Th(A)*c_gM(c_B(A),c_X(A,d),L_t(d,l),L_t(d,l+1+1)) for A in range(4))
def L_Dv(d: Nat, l: Nat, a: Nat) -> Real:
    return (c_dl(l+1,a)-c_dl(l,a))/sqrt(L_h(d,a))
def L_K1f(d: Nat, a: Nat, b: Nat) -> Real:
    return (real(0) if a+1<b or b+1<a else sum(L_Dv(d,l,a)*(L_kw(d,l)/(L_h(d,l)+L_h(d,l+1)))*L_Dv(d,l,b) for l in range(L_N(d)-1)))-L_D(1,d,a,b)
@table(L_N(0),L_N(0))
def L_K1T0(a: Nat, b: Nat) -> Real:
    return L_K1f(0,a,b)
@table(L_N(1),L_N(1))
def L_K1T1(a: Nat, b: Nat) -> Real:
    return L_K1f(1,a,b)
@table(L_N(2),L_N(2))
def L_K1T2(a: Nat, b: Nat) -> Real:
    return L_K1f(2,a,b)
def L_K1(d: Nat, a: Nat, b: Nat) -> Real:
    return L_K1T0(a,b) if d==0 else L_K1T1(a,b) if d==1 else L_K1T2(a,b) if d==2 else L_K1f(d,a,b)
def L_A(d: Nat, k: Nat, l: Nat) -> Real:
    return L_Ad(d,max(k,l),min(k,l))
@table(3,L_NN(),L_nn())
def L_AE(d: Nat, b: Nat, k: Nat) -> Real:
    return sum(L_A(d,k,l)*L_E(d,l,b) for l in range(L_n(d)))
assert all(psd(L_n(d),lambda k,l: L_A(d,k,l)) for d in range(3)) #A
assert all(psd(L_N(d),lambda a,b: L_K1(d,a,b)-L_D(0,d,a,b)-sum(L_E(d,k,a)*L_AE(d,b,k) for k in range(L_n(d)))) for d in range(3)) #K
assert all(0<=L_kw(d,l) for d in range(3) for l in range(L_N(d)-1)) #kw
assert all(0<L_ox(d,a) for d in range(3) for a in range(L_N(d))) #ox
assert 0<=L_th() and 0<=L_e0() and L_th()+sum(c_Th(A) for A in range(4))<=1 #th
assert all(L_e0()+sum(3*abs(L_net(j))*max(c_gB(L_ng(j),c_ta(j),c_tc(j,d),L_t(d,i),L_t(d,i+1)),c_gM(c_ta(j),c_tc(j,d),L_t(d,i),L_t(d,i+1))) if L_ng(j)==1 else real(0) for j in range(c_nT()))<=L_th()/2*(9.8/L_h(d,i)**2) for d in range(3) for i in range(L_N(d))) #po
# enrichment near the nuclei
def L_oi(j: Nat, d: Nat) -> Nat:
    return (0 if d==j else 1) if j<3 else L_fa(j-3,d)+2
def L_cj(j: Nat) -> Real:
    return real(1) if j<3 else L_net(j-3)
@table(3,L_no(2),L_nx(2),L_NN())
def L_OX(d: Nat, o: Nat, x: Nat, a: Nat) -> Real:
    return (sum(L_K1(d,a,b)*L_x(d,x,b) for b in range(L_N(d))) if a<L_N(d) and x<L_nx(d) else real(0)) if o==0 else L_x(d,x,a) if o==1 else L_g(d,o-2,a)*L_x(d,x,a)
@table(3,L_no(2),L_nx(2),L_nn())
def L_OC(d: Nat, o: Nat, x: Nat, k: Nat) -> Real:
    return sum(L_E(d,k,a)*L_OX(d,o,x,a) for a in range(L_N(d)))
@table(3,L_no(2),L_nx(2),L_NN())
def L_OR(d: Nat, o: Nat, x: Nat, a: Nat) -> Real:
    return L_OX(d,o,x,a)-sum(L_E(d,k,a)*L_OC(d,o,x,k) for k in range(L_n(d)))
@table(3,L_no(2),L_nx(2),L_NN())
def L_OQ(d: Nat, o: Nat, x: Nat, a: Nat) -> Real:
    return L_OR(d,o,x,a)/L_ox(d,a)
def L_GFf(d: Nat, o: Nat, x: Nat, p: Nat, y: Nat) -> Real:
    return real(0) if o<p else sum(L_OX(d,o,x,a)*L_OX(d,p,y,a) for a in range(L_N(d)))
@table(L_no(0),L_nx(0),L_no(0),L_nx(0))
def L_GFT0(o: Nat, x: Nat, p: Nat, y: Nat) -> Real:
    return L_GFf(0,o,x,p,y)
@table(L_no(1),L_nx(1),L_no(1),L_nx(1))
def L_GFT1(o: Nat, x: Nat, p: Nat, y: Nat) -> Real:
    return L_GFf(1,o,x,p,y)
@table(L_no(2),L_nx(2),L_no(2),L_nx(2))
def L_GFT2(o: Nat, x: Nat, p: Nat, y: Nat) -> Real:
    return L_GFf(2,o,x,p,y)
def L_GF(d: Nat, o: Nat, x: Nat, p: Nat, y: Nat) -> Real:
    return L_GFT0(o,x,p,y) if d==0 else L_GFT1(o,x,p,y) if d==1 else L_GFT2(o,x,p,y) if d==2 else L_GFf(d,o,x,p,y)
def L_GRf(d: Nat, o: Nat, x: Nat, p: Nat, y: Nat) -> Real:
    return real(0) if o<p else sum(L_OQ(d,o,x,a)*L_OR(d,p,y,a) for a in range(L_N(d)))
@table(L_no(0),L_nx(0),L_no(0),L_nx(0))
def L_GRT0(o: Nat, x: Nat, p: Nat, y: Nat) -> Real:
    return L_GRf(0,o,x,p,y)
@table(L_no(1),L_nx(1),L_no(1),L_nx(1))
def L_GRT1(o: Nat, x: Nat, p: Nat, y: Nat) -> Real:
    return L_GRf(1,o,x,p,y)
@table(L_no(2),L_nx(2),L_no(2),L_nx(2))
def L_GRT2(o: Nat, x: Nat, p: Nat, y: Nat) -> Real:
    return L_GRf(2,o,x,p,y)
def L_GR(d: Nat, o: Nat, x: Nat, p: Nat, y: Nat) -> Real:
    return L_GRT0(o,x,p,y) if d==0 else L_GRT1(o,x,p,y) if d==1 else L_GRT2(o,x,p,y) if d==2 else L_GRf(d,o,x,p,y)
@table(2,L_no(2),L_nx(1),L_no(2),L_nx(1))
def L_GC(d: Nat, o: Nat, x: Nat, p: Nat, y: Nat) -> Real:
    return sum(L_OC(d,o,x,k)*L_OC(d,p,y,k) for k in range(L_n(d)))
def L_F2(d: Nat, o: Nat, x: Nat, p: Nat, y: Nat) -> Real:
    return L_GF(d,p,y,o,x) if o<p else L_GF(d,o,x,p,y)
def L_R2(d: Nat, o: Nat, x: Nat, p: Nat, y: Nat) -> Real:
    return L_GR(d,p,y,o,x) if o<p else L_GR(d,o,x,p,y)
def L_GG(j: Nat, d: Nat, k: Nat, l: Nat) -> Real:
    return (L_A(j,k,l) if d==j else c_dl(k,l)) if j<3 else L_G(d,L_fa(j-3,d),k,l)
def L_xx(m: Nat, d: Nat) -> Nat:
    return L_xi(m,d)%L_nx(d)
assert all(0<L_nx(d) for d in range(3)) #nx
def L_GXf(d: Nat, j: Nat, m: Nat, k: Nat) -> Real:
    return sum(L_GG(j,d,k,l)*L_OC(d,1,L_xx(m,d),l) for l in range(L_n(d)))
@table(3+c_JT(),L_nX(),L_n(0))
def L_GXT0(j: Nat, m: Nat, k: Nat) -> Real:
    return L_GXf(0,j,m,k)
@table(3+c_JT(),L_nX(),L_n(1))
def L_GXT1(j: Nat, m: Nat, k: Nat) -> Real:
    return L_GXf(1,j,m,k)
@table(3+c_JT(),L_nX(),L_n(2))
def L_GXT2(j: Nat, m: Nat, k: Nat) -> Real:
    return L_GXf(2,j,m,k)
def L_GX(d: Nat, j: Nat, m: Nat, k: Nat) -> Real:
    return L_GXT0(j,m,k) if d==0 else L_GXT1(j,m,k) if d==1 else L_GXT2(j,m,k) if d==2 else L_GXf(d,j,m,k)
@table(L_nX(),L_T)
def L_y(m: Nat, I: Nat) -> Real:
    return sum(L_cj(j)*(L_OC(0,L_oi(j,0),L_xx(m,0),L_ix(0,I))*L_OC(1,L_oi(j,1),L_xx(m,1),L_ix(1,I))*L_OC(2,L_oi(j,2),L_xx(m,2),L_ix(2,I))-L_GX(0,j,m,L_ix(0,I))*L_GX(1,j,m,L_ix(1,I))*L_GX(2,j,m,L_ix(2,I))) for j in range(3+c_JT()))
def L_s1(j: Nat, m: Nat, k: Nat, d: Nat) -> Real:
    return L_F2(d,L_oi(j,d),L_xx(m,d),1,L_xx(k,d))
def L_s2(j: Nat, m: Nat, k: Nat, d: Nat) -> Real:
    return sum(L_GX(d,j,m,l)*L_OC(d,1,L_xx(k,d),l) for l in range(L_n(d)))
def L_lw(j: Nat, m: Nat, i: Nat, k: Nat, d: Nat) -> Real:
    return L_R2(d,L_oi(j,d),L_xx(m,d),L_oi(i,d),L_xx(k,d))
def L_lf(j: Nat, m: Nat, i: Nat, k: Nat, d: Nat) -> Real:
    return L_F2(d,L_oi(j,d),L_xx(m,d),L_oi(i,d),L_xx(k,d))
def L_lc(j: Nat, m: Nat, i: Nat, k: Nat, d: Nat) -> Real:
    return L_GC(d,L_oi(j,d),L_xx(m,d),L_oi(i,d),L_xx(k,d))
@table(L_nX(),L_nX())
def L_S(m: Nat, k: Nat) -> Real:
    return sum(L_cj(j)*(L_s1(j,m,k,0)*L_s1(j,m,k,1)*L_s1(j,m,k,2)-L_s2(j,m,k,0)*L_s2(j,m,k,1)*L_s2(j,m,k,2)) for j in range(3+c_JT()))+sum(L_cj(j)*L_cj(i)*((L_lw(j,m,i,k,0)*L_lf(j,m,i,k,1)+L_lc(j,m,i,k,0)*L_lw(j,m,i,k,1))*L_lf(j,m,i,k,2)+L_lc(j,m,i,k,0)*L_lc(j,m,i,k,1)*L_lw(j,m,i,k,2)) for j in range(3+c_JT()) for i in range(3+c_JT()))
assert psd(L_nR(),lambda r,s: c_dl(r,s)-sum(L_CX(m,r)*L_S(m,k)*L_CX(k,s) for m in range(L_nX()) for k in range(L_nX()))) #en
@table(L_nR(),L_T)
def L_yv(r: Nat, I: Nat) -> Real:
    return sum(L_CX(m,r)*L_y(m,I) for m in range(L_nX()))
# the region
L_Q=L_n(1)*L_n(2)
def L_mk(b: Nat, c: Nat) -> Real:
    return L_s() if L_lo(c)<=b and b<L_hi(c) else real(0)
assert 0<L_es() and 0<L_es()+L_s() and all(L_lo(c)<=L_hi(c) and L_hi(c)<=L_N(1) for c in range(L_N(2))) #st
assert all((L_mk(b,c)<=L_s() or L_t(2,c+1)<=-0.1835 or 5.831116<3.442*L_t(1,b)+2.01*L_t(2,c) or 5.831116<-3.442*L_t(1,b+1)+2.01*L_t(2,c)) and (L_mk(b,c)<=0 or -0.1835<=L_t(2,c) and 3.442*L_t(1,b+1)+2.01*L_t(2,c+1)<=5.831116 and -3.442*L_t(1,b)+2.01*L_t(2,c+1)<=5.831116) for b in range(L_N(1)) for c in range(L_N(2))) #mk
@table(L_N(1)+1,L_n(1),L_n(1))
def L_cu(b: Nat, j: Nat, k: Nat) -> Real:
    return real(0) if b==0 else L_cu(b-1,j,k)+L_E(1,j,b-1)*L_E(1,k,b-1)
@table(L_n(1),L_n(1),L_N(2))
def L_cy(j: Nat, k: Nat, c: Nat) -> Real:
    return L_cu(L_hi(c),j,k)-L_cu(L_lo(c),j,k)
@table(L_n(2),L_n(2),L_N(2))
def L_cz(j: Nat, k: Nat, c: Nat) -> Real:
    return L_E(2,j,c)*L_E(2,k,c)
@table(L_Q,L_Q)
def L_N2(p: Nat, q: Nat) -> Real:
    return c_dl(p//L_n(2),q//L_n(2))*c_dl(p%L_n(2),q%L_n(2))/L_es()+(1/(L_es()+L_s())-1/L_es())*sum(real(0) if L_lo(c)==L_hi(c) else L_cy(p//L_n(2),q//L_n(2),c)*L_cz(p%L_n(2),q%L_n(2),c) for c in range(L_N(2)))
@table(L_Q,L_Q)
def L_NW(q: Nat, k: Nat) -> Real:
    return sum(L_N2(k,l)*L_Wd(q,l) for l in range(L_Q))
@table(L_Q,L_Q)
def L_Y(p: Nat, q: Nat) -> Real:
    return 2*L_Wd(q,p)-sum(L_Wd(p,k)*L_NW(q,k) for k in range(L_Q))
# outside the box
def L_ck() -> Real:
    return (3*L_ch()-pi/2)/3.124
def L_cA() -> Real:
    return L_ck()**2*(sin(L_ch())/cos(L_ch())-sin(pi/2-2*L_ch())/cos(pi/2-2*L_ch()))**2/2
def L_X0() -> Real:
    return sum(min(real(0),L_out(j))*exp(-c_ta(j)*L_ds(j)**2) for j in range(c_nT()))+sum(c_CK(s)/2 if c_box(s)==1 else real(0) for s in range(c_nK()))
assert pi/6<L_ch() and L_ch()<pi/2 and 0<=L_mu() and L_mu()+sum(c_Th(A)*exp(-c_B(A)*real(1)**2) for A in range(4))<=1 and L_e()<=L_X0()-L_mu()*L_cA() and L_e()<=L_X0()+L_s()+L_mu()*(2*L_ck()**2) #ex
assert all(0<=L_ds(j) and all(L_t(d,0)+L_ds(j)<=c_tc(j,d) and c_tc(j,d)+L_ds(j)<=L_t(d,L_N(d)) for d in range(3)) for j in range(c_nT())) #ds
assert all(L_t(d,0)+1<=c_X(A,d) and c_X(A,d)+1<=L_t(d,L_N(d)) for A in range(4) for d in range(3)) #dn
assert all(L_t(d,0)<=-3 and 3<=L_t(d,L_N(d)) for d in range(3)) #bg
# density fluctuations
def L_fm(s: Nat, a: Nat, d: Nat) -> Nat:
    return L_fi(a,d) if L_fs(a)+9==s else 14
assert all(psd(L_nA()*4,lambda i,j: c_dl(i,j)-c_FT(s,i%4,j%4,0,L_fm(s,i//4,0),L_fm(s,j//4,0))*c_FT(s,i%4,j%4,1,L_fm(s,i//4,1),L_fm(s,j//4,1))*c_FT(s,i%4,j%4,2,L_fm(s,i//4,2),L_fm(s,j//4,2))) for s in range(c_nK())) #ft
assert all(L_fs(a)+9<c_nK() and c_box(L_fs(a)+9)==1 and 0<L_ve(a) and all(0<L_vh(a,w,i) for w in range(2) for i in range(3)) for a in range(L_nA())) #fs
@table(3,3,L_NN(),14)
def L_J1(s: Nat, d: Nat, i: Nat, l: Nat) -> Real:
    return c_gI(c_AK(s+9),c_FZ(s+9,l),L_t(d,i),L_t(d,i+1))
@table(3,3,L_NN(),14,14)
def L_J2(s: Nat, d: Nat, i: Nat, l: Nat, k: Nat) -> Real:
    return c_gJ(c_AK(s+9),c_FZ(s+9,l),c_AK(s+9),c_FZ(s+9,k),L_t(d,i),L_t(d,i+1))
@table(2,3,3,14,L_NN())
def L_av(z: Nat, s: Nat, d: Nat, m: Nat, i: Nat) -> Real:
    return (sum(c_FL(s+9,m,l)*L_J1(s,d,i,l) for l in range(14)) if z==0 else sum(c_FL(s+9,m,l)*c_FL(s+9,m,k)*L_J2(s,d,i,l,k) for l in range(14) for k in range(14)))/L_h(d,i)
@table(2,3,3,14,L_nn(),L_nn())
def L_FM(z: Nat, s: Nat, d: Nat, m: Nat, k: Nat, l: Nat) -> Real:
    return sum(L_E(d,k,i)*L_av(z,s,d,m,i)*L_E(d,l,i) for i in range(L_N(d)))
@table(L_nA(),3,L_nq(0),L_nq(1),L_n(2))
def L_Q1(a: Nat, i: Nat, x: Nat, y: Nat, k: Nat) -> Real:
    return sum(L_qd(a,i,L_qi(x,y,z))*L_Tq(2,z,k) for z in range(L_nq(2)))
@table(L_nA(),3,L_nq(0),L_n(1),L_n(2))
def L_Q2(a: Nat, i: Nat, x: Nat, j: Nat, k: Nat) -> Real:
    return sum(L_Q1(a,i,x,y,k)*L_Tq(1,y,j) for y in range(L_nq(1)))
@table(L_nA(),2,3,L_T)
def L_VV(a: Nat, w: Nat, i: Nat, I: Nat) -> Real:
    return sum(L_pw(a,w,i,r)*L_P(I,r) for r in range(18))+sum(L_Q2(a,i,x,L_ix(1,I),L_ix(2,I))*L_Tq(0,x,L_ix(0,I)) for x in range(L_nq(0)*w))
def L_FA(z: Nat, a: Nat, d: Nat, k: Nat, l: Nat) -> Real:
    return L_FM(z,L_fs(a),d,L_fi(a,d),k,l)
@table(2,L_nA(),L_nn(),L_nn())
def L_F0(z: Nat, a: Nat, k: Nat, l: Nat) -> Real:
    return L_FA(z,a,0,k,l)
@table(2,L_nA(),L_nn(),L_nn())
def L_Fy(z: Nat, a: Nat, k: Nat, l: Nat) -> Real:
    return L_FA(z,a,1,k,l)
@table(2,L_nA(),L_nn(),L_nn())
def L_Fz(z: Nat, a: Nat, k: Nat, l: Nat) -> Real:
    return L_FA(z,a,2,k,l)
def L_Z0(z: Nat, a: Nat, w: Nat, i: Nat, k: Nat, b: Nat) -> Real:
    return sum(L_Fz(z,a,k,c)*L_VV(a,w,i,b+c) for c in range(L_n(2)))
def L_Z1(z: Nat, a: Nat, w: Nat, i: Nat, x: Nat, y: Nat, k: Nat) -> Real:
    return L_Z0(z,a,w,i,k,(x*L_n(1)+y)*L_n(2))
@table(L_nA(),2,3,L_n(0),L_n(2),L_n(1))
def L_Z1t(a: Nat, w: Nat, i: Nat, x: Nat, k: Nat, y: Nat) -> Real:
    return L_Z1(0,a,w,i,x,y,k)
@table(L_nA(),2,3,L_n(1),L_n(2),L_n(0))
def L_Z2t(a: Nat, w: Nat, i: Nat, j: Nat, k: Nat, x: Nat) -> Real:
    return sum(L_Fy(0,a,j,y)*L_Z1t(a,w,i,x,k,y) for y in range(L_n(1)))
@table(L_nA(),2,3,L_T)
def L_GV(a: Nat, w: Nat, i: Nat, I: Nat) -> Real:
    return sum(L_F0(0,a,L_ix(0,I),x)*L_Z2t(a,w,i,L_ix(1,I),L_ix(2,I),x) for x in range(L_n(0)))
@table(L_nA(),2,3)
def L_la(a:Nat,w:Nat,i:Nat)->Real:
    @table(L_n(0),L_n(2),L_n(1))
    def z1(x:Nat,k:Nat,y:Nat)->Real:
        return L_Z1(1,a,w,i,x,y,k)
    @table(L_n(1),L_n(2),L_n(0))
    def z2(j:Nat,k:Nat,x:Nat)->Real:
        return sum(L_Fy(1,a,j,y)*z1(x,k,y) for y in range(L_n(1)))
    return sum(L_VV(a,w,i,I)*sum(L_F0(1,a,L_ix(0,I),x)*z2(L_ix(1,I),L_ix(2,I),x) for x in range(L_n(0))) for I in range(L_T))-sum(L_GV(a,w,i,I)*L_GV(a,w,i,I) for I in range(L_T))
@table(L_nA(),2,3,3)
def L_pp(a: Nat, w: Nat, i: Nat, j: Nat) -> Real:
    return sum(L_VV(a,w,i,I)*L_VV(a,w,j,I) for I in range(L_T))
def L_vc(a: Nat) -> Real:
    return 2*c_CK(L_fs(a)+9)
@table(L_nA(),2,3,3)
def L_Cm(a: Nat, w: Nat, i: Nat, j: Nat) -> Real:
    return (-(1+L_ve(a))*L_pp(a,1,i,j) if w==0 else (1+L_ve(a))*L_pp(a,0,i,j)-c_dl(i,j)*(2+L_ve(a)+1/L_ve(a))*(2*sum(L_pp(a,0,k,k) for k in range(3))))-c_dl(i,j)*L_la(a,1-w,i)/L_vh(a,1-w,i)
def L_VB(a: Nat, w: Nat, i: Nat, I: Nat) -> Real:
    return L_vc(a)*((real(2) if w==0 else -real(2))*L_GV(a,1-w,i,I)+sum(L_Cm(a,w,i,j)*L_VV(a,w,j,I) for j in range(3)))
def L_eV() -> Real:
    return sum(L_vc(a)*sum(L_vh(a,w,i) for w in range(2) for i in range(3)) for a in range(L_nA()))
# short-range pairs
def L_sn(k: Nat, d: Nat) -> Real:
    return c_gJ(c_sa(k),c_sc(k,d),c_sa(k),c_sc(k,d),L_t(d,0),L_t(d,L_N(d)))
@table(c_nS(),3)
def L_nu(k: Nat, d: Nat) -> Real:
    return 1/sqrt(L_sn(k,d))
@table(c_nS(),3,L_NN())
def L_ua(k: Nat, d: Nat, a: Nat) -> Real:
    return L_nu(k,d)*c_gI(c_sa(k),c_sc(k,d),L_t(d,a),L_t(d,a+1))/sqrt(L_h(d,a))
@table(c_nS(),3,L_nn())
def L_u1(k: Nat, d: Nat, l: Nat) -> Real:
    return sum(L_E(d,l,a)*L_ua(k,d,a) for a in range(L_N(d)))
def L_u(k: Nat, I: Nat) -> Real:
    return L_u1(k,0,L_ix(0,I))*L_u1(k,1,L_ix(1,I))*L_u1(k,2,L_ix(2,I))
@table(c_nS(),L_T)
def L_p0(k: Nat, I: Nat) -> Real:
    return sum(L_sw(k,r)*L_P(I,r) for r in range(18))+L_st(k)*L_u(k,I)
@table(c_nS())
def L_pn(k: Nat) -> Real:
    return sum(L_p0(k,I)*L_p0(k,I) for I in range(L_T))
def L_ph(k: Nat, I: Nat) -> Real:
    return L_p0(k,I)/sqrt(L_pn(k))
@table(c_nS())
def L_c(k: Nat) -> Real:
    return sum(L_ph(k,I)*L_u(k,I) for I in range(L_T))
@table(c_nS())
def L_kk(k: Nat) -> Real:
    return 4*L_U(k)*(L_f2(k)/(1-L_c(k)**2))
assert all(0<L_sn(k,d) for k in range(c_nS()) for d in range(3)) #sn
assert all(0<L_U(k) and 0<L_pn(k) and 0<L_se(k) and L_c(k)**2<1 and L_de(k)<=L_f1(k) and 0<=L_f1(k) and 0<=L_f2(k) and L_de(k)<=1 and psd(4,lambda i,j: c_M4(L_c(k),sqrt(1-L_c(k)**2),L_de(k),L_f1(k),L_f2(k),i,j)) and psd(2,lambda i,j: c_M2(L_c(k),sqrt(1-L_c(k)**2),L_de(k),L_f1(k),L_f2(k),i,j)) for k in range(c_nS())) #si
def L_n3(k: Nat) -> Real:
    return L_nu(k,0)*L_nu(k,1)*L_nu(k,2)
assert psd(c_nS()*4,lambda i,j: (1/L_U(i//4) if i==j else real(0))-L_n3(i//4)**2*L_n3(j//4)**2*c_PG(i,j)) #pg
def L_o1(i: Nat, j: Nat, d: Nat) -> Real:
    return L_nu(i//4,d)*L_nu(j//4,d)*c_gJ(c_sa(i//4),c_sx(i%4,d)*c_sc(i//4,d),c_sa(j//4),c_sx(j%4,d)*c_sc(j//4,d),L_t(d,0),L_t(d,L_N(d)))
@table(c_nS()*4,3,L_nn())
def L_us(i: Nat, d: Nat, l: Nat) -> Real:
    return c_sx(i%4,d)**L_par(d,l)*L_u1(i//4,d,l)
def L_o2(i: Nat, j: Nat, d: Nat) -> Real:
    return sum(L_us(i,d,l)*L_us(j,d,l) for l in range(L_n(d)))
assert 0<L_eP() and psd(c_nS()*4,lambda i,j: (L_eP()/(L_kk(i//4)*(1+1/L_se(i//4))) if i==j else real(0))-(L_o1(i,j,0)*L_o1(i,j,1)*L_o1(i,j,2)-L_o2(i,j,0)*L_o2(i,j,1)*L_o2(i,j,2))) #lk
assert L_es()+L_e()+0.1875+L_eV()+L_eP()/4<=L_e0() #bu
def L_SA(k: Nat, w: Nat, I: Nat) -> Real:
    return L_ph(k,I) if w==0 else L_u(k,I)-L_c(k)*L_ph(k,I)
def L_SB(k: Nat, w: Nat, I: Nat) -> Real:
    return (4*L_U(k)*L_f1(k) if w==0 else -L_kk(k)*(1+L_se(k)))*L_SA(k,w,I)
# all terms of low rank, rounded to integers
L_nL=L_nA()*2*3+(c_nS()*2+(L_nR()+L_nH()))
def L_L3(t: Nat, I: Nat) -> Real:
    return L_yv(t,I) if t<L_nR() else L_Hv(t-L_nR(),I)
def L_L2(z: Nat, t: Nat, I: Nat) -> Real:
    return (L_SA(t//2,t%2,I) if z==0 else L_SB(t//2,t%2,I)) if t<c_nS()*2 else L_L3(t-c_nS()*2,I)
def L_L1(z: Nat, t: Nat, I: Nat) -> Real:
    return (L_VV(t//3//2,t//3%2,t%3,I) if z==0 else L_VB(t//3//2,t//3%2,t%3,I)) if t<L_nA()*2*3 else L_L2(z,t-L_nA()*2*3,I)
def L_L(z: Nat, t: Nat, I: Nat) -> Real:
    return L_sc(t)*L_L1(z,t,I) if z==0 else L_L1(z,t,I)/L_sc(t)
assert all(0<L_sc(t) for t in range(L_nL)) #sc
L_H2=L_nL//2
assert L_nL==L_H2*2 #ev
@table(L_nL)
def L_oo(t: Nat) -> Real:
    return L_off(t)+0.50001234567
@table(2,L_nL,L_T)
def L_L0(z: Nat, t: Nat, I: Nat) -> Nat:
    return c_rd(L_bits(t),0,L_L(z,t,I)*L_oc()+L_oo(t))
@table(2*L_T*L_H2)
def L_LP(k: Nat) -> Nat:
    return L_L0(k//L_H2//L_T,k%L_H2*2,k//L_H2%L_T)+4294967296*L_L0(k//L_H2//L_T,k%L_H2*2+1,k//L_H2%L_T)
def L_LN(z: Nat, I: Nat, t: Nat) -> Nat:
    return L_LP((z*L_T+I)*L_H2+t//2)%4294967296 if t%2==0 else L_LP((z*L_T+I)*L_H2+t//2)//4294967296
def L_pr(a: Nat, b: Nat) -> Nat:
    return (a%4294967296)*(b%4294967296)+(a//4294967296)*(b//4294967296)
def L_LD(a: Nat, b: Nat) -> Nat:
    return sum(L_pr(L_LP(a+t),L_LP(b+t)) for t in range(L_H2))
def L_LR(z: Nat, t: Nat, I: Nat) -> Real:
    return (real(L_LN(z,I,t))-L_off(t))/L_oc()
@table(2)
def L_LE(z: Nat) -> Real:
    return sum(sqrt(sum(L_LR(0,t,I)**2 for I in range(L_T)))*sqrt(sum((L_L(1,t,I)-L_LR(1,t,I))**2 for I in range(L_T)))+sqrt(sum((L_L(0,t,I)-L_LR(0,t,I))**2 for I in range(L_T)))*sqrt(sum(L_L(1,t,I)**2 for I in range(L_T))) for t in range(L_nL*z))
@table(2,L_T)
def L_LS(z: Nat, I: Nat) -> Real:
    return sum(real(L_off(t))*L_LN(z,I,t) for t in range(L_nL))
@table(1)
def L_LO(z: Nat) -> Real:
    return sum(real(L_off(t))**2 for t in range(L_nL))
def L_LM(I: Nat, J: Nat) -> Real:
    return (real(L_LD((0*L_T+I)*L_H2,(1*L_T+J)*L_H2))-L_LS(0,I)-L_LS(1,J)+L_LO(0))/L_oc()**2
@table(L_Q,L_Q,L_nF(0))
def L_YZ(p: Nat, q: Nat, f: Nat) -> Real:
    return sum(L_net(j)*L_G(1,L_fa(j,1),p//L_n(2),q//L_n(2))*L_G(2,L_fa(j,2),p%L_n(2),q%L_n(2)) if L_fa(j,0)==f else real(0) for j in range(c_nT()))
@table(L_n(0),L_n(0),L_nF(0))
def L_G0(i: Nat, j: Nat, f: Nat) -> Real:
    return L_G(0,f,i,j)
def L_PM(I:Nat,J:Nat)->Real:
    i=I//L_Q
    j=J//L_Q
    p=I%L_Q
    q=J%L_Q
    return sum(L_G0(i,j,f)*L_YZ(p,q,f) for f in range(L_nF(0)))
def L_KE(I: Nat, J: Nat) -> Real:
    return sum(L_GG(j,0,L_ix(0,I),L_ix(0,J))*L_GG(j,1,L_ix(1,I),L_ix(1,J))*L_GG(j,2,L_ix(2,I),L_ix(2,J)) for j in range(3)) if L_ix(1,I)==L_ix(1,J) or L_ix(2,I)==L_ix(2,J) else real(0)
L_sf=L_es()+L_e()+0.1875+L_LE(1)
def L_M(I: Nat, J: Nat) -> Real:
    return (real(0) if I<J else L_PM(I,J) if I==J else 2*L_PM(I,J))+L_KE(I,J)+c_dl(I//L_Q,J//L_Q)*L_Y(I%L_Q,J%L_Q)+L_LM(I,J)-L_sf*c_dl(I,J)
def L_bl(I: Nat) -> Nat:
    return 2*L_par(0,L_ix(0,I))+L_par(1,L_ix(1,I))
assert all(L_bl(I)<4 and L_bp(I)<L_bs(L_bl(I)) and L_bi(L_bl(I),L_bp(I))==I for I in range(L_T)) #bl
def L_E1() -> Real:
    return L_e()-sum(c_CK(s)/2 for s in range(c_nK()))-sum(c_k(A) for A in range(4))
def L_tot() -> Real:
    return c_ENN()+16*L_E1()-sum(c_CK(s)/2*L_HC(s) for s in range(c_nK()))+4*sum(L_U(k)*(L_de(k)-2*L_f1(k)) for k in range(c_nS()))-2*sum(L_Hv(r,I)*L_Hv(r,I) for r in range(L_nH()) for I in range(L_T))
assert show(L_tot())<0 and show(L_LE(1))<1 #sh
assert all(psd(L_bs(b),lambda i,j: L_M(L_bi(b,i),L_bi(b,j))) for b in range(4)) #M
assert 0<1 #z

def U_N(i: Nat) -> Nat: ...
def U_n(i: Nat) -> Nat: ...
def U_NN() -> Nat: ...
def U_nn() -> Nat: ...
def U_par(i: Nat, j: Nat) -> Nat: ...
def U_nF(i: Nat) -> Nat: ...
def U_FF() -> Nat: ...
def U_fa(i: Nat, j: Nat) -> Nat: ...
def U_fj(i: Nat, j: Nat) -> Nat: ...
def U_ng(i: Nat) -> Nat: ...
def U_nX() -> Nat: ...
def U_nR() -> Nat: ...
def U_xi(i: Nat, j: Nat) -> Nat: ...
def U_nx(i: Nat) -> Nat: ...
def U_no(i: Nat) -> Nat: ...
def U_lo(i: Nat) -> Nat: ...
def U_hi(i: Nat) -> Nat: ...
def U_nA() -> Nat: ...
def U_fs(i: Nat) -> Nat: ...
def U_fi(i: Nat, j: Nat) -> Nat: ...
def U_qi(i: Nat, j: Nat, k: Nat) -> Nat: ...
def U_nq(i: Nat) -> Nat: ...
def U_nH() -> Nat: ...
def U_bs(i: Nat) -> Nat: ...
def U_bi(i: Nat, j: Nat) -> Nat: ...
def U_bp(i: Nat) -> Nat: ...
def U_off(i: Nat) -> Nat: ...
def U_bits(i: Nat) -> Nat: ...
def U_t(i: Nat, j: Nat) -> Real: ...
def U_Er(i: Nat, j: Nat, k: Nat) -> Real: ...
def U_w(i: Nat, j: Nat) -> Real: ...
def U_eta(i: Nat, j: Nat, k: Nat) -> Real: ...
def U_V(i: Nat, j: Nat, k: Nat, l: Nat) -> Real: ...
def U_ep(i: Nat, j: Nat) -> Real: ...
def U_m(i: Nat, j: Nat) -> Real: ...
def U_Ad(i: Nat, j: Nat, k: Nat) -> Real: ...
def U_th() -> Real: ...
def U_e0() -> Real: ...
def U_ox(i: Nat, j: Nat) -> Real: ...
def U_x(i: Nat, j: Nat, k: Nat) -> Real: ...
def U_CX(i: Nat, j: Nat) -> Real: ...
def U_s() -> Real: ...
def U_es() -> Real: ...
def U_Wd(i: Nat, j: Nat) -> Real: ...
def U_e() -> Real: ...
def U_mu() -> Real: ...
def U_ch() -> Real: ...
def U_ds(i: Nat) -> Real: ...
def U_P(i: Nat, j: Nat) -> Real: ...
def U_pw(i: Nat, j: Nat, k: Nat, l: Nat) -> Real: ...
def U_qd(i: Nat, j: Nat, k: Nat) -> Real: ...
def U_Tq(i: Nat, j: Nat, k: Nat) -> Real: ...
def U_ve(i: Nat) -> Real: ...
def U_vh(i: Nat, j: Nat, k: Nat) -> Real: ...
def U_sw(i: Nat, j: Nat) -> Real: ...
def U_st(i: Nat) -> Real: ...
def U_U(i: Nat) -> Real: ...
def U_de(i: Nat) -> Real: ...
def U_f1(i: Nat) -> Real: ...
def U_f2(i: Nat) -> Real: ...
def U_se(i: Nat) -> Real: ...
def U_eP() -> Real: ...
def U_Hv(i: Nat, j: Nat) -> Real: ...
def U_sc(i: Nat) -> Real: ...
def U_oc() -> Real: ...
U_T=U_n(0)*U_n(1)*U_n(2)
@table(3,U_T)
def U_ix(d: Nat, I: Nat) -> Nat:
    return I//U_n(2)//U_n(1) if d==0 else I//U_n(2)%U_n(1) if d==1 else I%U_n(2)
@table(3,U_NN())
def U_h(d: Nat, a: Nat) -> Real:
    return U_t(d,a+1)-U_t(d,a)
@table(3,U_nn(),U_nn())
def U_GW(d: Nat, i: Nat, j: Nat) -> Real:
    return sum(U_Er(d,j,p)*U_Er(d,i,p) for p in range(U_N(d)))-sum(U_GW(d,k,j)*U_GW(d,k,i)/U_GW(d,k,k) for k in range(i))
@table(3,U_nn(),U_NN())
def U_E(d: Nat, i: Nat, p: Nat) -> Real:
    return (U_Er(d,i,p)-sum(U_GW(d,k,i)/sqrt(U_GW(d,k,k))*U_E(d,k,p) for k in range(i)))/sqrt(U_GW(d,i,i))
assert all(U_t(d,a)<U_t(d,a+1) for d in range(3) for a in range(U_N(d))) #mo
assert all(0<U_N(d) for d in range(3)) #N0
assert all(0<U_GW(d,i,i) for d in range(3) for i in range(U_n(d))) #gw
assert all(U_t(d,U_N(d)-a)==-U_t(d,a) for d in range(2) for a in range(U_N(d)+1)) #ts
assert all(U_Er(d,k,U_N(d)-1-a)==(-real(1))**U_par(d,k)*U_Er(d,k,a) for d in range(2) for k in range(U_n(d)) for a in range(U_N(d))) #es
assert all(U_par(d,k)==U_par(d,i) or U_GW(d,k,i)==0 for d in range(2) for i in range(U_n(d)) for k in range(i)) #pz
assert all(U_par(d,k)<2 for d in range(2) for k in range(U_n(d))) #p2
# Hartree potential
def U_ww(s: Nat, j: Nat) -> Real:
    return U_w(s,j) if c_ta(j)<2*c_AK(s) else real(0)
def U_cn(j: Nat) -> Real:
    return c_cn(j) if c_nu(j)<4 else real(0)
@table(c_nT())
def U_net(j: Nat) -> Real:
    return sum(c_CK(s)*U_ww(s,j) for s in range(c_nK()))-U_cn(j)
def U_out(j: Nat) -> Real:
    return sum(real(0) if c_box(s)==1 else c_CK(s)*U_ww(s,j) for s in range(c_nK()))-U_cn(j)
def U_tau(j: Nat) -> Real:
    return -real(1) if U_ng(j)==1 else real(1)
def U_HC(s: Nat) -> Real:
    return sum(U_w(s,i//4)/4*(U_w(s,j//4)/4)*c_RG(c_AK(s),c_ta(i//4),c_ta(j//4),sum((c_sx(i%4,d)*c_tc(i//4,d)-c_sx(j%4,d)*c_tc(j//4,d))**2 for d in range(3))) if c_ta(i//4)<2*c_AK(s) and c_ta(j//4)<2*c_AK(s) else real(0) for i in range(c_nT()*4) for j in range(c_nT()*4))
assert all(0<=U_tau(j)*U_net(j) for j in range(c_nT())) #sg
# one-dimensional factors; factor f of axis d is that of term fj(d,f)
assert all(U_fa(j,d)<U_nF(d) and U_ng(U_fj(d,U_fa(j,d)))==U_ng(j) and c_ta(U_fj(d,U_fa(j,d)))==c_ta(j) and (c_nu(U_fj(d,U_fa(j,d)))==c_nu(j) and c_nu(j)<4 or d==2 and c_nu(j)//2==1 and c_nu(U_fj(d,U_fa(j,d)))//2==1 or c_tc(U_fj(d,U_fa(j,d)),d)==c_tc(j,d)) for j in range(c_nT()) for d in range(3)) #fa
@table(3,U_FF(),U_NN())
def U_g(d: Nat, f: Nat, a: Nat) -> Real:
    return c_gB(U_ng(U_fj(d,f)),c_ta(U_fj(d,f)),c_tc(U_fj(d,f),d),U_t(d,a),U_t(d,a+1))
@table(3,U_FF(),U_NN())
def U_om(d: Nat, f: Nat, a: Nat) -> Real:
    return U_eta(d,f,a)+U_g(d,f,a)*U_ng(U_fj(d,f))
@table(3,U_FF(),U_NN())
def U_iv(d: Nat, f: Nat, a: Nat) -> Real:
    return 1/(U_om(d,f,a)+U_tau(U_fj(d,f))*U_g(d,f,a))
def U_Rf(d: Nat, f: Nat, k: Nat, a: Nat) -> Real:
    return U_g(d,f,a)*U_E(d,k,a)-sum(U_E(d,l,a)*U_V(d,f,l,k) for l in range(U_n(d)))
@table(U_nF(0),U_n(0),U_N(0))
def U_RT0(f: Nat, k: Nat, a: Nat) -> Real:
    return U_Rf(0,f,k,a)
@table(U_nF(1),U_n(1),U_N(1))
def U_RT1(f: Nat, k: Nat, a: Nat) -> Real:
    return U_Rf(1,f,k,a)
@table(U_nF(2),U_n(2),U_N(2))
def U_RT2(f: Nat, k: Nat, a: Nat) -> Real:
    return U_Rf(2,f,k,a)
def U_R(d: Nat, f: Nat, k: Nat, a: Nat) -> Real:
    return U_RT0(f,k,a) if d==0 else U_RT1(f,k,a) if d==1 else U_RT2(f,k,a) if d==2 else U_Rf(d,f,k,a)
def U_Gf(d: Nat, f: Nat, k: Nat, l: Nat) -> Real:
    return sum(U_E(d,k,a)*U_g(d,f,a)*U_E(d,l,a) for a in range(U_N(d)))-U_tau(U_fj(d,f))*sum(U_R(d,f,k,a)*U_iv(d,f,a)*U_R(d,f,l,a) for a in range(U_N(d)))+U_ep(d,f)*c_dl(k,l)
@table(U_nF(0),U_n(0),U_n(0))
def U_GT0(f: Nat, k: Nat, l: Nat) -> Real:
    return U_Gf(0,f,k,l)
@table(U_nF(1),U_n(1),U_n(1))
def U_GT1(f: Nat, k: Nat, l: Nat) -> Real:
    return U_Gf(1,f,k,l)
@table(U_nF(2),U_n(2),U_n(2))
def U_GT2(f: Nat, k: Nat, l: Nat) -> Real:
    return U_Gf(2,f,k,l)
def U_G(d: Nat, f: Nat, k: Nat, l: Nat) -> Real:
    return U_GT0(f,k,l) if d==0 else U_GT1(f,k,l) if d==1 else U_GT2(f,k,l) if d==2 else U_Gf(d,f,k,l)
assert all(0<=U_ep(d,f) and 0<=U_m(d,f) and all(0<=U_om(d,f,a) and 0<U_om(d,f,a)+U_tau(U_fj(d,f))*U_g(d,f,a) for a in range(U_N(d))) and psd(U_n(d),lambda k,l: U_G(d,f,k,l)) and psd(U_n(d),lambda k,l: U_m(d,f)*c_dl(k,l)-U_G(d,f,k,l)) for d in range(3) for f in range(U_nF(d))) #sa
def U_cw(j: Nat, d: Nat) -> Real:
    return abs(U_net(j))*(real(1) if d==0 else U_m(0,U_fa(j,0)) if d==1 else U_m(0,U_fa(j,0))*U_m(1,U_fa(j,1)))
@table(2,3,U_NN())
def U_Om(z: Nat, d: Nat, a: Nat) -> Real:
    return sum(U_cw(j,d)*U_om(d,U_fa(j,d),a) for j in range(c_JT())) if z==0 else sum(U_cw(c_JT()+j,d)*U_om(d,U_fa(c_JT()+j,d),a) for j in range(c_nT()-c_JT()))+U_e0()*1+U_ox(d,a)
@table(2,3)
def U_Oe(z: Nat, d: Nat) -> Real:
    return sum(U_cw(j,d)*U_ep(d,U_fa(j,d)) for j in range(c_JT())) if z==0 else sum(U_cw(c_JT()+j,d)*U_ep(d,U_fa(c_JT()+j,d)) for j in range(c_nT()-c_JT()))-0.0625
@table(2,3,U_nn(),U_nn())
def U_D1(z: Nat, d: Nat, l: Nat, k: Nat) -> Real:
    return sum(U_E(d,l,a)*(U_Om(z,d,a)*U_E(d,k,a)) for a in range(U_N(d)))
@table(2,3,U_NN(),U_nn())
def U_D2(z: Nat, d: Nat, b: Nat, k: Nat) -> Real:
    return U_Om(z,d,b)*U_E(d,k,b)-sum(U_E(d,l,b)*U_D1(z,d,l,k) for l in range(U_n(d)))
def U_D(z: Nat, d: Nat, a: Nat, b: Nat) -> Real:
    return (U_Om(z,d,a)+U_Oe(z,d))*c_dl(a,b)-sum(U_E(d,k,a)*(U_Om(z,d,a)*U_E(d,k,b)+U_D2(z,d,b,k)) for k in range(U_n(d)))
@table(3,U_NN()-1)
def U_kw(d: Nat, l: Nat) -> Real:
    return 1-U_th()-sum(c_Th(A)*c_gM(c_B(A),c_X(A,d),U_t(d,l),U_t(d,l+1+1)) for A in range(4))
def U_Dv(d: Nat, l: Nat, a: Nat) -> Real:
    return (c_dl(l+1,a)-c_dl(l,a))/sqrt(U_h(d,a))
def U_K1f(d: Nat, a: Nat, b: Nat) -> Real:
    return (real(0) if a+1<b or b+1<a else sum(U_Dv(d,l,a)*(U_kw(d,l)/(U_h(d,l)+U_h(d,l+1)))*U_Dv(d,l,b) for l in range(U_N(d)-1)))-U_D(1,d,a,b)
@table(U_N(0),U_N(0))
def U_K1T0(a: Nat, b: Nat) -> Real:
    return U_K1f(0,a,b)
@table(U_N(1),U_N(1))
def U_K1T1(a: Nat, b: Nat) -> Real:
    return U_K1f(1,a,b)
@table(U_N(2),U_N(2))
def U_K1T2(a: Nat, b: Nat) -> Real:
    return U_K1f(2,a,b)
def U_K1(d: Nat, a: Nat, b: Nat) -> Real:
    return U_K1T0(a,b) if d==0 else U_K1T1(a,b) if d==1 else U_K1T2(a,b) if d==2 else U_K1f(d,a,b)
def U_A(d: Nat, k: Nat, l: Nat) -> Real:
    return U_Ad(d,max(k,l),min(k,l))
@table(3,U_NN(),U_nn())
def U_AE(d: Nat, b: Nat, k: Nat) -> Real:
    return sum(U_A(d,k,l)*U_E(d,l,b) for l in range(U_n(d)))
assert all(psd(U_n(d),lambda k,l: U_A(d,k,l)) for d in range(3)) #A
assert all(psd(U_N(d),lambda a,b: U_K1(d,a,b)-U_D(0,d,a,b)-sum(U_E(d,k,a)*U_AE(d,b,k) for k in range(U_n(d)))) for d in range(3)) #K
assert all(0<=U_kw(d,l) for d in range(3) for l in range(U_N(d)-1)) #kw
assert all(0<U_ox(d,a) for d in range(3) for a in range(U_N(d))) #ox
assert 0<=U_th() and 0<=U_e0() and U_th()+sum(c_Th(A) for A in range(4))<=1 #th
assert all(U_e0()+sum(3*abs(U_net(j))*max(c_gB(U_ng(j),c_ta(j),c_tc(j,d),U_t(d,i),U_t(d,i+1)),c_gM(c_ta(j),c_tc(j,d),U_t(d,i),U_t(d,i+1))) if U_ng(j)==1 else real(0) for j in range(c_nT()))<=U_th()/2*(9.8/U_h(d,i)**2) for d in range(3) for i in range(U_N(d))) #po
# enrichment near the nuclei
def U_oi(j: Nat, d: Nat) -> Nat:
    return (0 if d==j else 1) if j<3 else U_fa(j-3,d)+2
def U_cj(j: Nat) -> Real:
    return real(1) if j<3 else U_net(j-3)
@table(3,U_no(2),U_nx(2),U_NN())
def U_OX(d: Nat, o: Nat, x: Nat, a: Nat) -> Real:
    return (sum(U_K1(d,a,b)*U_x(d,x,b) for b in range(U_N(d))) if a<U_N(d) and x<U_nx(d) else real(0)) if o==0 else U_x(d,x,a) if o==1 else U_g(d,o-2,a)*U_x(d,x,a)
@table(3,U_no(2),U_nx(2),U_nn())
def U_OC(d: Nat, o: Nat, x: Nat, k: Nat) -> Real:
    return sum(U_E(d,k,a)*U_OX(d,o,x,a) for a in range(U_N(d)))
@table(3,U_no(2),U_nx(2),U_NN())
def U_OR(d: Nat, o: Nat, x: Nat, a: Nat) -> Real:
    return U_OX(d,o,x,a)-sum(U_E(d,k,a)*U_OC(d,o,x,k) for k in range(U_n(d)))
@table(3,U_no(2),U_nx(2),U_NN())
def U_OQ(d: Nat, o: Nat, x: Nat, a: Nat) -> Real:
    return U_OR(d,o,x,a)/U_ox(d,a)
def U_GFf(d: Nat, o: Nat, x: Nat, p: Nat, y: Nat) -> Real:
    return real(0) if o<p else sum(U_OX(d,o,x,a)*U_OX(d,p,y,a) for a in range(U_N(d)))
@table(U_no(0),U_nx(0),U_no(0),U_nx(0))
def U_GFT0(o: Nat, x: Nat, p: Nat, y: Nat) -> Real:
    return U_GFf(0,o,x,p,y)
@table(U_no(1),U_nx(1),U_no(1),U_nx(1))
def U_GFT1(o: Nat, x: Nat, p: Nat, y: Nat) -> Real:
    return U_GFf(1,o,x,p,y)
@table(U_no(2),U_nx(2),U_no(2),U_nx(2))
def U_GFT2(o: Nat, x: Nat, p: Nat, y: Nat) -> Real:
    return U_GFf(2,o,x,p,y)
def U_GF(d: Nat, o: Nat, x: Nat, p: Nat, y: Nat) -> Real:
    return U_GFT0(o,x,p,y) if d==0 else U_GFT1(o,x,p,y) if d==1 else U_GFT2(o,x,p,y) if d==2 else U_GFf(d,o,x,p,y)
def U_GRf(d: Nat, o: Nat, x: Nat, p: Nat, y: Nat) -> Real:
    return real(0) if o<p else sum(U_OQ(d,o,x,a)*U_OR(d,p,y,a) for a in range(U_N(d)))
@table(U_no(0),U_nx(0),U_no(0),U_nx(0))
def U_GRT0(o: Nat, x: Nat, p: Nat, y: Nat) -> Real:
    return U_GRf(0,o,x,p,y)
@table(U_no(1),U_nx(1),U_no(1),U_nx(1))
def U_GRT1(o: Nat, x: Nat, p: Nat, y: Nat) -> Real:
    return U_GRf(1,o,x,p,y)
@table(U_no(2),U_nx(2),U_no(2),U_nx(2))
def U_GRT2(o: Nat, x: Nat, p: Nat, y: Nat) -> Real:
    return U_GRf(2,o,x,p,y)
def U_GR(d: Nat, o: Nat, x: Nat, p: Nat, y: Nat) -> Real:
    return U_GRT0(o,x,p,y) if d==0 else U_GRT1(o,x,p,y) if d==1 else U_GRT2(o,x,p,y) if d==2 else U_GRf(d,o,x,p,y)
@table(2,U_no(2),U_nx(1),U_no(2),U_nx(1))
def U_GC(d: Nat, o: Nat, x: Nat, p: Nat, y: Nat) -> Real:
    return sum(U_OC(d,o,x,k)*U_OC(d,p,y,k) for k in range(U_n(d)))
def U_F2(d: Nat, o: Nat, x: Nat, p: Nat, y: Nat) -> Real:
    return U_GF(d,p,y,o,x) if o<p else U_GF(d,o,x,p,y)
def U_R2(d: Nat, o: Nat, x: Nat, p: Nat, y: Nat) -> Real:
    return U_GR(d,p,y,o,x) if o<p else U_GR(d,o,x,p,y)
def U_GG(j: Nat, d: Nat, k: Nat, l: Nat) -> Real:
    return (U_A(j,k,l) if d==j else c_dl(k,l)) if j<3 else U_G(d,U_fa(j-3,d),k,l)
def U_xx(m: Nat, d: Nat) -> Nat:
    return U_xi(m,d)%U_nx(d)
assert all(0<U_nx(d) for d in range(3)) #nx
def U_GXf(d: Nat, j: Nat, m: Nat, k: Nat) -> Real:
    return sum(U_GG(j,d,k,l)*U_OC(d,1,U_xx(m,d),l) for l in range(U_n(d)))
@table(3+c_JT(),U_nX(),U_n(0))
def U_GXT0(j: Nat, m: Nat, k: Nat) -> Real:
    return U_GXf(0,j,m,k)
@table(3+c_JT(),U_nX(),U_n(1))
def U_GXT1(j: Nat, m: Nat, k: Nat) -> Real:
    return U_GXf(1,j,m,k)
@table(3+c_JT(),U_nX(),U_n(2))
def U_GXT2(j: Nat, m: Nat, k: Nat) -> Real:
    return U_GXf(2,j,m,k)
def U_GX(d: Nat, j: Nat, m: Nat, k: Nat) -> Real:
    return U_GXT0(j,m,k) if d==0 else U_GXT1(j,m,k) if d==1 else U_GXT2(j,m,k) if d==2 else U_GXf(d,j,m,k)
@table(U_nX(),U_T)
def U_y(m: Nat, I: Nat) -> Real:
    return sum(U_cj(j)*(U_OC(0,U_oi(j,0),U_xx(m,0),U_ix(0,I))*U_OC(1,U_oi(j,1),U_xx(m,1),U_ix(1,I))*U_OC(2,U_oi(j,2),U_xx(m,2),U_ix(2,I))-U_GX(0,j,m,U_ix(0,I))*U_GX(1,j,m,U_ix(1,I))*U_GX(2,j,m,U_ix(2,I))) for j in range(3+c_JT()))
def U_s1(j: Nat, m: Nat, k: Nat, d: Nat) -> Real:
    return U_F2(d,U_oi(j,d),U_xx(m,d),1,U_xx(k,d))
def U_s2(j: Nat, m: Nat, k: Nat, d: Nat) -> Real:
    return sum(U_GX(d,j,m,l)*U_OC(d,1,U_xx(k,d),l) for l in range(U_n(d)))
def U_lw(j: Nat, m: Nat, i: Nat, k: Nat, d: Nat) -> Real:
    return U_R2(d,U_oi(j,d),U_xx(m,d),U_oi(i,d),U_xx(k,d))
def U_lf(j: Nat, m: Nat, i: Nat, k: Nat, d: Nat) -> Real:
    return U_F2(d,U_oi(j,d),U_xx(m,d),U_oi(i,d),U_xx(k,d))
def U_lc(j: Nat, m: Nat, i: Nat, k: Nat, d: Nat) -> Real:
    return U_GC(d,U_oi(j,d),U_xx(m,d),U_oi(i,d),U_xx(k,d))
@table(U_nX(),U_nX())
def U_S(m: Nat, k: Nat) -> Real:
    return sum(U_cj(j)*(U_s1(j,m,k,0)*U_s1(j,m,k,1)*U_s1(j,m,k,2)-U_s2(j,m,k,0)*U_s2(j,m,k,1)*U_s2(j,m,k,2)) for j in range(3+c_JT()))+sum(U_cj(j)*U_cj(i)*((U_lw(j,m,i,k,0)*U_lf(j,m,i,k,1)+U_lc(j,m,i,k,0)*U_lw(j,m,i,k,1))*U_lf(j,m,i,k,2)+U_lc(j,m,i,k,0)*U_lc(j,m,i,k,1)*U_lw(j,m,i,k,2)) for j in range(3+c_JT()) for i in range(3+c_JT()))
assert psd(U_nR(),lambda r,s: c_dl(r,s)-sum(U_CX(m,r)*U_S(m,k)*U_CX(k,s) for m in range(U_nX()) for k in range(U_nX()))) #en
@table(U_nR(),U_T)
def U_yv(r: Nat, I: Nat) -> Real:
    return sum(U_CX(m,r)*U_y(m,I) for m in range(U_nX()))
# the region
U_Q=U_n(1)*U_n(2)
def U_mk(b: Nat, c: Nat) -> Real:
    return U_s() if U_lo(c)<=b and b<U_hi(c) else real(0)
assert 0<U_es() and 0<U_es()+U_s() and all(U_lo(c)<=U_hi(c) and U_hi(c)<=U_N(1) for c in range(U_N(2))) #st
assert all((U_mk(b,c)<=U_s() or U_t(2,c+1)<=-0.1835 or 5.831116<3.442*U_t(1,b)+2.01*U_t(2,c) or 5.831116<-3.442*U_t(1,b+1)+2.01*U_t(2,c)) and (U_mk(b,c)<=0 or -0.1835<=U_t(2,c) and 3.442*U_t(1,b+1)+2.01*U_t(2,c+1)<=5.831116 and -3.442*U_t(1,b)+2.01*U_t(2,c+1)<=5.831116) for b in range(U_N(1)) for c in range(U_N(2))) #mk
@table(U_N(1)+1,U_n(1),U_n(1))
def U_cu(b: Nat, j: Nat, k: Nat) -> Real:
    return real(0) if b==0 else U_cu(b-1,j,k)+U_E(1,j,b-1)*U_E(1,k,b-1)
@table(U_n(1),U_n(1),U_N(2))
def U_cy(j: Nat, k: Nat, c: Nat) -> Real:
    return U_cu(U_hi(c),j,k)-U_cu(U_lo(c),j,k)
@table(U_n(2),U_n(2),U_N(2))
def U_cz(j: Nat, k: Nat, c: Nat) -> Real:
    return U_E(2,j,c)*U_E(2,k,c)
@table(U_Q,U_Q)
def U_N2(p: Nat, q: Nat) -> Real:
    return c_dl(p//U_n(2),q//U_n(2))*c_dl(p%U_n(2),q%U_n(2))/U_es()+(1/(U_es()+U_s())-1/U_es())*sum(real(0) if U_lo(c)==U_hi(c) else U_cy(p//U_n(2),q//U_n(2),c)*U_cz(p%U_n(2),q%U_n(2),c) for c in range(U_N(2)))
@table(U_Q,U_Q)
def U_NW(q: Nat, k: Nat) -> Real:
    return sum(U_N2(k,l)*U_Wd(q,l) for l in range(U_Q))
@table(U_Q,U_Q)
def U_Y(p: Nat, q: Nat) -> Real:
    return 2*U_Wd(q,p)-sum(U_Wd(p,k)*U_NW(q,k) for k in range(U_Q))
# outside the box
def U_ck() -> Real:
    return (3*U_ch()-pi/2)/3.124
def U_cA() -> Real:
    return U_ck()**2*(sin(U_ch())/cos(U_ch())-sin(pi/2-2*U_ch())/cos(pi/2-2*U_ch()))**2/2
def U_X0() -> Real:
    return sum(min(real(0),U_out(j))*exp(-c_ta(j)*U_ds(j)**2) for j in range(c_nT()))+sum(c_CK(s)/2 if c_box(s)==1 else real(0) for s in range(c_nK()))
assert pi/6<U_ch() and U_ch()<pi/2 and 0<=U_mu() and U_mu()+sum(c_Th(A)*exp(-c_B(A)*real(1)**2) for A in range(4))<=1 and U_e()<=U_X0()-U_mu()*U_cA() and U_e()<=U_X0()+U_s()+U_mu()*(2*U_ck()**2) #ex
assert all(0<=U_ds(j) and all(U_t(d,0)+U_ds(j)<=c_tc(j,d) and c_tc(j,d)+U_ds(j)<=U_t(d,U_N(d)) for d in range(3)) for j in range(c_nT())) #ds
assert all(U_t(d,0)+1<=c_X(A,d) and c_X(A,d)+1<=U_t(d,U_N(d)) for A in range(4) for d in range(3)) #dn
assert all(U_t(d,0)<=-3 and 3<=U_t(d,U_N(d)) for d in range(3)) #bg
# density fluctuations
def U_fm(s: Nat, a: Nat, d: Nat) -> Nat:
    return U_fi(a,d) if U_fs(a)+9==s else 14
assert all(psd(U_nA()*4,lambda i,j: c_dl(i,j)-c_FT(s,i%4,j%4,0,U_fm(s,i//4,0),U_fm(s,j//4,0))*c_FT(s,i%4,j%4,1,U_fm(s,i//4,1),U_fm(s,j//4,1))*c_FT(s,i%4,j%4,2,U_fm(s,i//4,2),U_fm(s,j//4,2))) for s in range(c_nK())) #ft
assert all(U_fs(a)+9<c_nK() and c_box(U_fs(a)+9)==1 and 0<U_ve(a) and all(0<U_vh(a,w,i) for w in range(2) for i in range(3)) for a in range(U_nA())) #fs
@table(3,3,U_NN(),14)
def U_J1(s: Nat, d: Nat, i: Nat, l: Nat) -> Real:
    return c_gI(c_AK(s+9),c_FZ(s+9,l),U_t(d,i),U_t(d,i+1))
@table(3,3,U_NN(),14,14)
def U_J2(s: Nat, d: Nat, i: Nat, l: Nat, k: Nat) -> Real:
    return c_gJ(c_AK(s+9),c_FZ(s+9,l),c_AK(s+9),c_FZ(s+9,k),U_t(d,i),U_t(d,i+1))
@table(2,3,3,14,U_NN())
def U_av(z: Nat, s: Nat, d: Nat, m: Nat, i: Nat) -> Real:
    return (sum(c_FL(s+9,m,l)*U_J1(s,d,i,l) for l in range(14)) if z==0 else sum(c_FL(s+9,m,l)*c_FL(s+9,m,k)*U_J2(s,d,i,l,k) for l in range(14) for k in range(14)))/U_h(d,i)
@table(2,3,3,14,U_nn(),U_nn())
def U_FM(z: Nat, s: Nat, d: Nat, m: Nat, k: Nat, l: Nat) -> Real:
    return sum(U_E(d,k,i)*U_av(z,s,d,m,i)*U_E(d,l,i) for i in range(U_N(d)))
@table(U_nA(),3,U_nq(0),U_nq(1),U_n(2))
def U_Q1(a: Nat, i: Nat, x: Nat, y: Nat, k: Nat) -> Real:
    return sum(U_qd(a,i,U_qi(x,y,z))*U_Tq(2,z,k) for z in range(U_nq(2)))
@table(U_nA(),3,U_nq(0),U_n(1),U_n(2))
def U_Q2(a: Nat, i: Nat, x: Nat, j: Nat, k: Nat) -> Real:
    return sum(U_Q1(a,i,x,y,k)*U_Tq(1,y,j) for y in range(U_nq(1)))
@table(U_nA(),2,3,U_T)
def U_VV(a: Nat, w: Nat, i: Nat, I: Nat) -> Real:
    return sum(U_pw(a,w,i,r)*U_P(I,r) for r in range(18))+sum(U_Q2(a,i,x,U_ix(1,I),U_ix(2,I))*U_Tq(0,x,U_ix(0,I)) for x in range(U_nq(0)*w))
def U_FA(z: Nat, a: Nat, d: Nat, k: Nat, l: Nat) -> Real:
    return U_FM(z,U_fs(a),d,U_fi(a,d),k,l)
@table(2,U_nA(),U_nn(),U_nn())
def U_F0(z: Nat, a: Nat, k: Nat, l: Nat) -> Real:
    return U_FA(z,a,0,k,l)
@table(2,U_nA(),U_nn(),U_nn())
def U_Fy(z: Nat, a: Nat, k: Nat, l: Nat) -> Real:
    return U_FA(z,a,1,k,l)
@table(2,U_nA(),U_nn(),U_nn())
def U_Fz(z: Nat, a: Nat, k: Nat, l: Nat) -> Real:
    return U_FA(z,a,2,k,l)
def U_Z0(z: Nat, a: Nat, w: Nat, i: Nat, k: Nat, b: Nat) -> Real:
    return sum(U_Fz(z,a,k,c)*U_VV(a,w,i,b+c) for c in range(U_n(2)))
def U_Z1(z: Nat, a: Nat, w: Nat, i: Nat, x: Nat, y: Nat, k: Nat) -> Real:
    return U_Z0(z,a,w,i,k,(x*U_n(1)+y)*U_n(2))
@table(U_nA(),2,3,U_n(0),U_n(2),U_n(1))
def U_Z1t(a: Nat, w: Nat, i: Nat, x: Nat, k: Nat, y: Nat) -> Real:
    return U_Z1(0,a,w,i,x,y,k)
@table(U_nA(),2,3,U_n(1),U_n(2),U_n(0))
def U_Z2t(a: Nat, w: Nat, i: Nat, j: Nat, k: Nat, x: Nat) -> Real:
    return sum(U_Fy(0,a,j,y)*U_Z1t(a,w,i,x,k,y) for y in range(U_n(1)))
@table(U_nA(),2,3,U_T)
def U_GV(a: Nat, w: Nat, i: Nat, I: Nat) -> Real:
    return sum(U_F0(0,a,U_ix(0,I),x)*U_Z2t(a,w,i,U_ix(1,I),U_ix(2,I),x) for x in range(U_n(0)))
@table(U_nA(),2,3)
def U_la(a:Nat,w:Nat,i:Nat)->Real:
    @table(U_n(0),U_n(2),U_n(1))
    def z1(x:Nat,k:Nat,y:Nat)->Real:
        return U_Z1(1,a,w,i,x,y,k)
    @table(U_n(1),U_n(2),U_n(0))
    def z2(j:Nat,k:Nat,x:Nat)->Real:
        return sum(U_Fy(1,a,j,y)*z1(x,k,y) for y in range(U_n(1)))
    return sum(U_VV(a,w,i,I)*sum(U_F0(1,a,U_ix(0,I),x)*z2(U_ix(1,I),U_ix(2,I),x) for x in range(U_n(0))) for I in range(U_T))-sum(U_GV(a,w,i,I)*U_GV(a,w,i,I) for I in range(U_T))
@table(U_nA(),2,3,3)
def U_pp(a: Nat, w: Nat, i: Nat, j: Nat) -> Real:
    return sum(U_VV(a,w,i,I)*U_VV(a,w,j,I) for I in range(U_T))
def U_vc(a: Nat) -> Real:
    return 2*c_CK(U_fs(a)+9)
@table(U_nA(),2,3,3)
def U_Cm(a: Nat, w: Nat, i: Nat, j: Nat) -> Real:
    return (-(1+U_ve(a))*U_pp(a,1,i,j) if w==0 else (1+U_ve(a))*U_pp(a,0,i,j)-c_dl(i,j)*(2+U_ve(a)+1/U_ve(a))*(2*sum(U_pp(a,0,k,k) for k in range(3))))-c_dl(i,j)*U_la(a,1-w,i)/U_vh(a,1-w,i)
def U_VB(a: Nat, w: Nat, i: Nat, I: Nat) -> Real:
    return U_vc(a)*((real(2) if w==0 else -real(2))*U_GV(a,1-w,i,I)+sum(U_Cm(a,w,i,j)*U_VV(a,w,j,I) for j in range(3)))
def U_eV() -> Real:
    return sum(U_vc(a)*sum(U_vh(a,w,i) for w in range(2) for i in range(3)) for a in range(U_nA()))
# short-range pairs
def U_sn(k: Nat, d: Nat) -> Real:
    return c_gJ(c_sa(k),c_sc(k,d),c_sa(k),c_sc(k,d),U_t(d,0),U_t(d,U_N(d)))
@table(c_nS(),3)
def U_nu(k: Nat, d: Nat) -> Real:
    return 1/sqrt(U_sn(k,d))
@table(c_nS(),3,U_NN())
def U_ua(k: Nat, d: Nat, a: Nat) -> Real:
    return U_nu(k,d)*c_gI(c_sa(k),c_sc(k,d),U_t(d,a),U_t(d,a+1))/sqrt(U_h(d,a))
@table(c_nS(),3,U_nn())
def U_u1(k: Nat, d: Nat, l: Nat) -> Real:
    return sum(U_E(d,l,a)*U_ua(k,d,a) for a in range(U_N(d)))
def U_u(k: Nat, I: Nat) -> Real:
    return U_u1(k,0,U_ix(0,I))*U_u1(k,1,U_ix(1,I))*U_u1(k,2,U_ix(2,I))
@table(c_nS(),U_T)
def U_p0(k: Nat, I: Nat) -> Real:
    return sum(U_sw(k,r)*U_P(I,r) for r in range(18))+U_st(k)*U_u(k,I)
@table(c_nS())
def U_pn(k: Nat) -> Real:
    return sum(U_p0(k,I)*U_p0(k,I) for I in range(U_T))
def U_ph(k: Nat, I: Nat) -> Real:
    return U_p0(k,I)/sqrt(U_pn(k))
@table(c_nS())
def U_c(k: Nat) -> Real:
    return sum(U_ph(k,I)*U_u(k,I) for I in range(U_T))
@table(c_nS())
def U_kk(k: Nat) -> Real:
    return 4*U_U(k)*(U_f2(k)/(1-U_c(k)**2))
assert all(0<U_sn(k,d) for k in range(c_nS()) for d in range(3)) #sn
assert all(0<U_U(k) and 0<U_pn(k) and 0<U_se(k) and U_c(k)**2<1 and U_de(k)<=U_f1(k) and 0<=U_f1(k) and 0<=U_f2(k) and U_de(k)<=1 and psd(4,lambda i,j: c_M4(U_c(k),sqrt(1-U_c(k)**2),U_de(k),U_f1(k),U_f2(k),i,j)) and psd(2,lambda i,j: c_M2(U_c(k),sqrt(1-U_c(k)**2),U_de(k),U_f1(k),U_f2(k),i,j)) for k in range(c_nS())) #si
def U_n3(k: Nat) -> Real:
    return U_nu(k,0)*U_nu(k,1)*U_nu(k,2)
assert psd(c_nS()*4,lambda i,j: (1/U_U(i//4) if i==j else real(0))-U_n3(i//4)**2*U_n3(j//4)**2*c_PG(i,j)) #pg
def U_o1(i: Nat, j: Nat, d: Nat) -> Real:
    return U_nu(i//4,d)*U_nu(j//4,d)*c_gJ(c_sa(i//4),c_sx(i%4,d)*c_sc(i//4,d),c_sa(j//4),c_sx(j%4,d)*c_sc(j//4,d),U_t(d,0),U_t(d,U_N(d)))
@table(c_nS()*4,3,U_nn())
def U_us(i: Nat, d: Nat, l: Nat) -> Real:
    return c_sx(i%4,d)**U_par(d,l)*U_u1(i//4,d,l)
def U_o2(i: Nat, j: Nat, d: Nat) -> Real:
    return sum(U_us(i,d,l)*U_us(j,d,l) for l in range(U_n(d)))
assert 0<U_eP() and psd(c_nS()*4,lambda i,j: (U_eP()/(U_kk(i//4)*(1+1/U_se(i//4))) if i==j else real(0))-(U_o1(i,j,0)*U_o1(i,j,1)*U_o1(i,j,2)-U_o2(i,j,0)*U_o2(i,j,1)*U_o2(i,j,2))) #lk
assert U_es()+U_e()+0.1875+U_eV()+U_eP()/4<=U_e0() #bu
def U_SA(k: Nat, w: Nat, I: Nat) -> Real:
    return U_ph(k,I) if w==0 else U_u(k,I)-U_c(k)*U_ph(k,I)
def U_SB(k: Nat, w: Nat, I: Nat) -> Real:
    return (4*U_U(k)*U_f1(k) if w==0 else -U_kk(k)*(1+U_se(k)))*U_SA(k,w,I)
# all terms of low rank, rounded to integers
U_nL=U_nA()*2*3+(c_nS()*2+(U_nR()+U_nH()))
def U_L3(t: Nat, I: Nat) -> Real:
    return U_yv(t,I) if t<U_nR() else U_Hv(t-U_nR(),I)
def U_L2(z: Nat, t: Nat, I: Nat) -> Real:
    return (U_SA(t//2,t%2,I) if z==0 else U_SB(t//2,t%2,I)) if t<c_nS()*2 else U_L3(t-c_nS()*2,I)
def U_L1(z: Nat, t: Nat, I: Nat) -> Real:
    return (U_VV(t//3//2,t//3%2,t%3,I) if z==0 else U_VB(t//3//2,t//3%2,t%3,I)) if t<U_nA()*2*3 else U_L2(z,t-U_nA()*2*3,I)
def U_L(z: Nat, t: Nat, I: Nat) -> Real:
    return U_sc(t)*U_L1(z,t,I) if z==0 else U_L1(z,t,I)/U_sc(t)
assert all(0<U_sc(t) for t in range(U_nL)) #sc
U_H2=U_nL//2
assert U_nL==U_H2*2 #ev
@table(U_nL)
def U_oo(t: Nat) -> Real:
    return U_off(t)+0.50001234567
@table(2,U_nL,U_T)
def U_L0(z: Nat, t: Nat, I: Nat) -> Nat:
    return c_rd(U_bits(t),0,U_L(z,t,I)*U_oc()+U_oo(t))
@table(2*U_T*U_H2)
def U_LP(k: Nat) -> Nat:
    return U_L0(k//U_H2//U_T,k%U_H2*2,k//U_H2%U_T)+4294967296*U_L0(k//U_H2//U_T,k%U_H2*2+1,k//U_H2%U_T)
def U_LN(z: Nat, I: Nat, t: Nat) -> Nat:
    return U_LP((z*U_T+I)*U_H2+t//2)%4294967296 if t%2==0 else U_LP((z*U_T+I)*U_H2+t//2)//4294967296
def U_pr(a: Nat, b: Nat) -> Nat:
    return (a%4294967296)*(b%4294967296)+(a//4294967296)*(b//4294967296)
def U_LD(a: Nat, b: Nat) -> Nat:
    return sum(U_pr(U_LP(a+t),U_LP(b+t)) for t in range(U_H2))
def U_LR(z: Nat, t: Nat, I: Nat) -> Real:
    return (real(U_LN(z,I,t))-U_off(t))/U_oc()
@table(2)
def U_LE(z: Nat) -> Real:
    return sum(sqrt(sum(U_LR(0,t,I)**2 for I in range(U_T)))*sqrt(sum((U_L(1,t,I)-U_LR(1,t,I))**2 for I in range(U_T)))+sqrt(sum((U_L(0,t,I)-U_LR(0,t,I))**2 for I in range(U_T)))*sqrt(sum(U_L(1,t,I)**2 for I in range(U_T))) for t in range(U_nL*z))
@table(2,U_T)
def U_LS(z: Nat, I: Nat) -> Real:
    return sum(real(U_off(t))*U_LN(z,I,t) for t in range(U_nL))
@table(1)
def U_LO(z: Nat) -> Real:
    return sum(real(U_off(t))**2 for t in range(U_nL))
def U_LM(I: Nat, J: Nat) -> Real:
    return (real(U_LD((0*U_T+I)*U_H2,(1*U_T+J)*U_H2))-U_LS(0,I)-U_LS(1,J)+U_LO(0))/U_oc()**2
@table(U_Q,U_Q,U_nF(0))
def U_YZ(p: Nat, q: Nat, f: Nat) -> Real:
    return sum(U_net(j)*U_G(1,U_fa(j,1),p//U_n(2),q//U_n(2))*U_G(2,U_fa(j,2),p%U_n(2),q%U_n(2)) if U_fa(j,0)==f else real(0) for j in range(c_nT()))
@table(U_n(0),U_n(0),U_nF(0))
def U_G0(i: Nat, j: Nat, f: Nat) -> Real:
    return U_G(0,f,i,j)
def U_PM(I:Nat,J:Nat)->Real:
    i=I//U_Q
    j=J//U_Q
    p=I%U_Q
    q=J%U_Q
    return sum(U_G0(i,j,f)*U_YZ(p,q,f) for f in range(U_nF(0)))
def U_KE(I: Nat, J: Nat) -> Real:
    return sum(U_GG(j,0,U_ix(0,I),U_ix(0,J))*U_GG(j,1,U_ix(1,I),U_ix(1,J))*U_GG(j,2,U_ix(2,I),U_ix(2,J)) for j in range(3)) if U_ix(1,I)==U_ix(1,J) or U_ix(2,I)==U_ix(2,J) else real(0)
U_sf=U_es()+U_e()+0.1875+U_LE(1)
def U_M(I: Nat, J: Nat) -> Real:
    return (real(0) if I<J else U_PM(I,J) if I==J else 2*U_PM(I,J))+U_KE(I,J)+c_dl(I//U_Q,J//U_Q)*U_Y(I%U_Q,J%U_Q)+U_LM(I,J)-U_sf*c_dl(I,J)
def U_bl(I: Nat) -> Nat:
    return 2*U_par(0,U_ix(0,I))+U_par(1,U_ix(1,I))
assert all(U_bl(I)<4 and U_bp(I)<U_bs(U_bl(I)) and U_bi(U_bl(I),U_bp(I))==I for I in range(U_T)) #bl
def U_E1() -> Real:
    return U_e()-sum(c_CK(s)/2 for s in range(c_nK()))-sum(c_k(A) for A in range(4))
def U_tot() -> Real:
    return c_ENN()+16*U_E1()-sum(c_CK(s)/2*U_HC(s) for s in range(c_nK()))+4*sum(U_U(k)*(U_de(k)-2*U_f1(k)) for k in range(c_nS()))-2*sum(U_Hv(r,I)*U_Hv(r,I) for r in range(U_nH()) for I in range(U_T))
assert show(U_tot())<0 and show(U_LE(1))<1 #sh
assert all(psd(U_bs(b),lambda i,j: U_M(U_bi(b,i),U_bi(b,j))) for b in range(4)) #M
assert 0<1 #z

def h_M() -> Nat: ...
def h_a(i: Nat) -> Real: ...
def h_c(i: Nat, j: Nat) -> Real: ...
def h_C(i: Nat, j: Nat) -> Real: ...
@table(h_M(),h_M())
def h_p(p: Nat, q: Nat) -> Real:
    return h_a(p)+h_a(q)
@table(h_M(),h_M(),3)
def h_P(p: Nat, q: Nat, d: Nat) -> Real:
    return (h_a(p)*h_c(p,d)+h_a(q)*h_c(q,d))/(h_a(p)+h_a(q))
@table(h_M(),h_M())
def h_K(p: Nat, q: Nat) -> Real:
    return prod(qm_product(h_a(p),h_c(p,d),0,h_a(q),h_c(q,d),0,0) for d in range(3))
def h_F(x:Real) -> Real:
    return boys(0,x) if x<0.000000000001 else sqrt(pi)/2*(erf(sqrt(x))/sqrt(x))
@table(h_M(),h_M())
def h_S(p: Nat, q: Nat) -> Real:
    return prod(qm_overlap(h_a(p),h_c(p,d),0,h_a(q),h_c(q,d),0) for d in range(3))
def h_H(p: Nat, q: Nat) -> Real:
    return sum(prod(qm_slopes(h_a(p),h_c(p,d),0,h_a(q),h_c(q,d),0) if d==k else qm_overlap(h_a(p),h_c(p,d),0,h_a(q),h_c(q,d),0) for d in range(3))/2 for k in range(3))-sum(c_Z(A)*(2*pi/h_p(p,q)*(h_K(p,q)*h_F(h_p(p,q)*sum((h_P(p,q,d)-c_X(A,d))**2 for d in range(3))))) for A in range(4))
def h_G(p: Nat, q: Nat, r: Nat, s: Nat) -> Real:
    return 2*pi**2*sqrt(pi/(h_p(p,q)+h_p(r,s)))/(h_p(p,q)*h_p(r,s))*(h_K(p,q)*(h_K(r,s)*h_F(h_p(p,q)*h_p(r,s)/(h_p(p,q)+h_p(r,s))*sum((h_P(p,q,d)-h_P(r,s,d))**2 for d in range(3)))))
@table(8,8)
def h_W(i: Nat, j: Nat) -> Real:
    return sum(h_C(j,p)*sum(h_S(p,q)*h_C(i,q) for q in range(h_M())) for p in range(h_M()))-sum(h_W(k,j)*h_W(k,i)/h_W(k,k) for k in range(i))
@table(8,h_M())
def h_U(i: Nat, p: Nat) -> Real:
    return (h_C(i,p)-sum(h_W(k,i)/sqrt(h_W(k,k))*h_U(k,p) for k in range(i)))/sqrt(h_W(i,i))
@table(h_M(),h_M())
def h_D(p: Nat, q: Nat) -> Real:
    return sum(h_U(i,p)*h_U(i,q) for i in range(8))
def h_w(p: Nat, q: Nat, r: Nat, s: Nat) -> Real:
    return (h_D(p,q)+h_D(p,q))*(h_D(r,s)+h_D(r,s))-h_D(p,s)*h_D(q,r)-h_D(p,s)*h_D(q,r)
def h_v(p: Nat, q: Nat, r: Nat, s: Nat) -> Real:
    return h_w(p,q,r,s) if p==q else h_w(p,q,r,s)+h_w(q,p,r,s)
def h_u(p: Nat, q: Nat, r: Nat, s: Nat) -> Real:
    return h_v(p,q,r,s) if r==s else h_v(p,q,r,s)+h_v(p,q,s,r)
@table(h_M(),h_M())
def h_T(p: Nat, q: Nat) -> Real:
    return real(0) if p<q else sum(real(0) if r<s else h_u(p,q,r,s)*h_G(p,q,r,s) for r in range(h_M()) for s in range(h_M()))
def h_E() -> Real:
    return c_ENN()+sum((h_D(p,q)+h_D(p,q))*h_H(p,q) for p in range(h_M()) for q in range(h_M()))+sum(h_T(p,q) for p in range(h_M()) for q in range(h_M()))/2
assert all(0<h_a(p) for p in range(h_M())) #a
assert all(0<h_W(i,i) for i in range(8)) #w
assert show(h_E())<0 #z

assert h_E()<-130.08751 and 0<L_s() and U_s()<0
assert -130.08751+L_s()*1.60409<=L_tot()
assert -130.08751+U_s()*11.94428<=U_tot()
```

The certificate's arrays, by value or by size: c_nT = 82; c_JT = 22; c_nu: 82; c_nK = 12; c_nP = 9; c_nS = 207; c_box = [0, 0, 0, 0, 0, 0, 0, 0, 0, 1, 1, 1]; c_ta: 82; c_td: 82 × 3; c_cn: 82; c_B = [9025.0, 9025.0, 225.0, 225.0]; c_K = [76.0, 76.0, 12.0, 12.0]; c_Th = [0.078125, 0.09375, 0.01171875, 0.01171875]; c_k = [0.05732775694129785, 0.06628954994161536, 0.007078588531087538, 0.007078588531087538]; c_AK = [0.0001048576, 0.000262144, 0.00065536, 0.0016384, 0.004096, 0.01024, 0.0256, 0.064, 0.16, 0.4, 1.0, 2.5]; c_CK: 12; c_pd: 9; c_pb: 9; c_sa: 207; c_sc: 207 × 3; c_FL: 12 × 15 × 14; c_FZ: 12 × 14; c_h = [1.2e-05, 1.2e-05, 1.2e-05, 1.2e-05, 6e-05]; c_M = [987699, 986723, 999849, 999849, 214986]; h_M = 84; h_a: 84; h_c: 84 × 3; h_C: 8 × 84; U_N = [996, 1222, 1518]; U_n = [21, 24, 32]; U_NN = 1518; U_nn = 32; U_par: 3 × 32; U_nF = [28, 55, 66]; U_FF = 66; U_fa: 82 × 3; U_fj: 3 × 66; U_ng: 82; U_nX = 68; U_nR = 68; U_xi: 68 × 3; U_nx = [20, 20, 40]; U_no = [13, 13, 24]; U_lo: 1518; U_hi: 1518; U_nA = 130; U_fs: 130; U_fi: 130 × 3; U_qi: 13 × 15 × 20; U_nq = [13, 15, 20]; U_nH = 6; U_bs = [4576, 3872, 4160, 3520]; U_bi: 4 × 4576; U_bp: 16128; U_off: 1268; U_bits: 1268; U_t: 3 × 1519; U_Er: 3 × 32 × 1518; U_w: 12 × 82; U_eta: 3 × 66 × 1518; U_V: 3 × 66 × 32 × 32; U_ep: 3 × 66; U_m: 3 × 66; U_Ad: 3 × 32 × 32; U_th = 0.001220703125; U_e0 = 5.9270355580326; U_ox: 3 × 1518; U_x: 3 × 40 × 1518; U_CX: 68 × 68; U_s = -3.6; U_es = 5.8; U_Wd: 768 × 768; U_e = -2.4632617186403523; U_mu = 0.999; U_ch = 1.1975206380719976; U_ds: 82; U_P: 16128 × 18; U_pw: 130 × 2 × 3 × 18; U_qd: 130 × 3 × 951; U_Tq: 3 × 20 × 32; ….

The calls to `show` printed:

```text
[-107.6301842350748133507139 +/- 1.79e-23]
[0.0001394789887706656314631826 +/- 8.26e-20]
[-173.0868416001818970096468 +/- 4.38e-23]
[0.0001967778072421835391994692 +/- 1.15e-19]
[-130.0875283274223746067535 +/- 4.60e-24]
```

## Proof

Comments that start with `-->` or `/->` are Lean's own output: what is new in the first goal and its hypotheses before the next tactic, apart from very long entries. In them, … is a subterm that hasn't changed since that goal or hypothesis was last shown.

```lean
-- Left out here: 1231 repetitive declarations (Config, unit, unitOf, …, gto_repulsion).
section
noncomputable section
open Finset QM Real
open Numerics hiding erf
namespace W
abbrev Ve := ℕ  →  ℝ
abbrev Ma := ℕ  →  ℕ  →  ℝ
macro "sc " i:ident h:ident : tactic => `(tactic| (refine Finset.sum_congr rfl fun $i $h => ?_; try rw [Finset.mem_range] at $h:ident))
macro "sl " i:ident h:ident : tactic => `(tactic| (refine Finset.sum_le_sum fun $i $h => ?_; try rw [Finset.mem_range] at $h:ident))
macro "sr" : tactic => `(tactic| ((repeat (with_reducible refine Finset.sum_congr rfl fun _ _ => ?_)); ring1))
macro "dist" : tactic => `(tactic| simp only [Finset.mul_sum, Finset.sum_mul, ← Finset.sum_add_distrib, ← Finset.sum_sub_distrib, Finset.sum_div, ← Finset.sum_neg_distrib])
def dot (n:ℕ) (x y:Ve) : ℝ := ∑ i ∈ range (n), x i*y i
def mv (n:ℕ) (A:Ma) (x:Ve) : Ve := fun i => ∑ j ∈ range (n), A i j*x j
def tv (n:ℕ) (A:Ma) (x:Ve) : Ve := fun j => ∑ i ∈ range (n), A i j*x i
def dl : Ma := fun i j => if i=j then 1 else 0
def dg (w:Ve) : Ma := fun i j => if i=j then w i else 0
def lf (n:ℕ) (E A:Ma) : Ma := fun a b => ∑ k ∈ range (n), ∑ l ∈ range (n), E k a*A k l*E l b
def Sy (A:Ma) := ∀ i j, A i j=A j i
structure SP (n:ℕ) (A:Ma) : Prop where
  p : psd n A
  s : Sy A
lemma s3 (f:ℕ → ℝ) : ∑ d ∈ range (3), f d=f 0+f 1+f 2 := by simp [sum_range_succ]
lemma dl_sy : Sy dl := fun i j => by simp [dl,eq_comm]
lemma dg_sy (w) : Sy (dg w) := fun i j => by unfold dg; grind
section
variable {n N:ℕ} {A B E:Ma} {x y z w:Ve}
lemma dot_comm (n x y) : dot n x y=dot n y x := by unfold dot; sr
lemma dot_nn (n x) : 0 ≤ dot n x x := sum_nonneg fun _ _ => mul_self_nonneg _
lemma dot_congr (h:∀i < n,x i=y i) (k:∀i < n,z i=w i) : dot n x z=dot n y w := by
  sc i hi; /-> i : ℕ;  hi : i < n  ⊢ x i * z i = y i * w i -/ rw [h i hi,k i hi]
lemma dot_tv (n N E x y) : dot N (tv n E x) y=dot n x (mv N E y) := by
  unfold dot tv mv; dist; rw [sum_comm]; /-> ⊢ ∑ y_1 ∈ range n, ∑ x_1 ∈ range N, E y_1 x_1 * x y_1 * y x_1 = ∑ x_1 ∈ range n, ∑ i ∈ range N, x x_1 * (E x_1 i * y i) -/ sr
lemma dot_sum {ι} (n) (s:Finset ι) (f:ι → Ve) (y) : dot n (fun i => ∑ a∈s,f a i) y=∑ a∈s,dot n (f a) y := by
  unfold dot; dist; /-> ⊢ ∑ x ∈ range n, ∑ i ∈ s, f i x * y x = ∑ a ∈ s, ∑ i ∈ range n, f a i * y i -/ rw [sum_comm]
lemma dot_mul (n) (c:ℝ) (x y:Ve) : dot n (fun i => c*x i) y=c*dot n x y := by unfold dot; dist; sr
lemma dot_sub (n) (x z y:Ve) : dot n (fun i => x i-z i) y=dot n x y-dot n z y := by unfold dot; dist; sr
lemma dot_add (n) (x z y:Ve) : dot n (fun i => x i+z i) y=dot n x y+dot n z y := by unfold dot; dist; sr
lemma dot_div (n) (c:ℝ) (x y:Ve) : dot n (fun i => x i/c) y=dot n x y/c := by unfold dot; dist; /-> ⊢ ∑ x_1 ∈ range n, x x_1 / c * y x_1 = ∑ i ∈ range n, x i * y i / c -/ sr
lemma quad_dot (n A x) : quad n A x=dot n x (mv n A x) := by unfold quad dot mv; dist; /-> ⊢ ∑ i ∈ range n, ∑ j ∈ range n, x i * A i j * x j = ∑ x_1 ∈ range n, ∑ i ∈ range n, x x_1 * (A x_1 i * x i) -/ sr
lemma mv_dl {i} (h:i < n) : mv n dl x i=x i := by simp [mv,dl,h]
lemma mv_dg {i} (h:i < n) : mv n (dg w) x i=w i*x i := by simp [mv,dg,h]
lemma quad_dg (n w x) : quad n (dg w) x=∑ i ∈ range (n), w i*x i^2 := quad_diagonal _ _
lemma quad_dl (n x) : quad n dl x=dot n x x := by
  rw [quad_dot]; /-> ⊢ dot n x (mv n dl x) = dot n x x -/ exact dot_congr (fun _ _ => rfl) fun _ => mv_dl
lemma quad_lf (n N E A x) : quad N (lf n E A) x=quad n A (mv N E x) := by
  have := quad_conj (n:=n) (A:=A) (range N) (fun a k => E k a) x
  --> this : (quad n A fun i => ∑ a ∈ range N, x a * E i a) = ∑ a ∈ range N, ∑ b ∈ range N, (x a * ∑ i ∈ range n, ∑ j ∈ range n, E i a * A i j * E j b) * x b
  refine this.symm.trans ?_; congr 1; ext i; unfold mv; /-> i : ℕ  ⊢ ∑ a ∈ range N, x a * E i a = ∑ j ∈ range N, E i j * x j -/ sr
lemma lf_dg (n E w a b) : lf n E (dg w) a b=∑ k ∈ range (n), E k a*w k*E k b := by
  sc k hk; /-> k : ℕ;  hk : k < n  ⊢ ∑ l ∈ range n, E k a * dg w k l * E l b = E k a * w k * E k b -/ simp [dg,hk]
lemma lf_dl (n E a b) : lf n E dl a b=∑ k ∈ range (n), E k a*E k b := by
  sc k hk; /-> k : ℕ;  hk : k < n  ⊢ ∑ l ∈ range n, E k a * dl k l * E l b = E k a * E k b -/ simp [dl,hk]
lemma Sy.lf (h:Sy A) (n E) : Sy (lf n E A) := fun a b => by
  --> ⊢ W.lf n E A a b = W.lf n E A b a
  unfold W.lf; rw [sum_comm]; sc k hk; sc l hl; rw [h l k]; /-> k : ℕ;  hk : k < n;  l : ℕ;  hl : l < n  ⊢ E l a * A k l * E k b = E k b * A k l * E l a -/ ring
lemma SP.lf (h:SP n A) (N E) : SP N (lf n E A) := ⟨fun x => (h.p _).trans_eq (quad_lf n N E A x).symm,h.s.lf _ _⟩
lemma SP.q (h:SP n A) (x) : 0 ≤ quad n A x := h.p x
lemma spq (h:∀x,0 ≤ quad n A x) (s:Sy A) : SP n A := ⟨h,s⟩
lemma sp_dg (h:∀i < n,0 ≤ w i) : SP n (dg w) := spq (fun x => by
  --> ⊢ 0 ≤ quad n (dg w) x
  rw [quad_dg]; exact sum_nonneg fun i hi => mul_nonneg (h i (mem_range.1 hi)) (sq_nonneg _)) (dg_sy _)
lemma sp_dl : SP n dl := sp_dg (w:=fun _=>1) (by simp)
lemma Sy.add (h:Sy A) (k:Sy B) : Sy fun i j => A i j+B i j := fun i j => by simp only [h i j,k i j]
lemma Sy.sub (h:Sy A) (k:Sy B) : Sy fun i j => A i j-B i j := fun i j => by simp only [h i j,k i j]
lemma Sy.mul (h:Sy A) (c:ℝ) : Sy fun i j => c*A i j := fun i j => by simp only [h i j]
lemma Sy.dot (h:Sy A) (x y) : dot n x (mv n A y)=dot n (mv n A x) y := by
  rw [← dot_tv]; congr 1; ext i; sc j hj; /-> i j : ℕ;  hj : j < n  ⊢ A j i * x j = A i j * x j -/ rw [h]
def Orth (n N:ℕ) (E:Ma) := ∀k < n,∀l < n,∑ a ∈ range (N), E k a*E l a=dl k l
lemma Orth.mt (h:Orth n N E) (x) (k) (hk:k < n) : mv N E (tv n E x) k=x k := by
  rw [← mv_dl (x:=x) hk]; unfold mv tv; dist; rw [sum_comm]; sc l hl; rw [← h k hk l hl]; dist; /-> l : ℕ;  hl : l < n  ⊢ ∑ x_1 ∈ range N, E k x_1 * (E l x_1 * x l) = ∑ i ∈ range N, E k i * E l i * x l -/ sr
def rs (n N:ℕ) (E:Ma) (x:Ve) : Ve := fun a => x a-tv n E (mv N E x) a
def Qm (n:ℕ) (E:Ma) : Ma := fun a b => dl a b-lf n E dl a b
lemma Qm_sy : Sy (Qm n E) := dl_sy.sub (dl_sy.lf _ _)
lemma mv_lf (n N E A x) : mv N (lf n E A) x=tv n E (mv n A (mv N E x)) := by
  ext a; unfold mv lf tv; dist; rw [sum_comm]; sc k hk; rw [sum_comm]; /-> a k : ℕ;  hk : k < n  ⊢ ∑ y ∈ range n, ∑ x_1 ∈ range N, E k a * A k y * E y x_1 * x x_1 = ∑ x_1 ∈ range n, ∑ i ∈ range N, E k a * (A k x_1 * (E x_1 i * x i)) -/ sr
lemma mv_Qm {a} (h:a < N) : mv N (Qm n E) x a=rs n N E x a := by
  refine (dot_sub N _ _ x).trans (congrArg₂ _ (mv_dl h) ?_)
  --> ⊢ dot N (lf n E dl a) x = tv n E (mv N E x) a
  refine (congrFun (mv_lf n N E dl x) a).trans ?_
  --> ⊢ tv n E (mv n dl (mv N E x)) a = tv n E (mv N E x) a
  sc k hk; /-> k : ℕ;  hk : k < n  ⊢ E k a * mv n dl (mv N E x) k = E k a * mv N E x k -/ rw [mv_dl hk]
lemma Orth.mr (h:Orth n N E) (x k) (hk:k < n) : mv N E (rs n N E x) k=0 := by
  have := h.mt (mv N E x) k hk
  --> this : mv N E (tv n E (mv N E x)) k = mv N E x k
  simp only [mv,rs,mul_sub,sum_sub_distrib] at this ⊢; /-> this : ∑ j ∈ range N, E k j * tv n E (mv N E x) j = ∑ j ∈ range N, E k j * x j  ⊢ ∑ x_1 ∈ range N, E k x_1 * x x_1 - ∑ x_1 ∈ range N, E k x_1 * tv n E (mv N E x) x_1 = 0 -/ linarith
lemma Orth.tr (h:Orth n N E) (x y) : dot N (tv n E y) (rs n N E x)=0 := by
  rw [dot_tv]; /-> ⊢ dot n y (mv N E (rs n N E x)) = 0 -/ exact sum_eq_zero fun k hk => by simp [h.mr x k (mem_range.1 hk)]
lemma Orth.rr (h:Orth n N E) (x) : dot N (rs n N E x) (rs n N E x)=dot N x x-dot n (mv N E x) (mv N E x) := by
  refine (dot_sub N _ _ _).trans ?_
  --> ⊢ dot N x (rs n N E x) - dot N (tv n E (mv N E x)) (rs n N E x) = dot N x x - dot n (mv N E x) (mv N E x)
  rw [h.tr,dot_comm]; unfold rs; rw [dot_sub,dot_tv]; /-> ⊢ dot N x x - dot n (mv N E x) (mv N E x) - 0 = dot N x x - dot n (mv N E x) (mv N E x) -/ ring
lemma Orth.tt (h:Orth n N E) (x y) : dot N (tv n E x) (tv n E y)=dot n x y := by
  rw [dot_tv]; /-> ⊢ dot n x (mv N E (tv n E y)) = dot n x y -/ exact dot_congr (fun _ _ => rfl) (h.mt y)
lemma Orth.idem (h:Orth n N E) (x a) : rs n N E (rs n N E x) a=rs n N E x a := by
  rw [rs,tv,sum_eq_zero fun k hk => by simp [h.mr x k (mem_range.1 hk)]]; /-> ⊢ rs n N E x a - 0 = rs n N E x a -/ simp
lemma quad_gram (n N:ℕ) (R:Ma) (w c:Ve) : quad n (fun k l => ∑ a ∈ range (N), R k a*w a*R l a) c=∑ a ∈ range (N), w a*tv n R c a^2 := by
  rw [quad_sum]; sc a ha; unfold quad tv; rw [sq,sum_mul_sum]; dist; /-> a : ℕ;  ha : a < N  ⊢ ∑ x ∈ range n, ∑ x_1 ∈ range n, c x * (R x a * w a * R x_1 a) * c x_1 = ∑ x ∈ range n, ∑ i ∈ range n, w a * (R x a * c x * (R i a * c i)) -/ sr
def DM (n N:ℕ) (E:Ma) (w:Ve) (e:ℝ) : Ma := fun a b => lf N (Qm n E) (dg w) a b+e*dl a b
lemma DM_sy {e} : Sy (DM n N E w e) := ((dg_sy _).lf _ _).add (dl_sy.mul _)
lemma quad_DM (e x) : quad N (DM n N E w e) x=(∑ a ∈ range (N), w a*rs n N E x a^2)+e*dot N x x := by
  unfold DM; rw [quad_add,quad_mul,quad_dl,quad_lf,quad_dg]; congr 1; sc a ha; /-> a : ℕ;  ha : a < N  ⊢ w a * mv N (Qm n E) x a ^ 2 = w a * rs n N E x a ^ 2 -/ rw [mv_Qm ha]
lemma DM_eq (e) {a b} (ha:a < N) (hb:b < N) : DM n N E w e a b=(w a+e)*dl a b-∑ k ∈ range (n), E k a*(w a*E k b+rs n N E (fun x => w x*E k x) b) := by
  have h1 : lf N (Qm n E) (dg w) a b=mv N (Qm n E) (fun x => w x*Qm n E x b) a := by
    rw [lf_dg]; sc x hx; rw [Qm_sy x a]; /-> x : ℕ;  hx : x < N  ⊢ Qm n E a x * w x * Qm n E x b = Qm n E a x * (fun x => w x * Qm n E x b) x -/ ring
  have h2 k : mv N E (fun x => w x*Qm n E x b) k=rs n N E (fun x => w x*E k x) b := by
    rw [← mv_Qm hb]; sc x hx; dsimp only; rw [Qm_sy x b]; /-> x : ℕ;  hx : x < N  ⊢ E k x * (w x * Qm n E b x) = Qm n E b x * (w x * E k x) -/ ring
  rw [DM,h1,mv_Qm ha,rs,tv]; simp only [h2]; rw [Qm,lf_dl]
  --> ⊢ w a * (dl a b - ∑ k ∈ range n, E k a * E k b) - ∑ x ∈ range n, E x a * rs n N E (fun x_1 => w x_1 * E x x_1) b + e * dl a b = …
  simp only [mul_add,sum_add_distrib,mul_left_comm _ (w a),← mul_sum]; /-> ⊢ … = (w a + e) * dl a b - (w a * ∑ i ∈ range n, E i a * E i b + ∑ x ∈ range n, E x a * rs n N E (fun x_1 => w x_1 * E x x_1) b) -/ ring
lemma young {e:ℝ} (h:0 < e) (x y:ℝ) : 0 ≤ e*x^2+2*x*y+y^2/e := by
  have : e*x^2+2*x*y+y^2/e=(e*x+y)^2/e := by field_simp; ring
  rw [this]; positivity
structure Sand (n N:ℕ) (E:Ma) (τ:ℝ) (g:Ve) (G:Ma) (m:ℝ) (w:Ve) (e:ℝ) : Prop where
  m0 : 0 ≤ m
  gs : SP N (dg g)
  g1 : SP N fun a b => dl a b-dg g a b
  Gs : SP N (lf n E G)
  G1 : SP N fun a b => m*dl a b-lf n E G a b
  Ds : SP N (DM n N E w e)
  S : SP N fun a b => τ*(dg g a b-lf n E G a b)+DM n N E w e a b
  sy : Sy G
lemma sand (h:Orth n N E) {τ m e:ℝ} {g:Ve} {G R:Ma} (V:Ma) (hτ:τ=1∨τ= -1) (he:0 ≤ e) (hm:0 ≤ m)
    (hg:∀a < N,0 ≤ g a∧g a ≤ 1∧0 ≤ w a∧0 < w a+τ*g a) (hR:∀k a,R k a=g a*E k a-∑ l ∈ range (n), E l a*V l k)
    (hG:∀k l,G k l=(∑ a ∈ range (N), E k a*g a*E l a)-τ*(∑ a ∈ range (N), R k a*(1/(w a+τ*g a))*R l a)+e*dl k l)
    (p1:psd n G) (p2:psd n fun k l => m*dl k l-G k l) : Sand n N E τ g G m w e := by
  have sy : Sy G := fun k l => by rw [hG,hG,dl_sy k l]; congr 2; sr; congr 1; /-> k l : ℕ  ⊢ ∑ a ∈ range N, R k a * (1 / (w a + τ * g a)) * R l a = ∑ a ∈ range N, R l a * (1 / (w a + τ * g a)) * R k a -/ sr
  have be x := (dot_nn N _).trans_eq (h.rr x)
  --> be : ∀ (x : Ve), 0 ≤ dot N x x - dot n (mv N E x) (mv N E x)
  refine ⟨hm,sp_dg fun a ha => (hg a ha).1,spq (fun x => ?_) (dl_sy.sub (dg_sy _)),SP.lf ⟨p1,sy⟩ _ _,spq (fun x => ?_) ((dl_sy.mul _).sub (sy.lf _ _)),spq (fun x => ?_) DM_sy,spq (fun x => ?_) ((((dg_sy _).sub (sy.lf _ _)).mul _).add DM_sy),sy⟩
  --> x : ℕ → ℝ  ⊢ 0 ≤ quad N (fun a b => dl a b - dg g a b) x
  · rw [quad_sub,quad_dl,quad_dg,sub_nonneg]; sl a ha; /-> a : ℕ;  ha : a < N  ⊢ g a * x a ^ 2 ≤ x a * x a -/ nlinarith [(hg a ha).2.1,sq_nonneg (x a)]
  --> x : ℕ → ℝ  ⊢ 0 ≤ quad N (fun a b => m * dl a b - lf n E G a b) x
  · have := quad_le p2 (mv N E x)
    --> this : quad n G (mv N E x) ≤ quad n (fun i j => m * dl i j) (mv N E x)
    rw [quad_mul,quad_dl] at this
    --> this : quad n G (mv N E x) ≤ m * dot n (mv N E x) (mv N E x)
    rw [quad_sub,quad_mul,quad_dl,quad_lf]; /-> ⊢ 0 ≤ m * dot N x x - quad n G (mv N E x) -/ nlinarith [be x]
  --> x : ℕ → ℝ  ⊢ 0 ≤ quad N (DM n N E w e) x
  · rw [quad_DM]; /-> ⊢ 0 ≤ ∑ a ∈ range N, w a * rs n N E x a ^ 2 + e * dot N x x -/ exact add_nonneg (sum_nonneg fun a ha => mul_nonneg (hg a (mem_range.1 ha)).2.2.1 (sq_nonneg _)) (mul_nonneg he (dot_nn _ _))
  --> x : ℕ → ℝ  ⊢ 0 ≤ quad N (fun a b => τ * (dg g a b - lf n E G a b) + DM n N E w e a b) x
  · rw [quad_add,quad_mul,quad_sub,quad_lf,quad_DM,quad_dg,funext₂ hG,quad_add,quad_sub,quad_mul,quad_mul,quad_dl,quad_gram,quad_gram]
    --> ⊢ 0 ≤ τ * (∑ i ∈ range N, g i * x i ^ 2 - (∑ a ∈ range N, g a * tv n E (mv N E x) a ^ 2 - τ * ∑ a ∈ range N, 1 / (w a + τ * g a) * tv n R (mv N E x) a ^ 2 + e * dot n (mv N E x) (mv N E x))) + (∑ a ∈ range N, w a * rs n N E x a ^ 2 + e * dot N x x)
    have b := be x
    --> b : 0 ≤ dot N x x - dot n (mv N E x) (mv N E x)
    have hr a : rs n N E x a=x a-tv n E (mv N E x) a := rfl
    generalize mv N E x=c at *
    --> c : Ve;  b : 0 ≤ dot N x x - dot n c c;  hr : ∀ (a : ℕ), rs n N E x a = x a - tv n E c a
    --> ⊢ 0 ≤ τ * (∑ i ∈ range N, g i * x i ^ 2 - (∑ a ∈ range N, g a * tv n E c a ^ 2 - τ * ∑ a ∈ range N, 1 / (w a + τ * g a) * tv n R c a ^ 2 + e * dot n c c)) + …
    have h1 a : tv n R c a=g a*tv n E c a-tv n E (mv n V c) a := by
      simp only [tv,mv,hR,sub_mul,sum_sub_distrib]; refine congrArg₂ _ ?_ ?_
      --> ⊢ ∑ x ∈ range n, g a * E x a * c x = g a * ∑ i ∈ range n, E i a * c i
      · dist; sc k hk; /-> k : ℕ;  hk : k < n  ⊢ g a * E k a * c k = g a * (E k a * c k) -/ ring
      --> ⊢ ∑ x ∈ range n, (∑ l ∈ range n, E l a * V l x) * c x = ∑ i ∈ range n, E i a * ∑ j ∈ range n, V i j * c j
      · dist; rw [sum_comm]; sc k hk; sc l hl; /-> k : ℕ;  hk : k < n;  l : ℕ;  hl : l < n  ⊢ E k a * V k l * c l = E k a * (V k l * c l) -/ ring
    have h2 := h.tr x (mv n V c)
    --> h2 : dot N (tv n E (mv n V c)) (rs n N E x) = 0
    have h3 : 0 ≤ τ*((∑ a ∈ range (N), g a*x a^2)-((∑ a ∈ range (N), g a*tv n E c a^2)-τ*∑ a ∈ range (N), 1/(w a+τ*g a)*tv n R c a^2))+(∑ a ∈ range (N), w a*rs n N E x a^2)-2*τ*dot N (tv n E (mv n V c)) (rs n N E x) := by
      unfold dot; dist; refine sum_nonneg fun a ha => ?_
      --> a : ℕ;  ha : a ∈ range N
      --> ⊢ 0 ≤ τ * (g a * x a ^ 2 - (g a * tv n E c a ^ 2 - τ * (1 / (w a + τ * g a) * tv n R c a ^ 2))) + w a * rs n N E x a ^ 2 - 2 * τ * (tv n E (mv n V c) a * rs n N E x a)
      refine (young (hg a (mem_range.1 ha)).2.2.2 (rs n N E x a) (τ*tv n R c a)).trans_eq ?_
      --> ⊢ (w a + τ * g a) * rs n N E x a ^ 2 + 2 * rs n N E x a * (τ * tv n R c a) + (τ * tv n R c a) ^ 2 / (w a + τ * g a) = …
      rw [h1,hr]; /-> ⊢ (w a + τ * g a) * (x a - tv n E c a) ^ 2 + 2 * (x a - tv n E c a) * (τ * (g a * tv n E c a - tv n E (mv n V c) a)) + (τ * (g a * tv n E c a - tv n E (mv n V c) a)) ^ 2 / (w a + τ * g a) = τ * (g a * x a ^ 2 - (g a * tv n E c a ^ 2 - τ * (1 / (w a + τ * g a) * (g a * tv n E c a - tv n E (mv n V c) a) ^ 2))) + w a * (x a - tv n E c a) ^ 2 - 2 * τ * (tv n E (mv n V c) a * (x a - tv n E c a)) -/ ring
    rw [h2] at h3
    --> h3 : 0 ≤ … - 2 * τ * 0
    have := mul_nonneg he b; have := mul_nonneg he (dot_nn n c)
    --> this✝ : 0 ≤ e * (dot N x x - dot n c c);  this : 0 ≤ e * dot n c c
    rcases hτ with rfl|rfl <;> linarith
end
def tot (n:ℕ → ℕ) := n 0*n 1*n 2
def ix (n:ℕ → ℕ) (d I:ℕ) := if d=0 then I/n 2/n 1 else if d=1 then I/n 2%n 1 else I%n 2
def sp (n:ℕ → ℕ) (f:ℕ → Ve) : Ve := fun I => f 0 (ix n 0 I)*f 1 (ix n 1 I)*f 2 (ix n 2 I)
def kr (n N:ℕ → ℕ) (A:ℕ → Ma) : Ma := fun I J => A 0 (ix n 0 I) (ix N 0 J)*A 1 (ix n 1 I) (ix N 1 J)*A 2 (ix n 2 I) (ix N 2 J)
def on (d:ℕ) (A:Ma) : ℕ → Ma := fun k => if k=d then A else dl
lemma l0 : 0 < 3 := by omega
lemma l1 : 1 < 3 := by omega
lemma l2 : 2 < 3 := by omega
section
variable {n N:ℕ → ℕ} {E:ℕ → Ma}
lemma ix_lt {I} (h:I < tot n) {d} (hd:d < 3) : ix n d I < n d := by
  unfold tot at h
  --> h : I < n 0 * n 1 * n 2
  have h1 : 0 < n 1 := Nat.pos_of_ne_zero fun k => by simp [k] at h
  have h2 : 0 < n 2 := Nat.pos_of_ne_zero fun k => by simp [k] at h
  interval_cases d <;> simp [ix,Nat.mod_lt,Nat.div_lt_iff_lt_mul, *]
lemma sum3 (n) (F:ℕ → ℕ → ℕ → ℝ) : ∑ m ∈ range (tot n), F (ix n 0 m) (ix n 1 m) (ix n 2 m)=∑ a ∈ range (n 0), ∑ b ∈ range (n 1), ∑ c ∈ range (n 2), F a b c :=
  (sum_range_div_mod (n 0*n 1) (n 2) fun p c => F (p/n 1) (p%n 1) c).trans (sum_range_div_mod (n 0) (n 1) fun a b => ∑ c ∈ range (n 2), F a b c)
lemma sum_sp (n f) : ∑ m ∈ range (tot n), sp n f m=(∑ a ∈ range (n 0), f 0 a)*(∑ a ∈ range (n 1), f 1 a)*∑ a ∈ range (n 2), f 2 a := by
  refine (sum3 n fun a b c => f 0 a*f 1 b*f 2 c).trans ?_; /-> ⊢ ∑ a ∈ range (n 0), ∑ b ∈ range (n 1), ∑ c ∈ range (n 2), f 0 a * f 1 b * f 2 c = … -/ simp only [← mul_sum,← sum_mul]
lemma dot_sp (n f g) : dot (tot n) (sp n f) (sp n g)=dot (n 0) (f 0) (g 0)*dot (n 1) (f 1) (g 1)*dot (n 2) (f 2) (g 2) := by
  refine .trans ?_ (sum_sp n fun d a => f d a*g d a); unfold dot sp; /-> ⊢ ∑ i ∈ range (tot n), f 0 (ix n 0 i) * f 1 (ix n 1 i) * f 2 (ix n 2 i) * (g 0 (ix n 0 i) * g 1 (ix n 1 i) * g 2 (ix n 2 i)) = ∑ m ∈ range (tot n), (fun d a => f d a * g d a) 0 (ix n 0 m) * (fun d a => f d a * g d a) 1 (ix n 1 m) * (fun d a => f d a * g d a) 2 (ix n 2 m) -/ sr
lemma mv_sp (n N A f) : mv (tot N) (kr n N A) (sp N f)=sp n fun d => mv (N d) (A d) (f d) :=
  funext fun I => dot_sp N (fun d => A d (ix n d I)) f
lemma tv_sp (n N A f) : tv (tot n) (kr n N A) (sp n f)=sp N fun d => tv (n d) (A d) (f d) :=
  funext fun I => dot_sp n (fun d k => A d k (ix N d I)) f
lemma kr_lf (n N) (E A:ℕ → Ma) : kr N N (fun d => lf (n d) (E d) (A d))=lf (tot n) (kr n N E) (kr n n A) := by
  have h n E A a b : lf n E A a b=dot n (E · a) (mv n A (E · b)) := by unfold lf dot mv; dist; /-> ⊢ ∑ k ∈ range n, ∑ l ∈ range n, E k a * A k l * E l b = ∑ x ∈ range n, ∑ i ∈ range n, E x a * (A x i * E i b) -/ sr
  ext I J; rw [kr]; simp only [h]
  --> I J : ℕ
  --> ⊢ dot (n 0) (fun x => E 0 x (ix N 0 I)) (mv (n 0) (A 0) fun x => E 0 x (ix N 0 J)) * dot (n 1) (fun x => E 1 x (ix N 1 I)) (mv (n 1) (A 1) fun x => E 1 x (ix N 1 J)) * dot (n 2) (fun x => E 2 x (ix N 2 I)) (mv (n 2) (A 2) fun x => E 2 x (ix N 2 J)) = dot (tot n) (fun x => kr n N E x I) (mv (tot n) (kr n n A) fun x => kr n N E x J)
  have := dot_sp n (fun d k => E d k (ix N d I)) fun d => mv (n d) (A d) (E d · (ix N d J))
  --> this : dot (tot n) (sp n fun d k => E d k (ix N d I)) (sp n fun d => mv (n d) (A d) fun x => E d x (ix N d J)) = dot (n 0) (fun k => E 0 k (ix N 0 I)) (mv (n 0) (A 0) fun x => E 0 x (ix N 0 J)) * dot (n 1) (fun k => E 1 k (ix N 1 I)) (mv (n 1) (A 1) fun x => E 1 x (ix N 1 J)) * dot (n 2) (fun k => E 2 k (ix N 2 I)) (mv (n 2) (A 2) fun x => E 2 x (ix N 2 J))
  rw [← mv_sp] at this; /-> this : dot (tot n) (sp n fun d k => E d k (ix N d I)) (mv (tot n) (kr n n A) (sp n fun d x => E d x (ix N d J))) = … -/ exact this.symm
lemma dl3 (n I J) : dl (ix n 0 I) (ix n 0 J)*dl (ix n 1 I) (ix n 1 J)*dl (ix n 2 I) (ix n 2 J)=dl I J := by
  by_cases h:I=J; /-> h : I = J -/ simp [dl,h]
  --> h : ¬I = J
  unfold dl; split_ifs with a b c <;> simp
  --> a : ix n 0 I = ix n 0 J;  b : ix n 1 I = ix n 1 J;  c : ix n 2 I = ix n 2 J  ⊢ False
  exact h (Nat.ext_div_mod (Nat.ext_div_mod a b) c)
lemma kr_dl : kr n n (fun _ => dl)=dl := funext₂ (dl3 n)
lemma dg_eq (w i j) : dg w i j=w i*dl i j := by simp [dg,dl]
lemma kr_dg (g:ℕ → Ve) : kr n n (fun d => dg (g d))=dg (sp n g) := by
  ext I J; simp only [kr,dg_eq,sp]; rw [← dl3 n I J]; /-> I J : ℕ  ⊢ g 0 (ix n 0 I) * dl (ix n 0 I) (ix n 0 J) * (g 1 (ix n 1 I) * dl (ix n 1 I) (ix n 1 J)) * (g 2 (ix n 2 I) * dl (ix n 2 I) (ix n 2 J)) = g 0 (ix n 0 I) * g 1 (ix n 1 I) * g 2 (ix n 2 I) * (dl (ix n 0 I) (ix n 0 J) * dl (ix n 1 I) (ix n 1 J) * dl (ix n 2 I) (ix n 2 J)) -/ ring
lemma kr_congr {A B:ℕ → Ma} (h:∀d < 3,∀a < n d,∀b < n d,A d a b=B d a b) (x) : quad (tot n) (kr n n A) x=quad (tot n) (kr n n B) x :=
  quad_congr (fun I hI J hJ => by
    --> ⊢ kr n n A I J = kr n n B I J
    have k d hd := h d hd _ (ix_lt hI hd) _ (ix_lt hJ hd)
    --> k : ∀ d < 3, A d (ix n d I) (ix n d J) = B d (ix n d I) (ix n d J)
    simp only [kr,k 0 l0,k 1 l1,k 2 l2]) x
lemma sp_congr {f g:ℕ → Ve} (h:∀d < 3,∀a < n d,f d a=g d a) (I) (hI:I < tot n) : sp n f I=sp n g I := by
  have k d hd := h d hd _ (ix_lt hI hd)
  --> k : ∀ d < 3, f d (ix n d I) = g d (ix n d I)
  simp only [sp,k 0 l0,k 1 l1,k 2 l2]
lemma kr_sy {A:ℕ → Ma} (h:∀d < 3,Sy (A d)) : Sy (kr n n A) := fun I J => by unfold kr; /-> ⊢ A 0 (ix n 0 I) (ix n 0 J) * A 1 (ix n 1 I) (ix n 1 J) * A 2 (ix n 2 I) (ix n 2 J) = A 0 (ix n 0 J) (ix n 0 I) * A 1 (ix n 1 J) (ix n 1 I) * A 2 (ix n 2 J) (ix n 2 I) -/ rw [h 0 l0,h 1 l1,h 2 l2]
lemma on_sy {A} (h:Sy A) (d k) : Sy (on d A k) := by unfold on; split_ifs; /-> h✝ : k = d  ⊢ Sy A -/ exacts [h,dl_sy]
lemma p3 {A B C} (a:SP (n 0) A) (b:SP (n 1) B) (c:SP (n 2) C) : psd (tot n) fun I J => A (ix n 0 I) (ix n 0 J)*B (ix n 1 I) (ix n 1 J)*C (ix n 2 I) (ix n 2 J) := by
  have h {d A} (hd:d < 3) (a:SP (n d) A) : psd (tot n) fun I J => A (ix n d I) (ix n d J) := fun x => psd_reindex a.p _ _ (fun I hI => ix_lt (mem_range.1 hI) hd) x
  exact psd_entrywise (psd_entrywise (h l0 a) (h l1 b) fun _ _ _ _ => b.s _ _) (h l2 c) fun _ _ _ _ => c.s _ _
def fm (n N:ℕ → ℕ) (E:ℕ → Ma) (d:ℕ) (w U:Ve) : ℝ := ∑ m ∈ range (tot N), w (ix N d m)*mv (tot N) (kr N N (on d (Qm (n d) (E d)))) U m^2
lemma on_add {d} (hd:d < 3) (A B:Ma) (c:ℝ) (U) : quad (tot N) (kr N N (on d fun a b => A a b+c*B a b)) U=quad (tot N) (kr N N (on d A)) U+c*quad (tot N) (kr N N (on d B)) U := by
  rw [← quad_mul,← quad_add]; congr 1; ext I J; /-> I J : ℕ  ⊢ kr N N (on d fun a b => A a b + c * B a b) I J = kr N N (on d A) I J + c * kr N N (on d B) I J -/ interval_cases d <;> simp [kr,on] <;> ring
lemma on_sub {d} (hd:d < 3) (A B:Ma) (U) : quad (tot N) (kr N N (on d fun a b => A a b-B a b)) U=quad (tot N) (kr N N (on d A)) U-quad (tot N) (kr N N (on d B)) U := by
  simpa [sub_eq_add_neg] using on_add (N:=N) hd A B (-1) U
lemma on_dl (d) : on d dl=fun _ => dl := by ext; /-> ⊢ on d dl x✝² x✝¹ x✝ = dl x✝¹ x✝ -/ simp [on]
lemma on_DM {d} (hd:d < 3) (w e U) : quad (tot N) (kr N N (on d (DM (n d) (N d) (E d) w e))) U=fm n N E d w U+e*dot (tot N) U U := by
  unfold DM; rw [on_add hd,on_dl,kr_dl,quad_dl]; congr 1
  --> ⊢ quad (tot N) (kr N N (on d (lf (N d) (Qm (n d) (E d)) (dg w)))) U = fm n N E d w U
  rw [kr_congr (B:=fun k => lf (N k) (on d (Qm (n d) (E d)) k) (dg (fun a => if k=d then w a else 1))),kr_lf,quad_lf,kr_dg,quad_dg]
  --> ⊢ ∑ i ∈ range (tot N), sp N (fun k a => if k = d then w a else 1) i * mv (tot N) (kr N N (on d (Qm (n d) (E d)))) U i ^ 2 = fm n N E d w U
  · sc m hm; congr 1; /-> m : ℕ;  hm : m < tot N  ⊢ sp N (fun k a => if k = d then w a else 1) m = w (ix N d m) -/ interval_cases d <;> simp [sp]
  --> ⊢ ∀ d_1 < 3, ∀ a < N d_1, ∀ b < N d_1, on d (lf (N d) (Qm (n d) (E d)) (dg w)) d_1 a b = lf (N d_1) (on d (Qm (n d) (E d)) d_1) (dg fun a => if d_1 = d then w a else 1) a b
  · intro k hk a ha b hb; by_cases h:k=d; simp [on,h]; /-> k : ℕ;  hk : k < 3;  a : ℕ;  ha : a < N k;  b : ℕ;  hb : b < N k;  h : ¬k = d  ⊢ on d (lf (N d) (Qm (n d) (E d)) (dg w)) k a b = lf (N k) (on d (Qm (n d) (E d)) k) (dg fun a => if k = d then w a else 1) a b -/ simp [on,h,lf_dg,dl,hb,eq_comm]
def cw (m:Ve) (d:ℕ) : ℝ := if d=0 then 1 else if d=1 then m 0 else m 0*m 1
lemma sand3 {τ:ℝ} {g w:ℕ → Ve} {G:ℕ → Ma} {m e:Ve} (h:∀d < 3,Sand (n d) (N d) (E d) τ (g d) (G d) (m d) (w d) (e d)) (U) :
    0 ≤ τ*(quad (tot N) (kr N N fun d => dg (g d)) U-quad (tot n) (kr n n G) (mv (tot N) (kr n N E) U))+∑ d ∈ range (3), cw m d*(fm n N E d (w d) U+e d*dot (tot N) U U) := by
  have a := h 0 l0; have b := h 1 l1; have c := h 2 l2
  --> a : Sand (n 0) (N 0) (E 0) τ (g 0) (G 0) (m 0) (w 0) (e 0)
  --> b : Sand (n 1) (N 1) (E 1) τ (g 1) (G 1) (m 1) (w 1) (e 1)
  --> c : Sand (n 2) (N 2) (E 2) τ (g 2) (G 2) (m 2) (w 2) (e 2)
  rw [s3,← on_DM l0,← on_DM l1,← on_DM l2,← quad_lf,← kr_lf]
  --> ⊢ 0 ≤ τ * (… - quad (tot N) (kr N N fun d => lf (n d) (E d) (G d)) U) + (cw m 0 * quad (tot N) (kr N N (on 0 (DM (n 0) (N 0) (E 0) (w 0) (e 0)))) U + cw m 1 * quad (tot N) (kr N N (on 1 (DM (n 1) (N 1) (E 1) (w 1) (e 1)))) U + cw m 2 * quad (tot N) (kr N N (on 2 (DM (n 2) (N 2) (E 2) (w 2) (e 2)))) U)
  simp only [← quad_mul,← quad_sub,← quad_add]
  --> ⊢ 0 ≤ quad (tot N) (fun i j => τ * (kr N N (fun d => dg (g d)) i j - kr N N (fun d => lf (n d) (E d) (G d)) i j) + (cw m 0 * kr N N … i j + cw m 1 * kr N N … i j + cw m 2 * kr N N … i j)) U
  refine quad_nonneg (psd_congr (psd_add (p3 a.S b.gs c.gs) <| psd_add (p3 a.Ds b.g1 c.gs) <| psd_add (p3 a.Ds sp_dl c.g1) <| psd_add (p3 a.Gs b.S c.gs) <| psd_add (p3 a.Gs b.Ds c.g1) <| psd_add (p3 a.G1 b.Ds sp_dl) <| psd_add (p3 a.Gs b.Gs c.S) <| psd_add (p3 a.Gs b.G1 c.Ds) <| psd_mul b.m0 (p3 a.G1 sp_dl c.Ds)) fun I _ J _ => ?_) U
  --> I : ℕ;  x✝¹ : I < tot N;  J : ℕ;  x✝ : J < tot N  ⊢ (long)
  simp [kr,on,cw]; ring
variable (O:∀d < 3,Orth (n d) (N d) (E d))
include O
lemma orth3 : Orth (tot n) (tot N) (kr n N E) := fun I hI J hJ => by
  --> ⊢ ∑ a ∈ range (tot N), kr n N E I a * kr n N E J a = dl I J
  have k d hd := O d hd _ (ix_lt hI hd) _ (ix_lt hJ hd)
  --> k : ∀ d < 3, ∑ a ∈ range (N d), E d (ix n d I) a * E d (ix n d J) a = dl (ix n d I) (ix n d J)
  rw [← dl3 n,← k 0 l0,← k 1 l1,← k 2 l2]; /-> ⊢ … = ((∑ a ∈ range (N 0), E 0 (ix n 0 I) a * E 0 (ix n 0 J) a) * ∑ a ∈ range (N 1), E 1 (ix n 1 I) a * E 1 (ix n 1 J) a) * ∑ a ∈ range (N 2), E 2 (ix n 2 I) a * E 2 (ix n 2 J) a -/ exact dot_sp N (fun d => E d (ix n d I)) fun d => E d (ix n d J)
lemma spQ {d} (hd:d < 3) : SP (N d) (Qm (n d) (E d)) := spq (fun x => by
  --> ⊢ 0 ≤ quad (N d) (Qm (n d) (E d)) x
  unfold Qm; rw [quad_sub,quad_lf,quad_dl,quad_dl,← (O d hd).rr]; exact dot_nn _ _) Qm_sy
lemma rho3 (U) : dot (tot N) U U-dot (tot n) (mv (tot N) (kr n N E) U) (mv (tot N) (kr n N E) U) ≤ ∑ d ∈ range (3), fm n N E d (fun _ => 1) U := by
  have := sand3 (n:=n) (N:=N) (E:=E) (τ:= -1) (g:=fun _ _ => 1) (w:=fun _ _ => 1) (G:=fun _ => dl) (m:=fun _ => 1) (e:=fun _ => 0) (fun d hd => ?_) U
  --> this : 0 ≤ -1 * (quad (tot N) (kr N N fun d => dg fun x => 1) U - quad (tot n) (kr n n fun x => dl) (mv (tot N) (kr n N E) U)) + ∑ d ∈ range 3, cw (fun x => 1) d * (fm n N E d (fun x => 1) U + 0 * dot (tot N) U U)
  · rw [show dg (fun _ => 1)=dl from rfl,kr_dl,kr_dl,quad_dl,quad_dl] at this
    --> this : 0 ≤ -1 * (dot (tot N) U U - dot (tot n) (mv (tot N) (kr n N E) U) (mv (tot N) (kr n N E) U)) + …
    simpa [cw,add_comm] using (by linarith [this] : _ ≤ ∑ d ∈ range (3), cw (fun _ => 1) d*(fm n N E d (fun _ => 1) U+0*dot (tot N) U U)) |> (show dot (tot N) U U-dot (tot n) (mv (tot N) (kr n N E) U) (mv (tot N) (kr n N E) U) ≤ _ from ·)
  --> d : ℕ;  hd : d < 3  ⊢ Sand (n d) (N d) (E d) (-1) (fun x => 1) dl 1 (fun x => 1) 0
  have q x : quad (N d) (DM (n d) (N d) (E d) (fun _ => 1) 0) x=dot (N d) (rs (n d) (N d) (E d) x) (rs (n d) (N d) (E d) x) := by simp [quad_DM,dot,sq]
  --> q : ∀ (x : ℕ → ℝ), quad (N d) (DM (n d) (N d) (E d) (fun x => 1) 0) x = dot (N d) (rs (n d) (N d) (E d) x) (rs (n d) (N d) (E d) x)
  refine ⟨zero_le_one,sp_dl,⟨by simp [psd,dg,dl],dl_sy.sub dl_sy⟩,sp_dl.lf _ _,by simp only [one_mul]; exact spQ O hd,spq (fun x => q x ▸ dot_nn _ _) DM_sy,spq (fun x => ?_) (((dl_sy.sub (dl_sy.lf _ _)).mul _).add DM_sy),dl_sy⟩
  --> x : ℕ → ℝ
  --> ⊢ 0 ≤ quad (N d) (fun a b => -1 * (dg (fun x => 1) a b - lf (n d) (E d) dl a b) + DM (n d) (N d) (E d) (fun x => 1) 0 a b) x
  rw [quad_add,quad_mul,quad_sub,q,show dg (fun _ => 1)=dl from rfl,quad_lf,quad_dl,quad_dl,(O d hd).rr]; /-> ⊢ 0 ≤ -1 * (dot (N d) x x - dot (n d) (mv (N d) (E d) x) (mv (N d) (E d) x)) + (dot (N d) x x - dot (n d) (mv (N d) (E d) x) (mv (N d) (E d) x)) -/ linarith
lemma kin3 {d} (hd:d < 3) {K A:Ma} (a:SP (n d) A) (k:SP (N d) fun a b => K a b-lf (n d) (E d) A a b) (U) :
    quad (tot n) (kr n n (on d A)) (mv (tot N) (kr n N E) U) ≤ quad (tot N) (kr N N (on d K)) U := by
  rw [← quad_lf,← kr_lf]; refine quad_le ?_ U
  --> ⊢ psd (tot N) fun i j => kr N N (on d K) i j - kr N N (fun d_1 => lf (n d_1) (E d_1) (on d A d_1)) i j
  have a := a.lf (N d) (E d); have P d := (sp_dl (n:=n d)).lf (N d) (E d)
  --> a : SP (N d) (lf (n d) (E d) A);  P : ∀ (d : ℕ), SP (N d) (lf (n d) (E d) dl)
  interval_cases d
  --> hd : 0 < 3;  a✝ : SP (n 0) A;  k : SP (N 0) fun a b => K a b - lf (n 0) (E 0) A a b
  --> a : SP (N 0) (lf (n 0) (E 0) A)
  --> ⊢ psd (tot N) fun i j => kr N N (on 0 K) i j - kr N N (fun d => lf (n d) (E d) (on 0 A d)) i j
  · refine psd_congr (psd_add (p3 k sp_dl sp_dl) <| psd_add (p3 a (spQ O l1) sp_dl) (p3 a (P 1) (spQ O l2))) fun I _ J _ => ?_
    --> I : ℕ;  x✝¹ : I < tot N;  J : ℕ;  x✝ : J < tot N
    --> ⊢ (K (ix N 0 I) (ix N 0 J) - lf (n 0) (E 0) A (ix N 0 I) (ix N 0 J)) * dl (ix N 1 I) (ix N 1 J) * dl (ix N 2 I) (ix N 2 J) + (lf (n 0) (E 0) A (ix N 0 I) (ix N 0 J) * Qm (n 1) (E 1) (ix N 1 I) (ix N 1 J) * dl (ix N 2 I) (ix N 2 J) + lf (n 0) (E 0) A (ix N 0 I) (ix N 0 J) * lf (n 1) (E 1) dl (ix N 1 I) (ix N 1 J) * Qm (n 2) (E 2) (ix N 2 I) (ix N 2 J)) = kr N N (on 0 K) I J - kr N N … I J
    simp [kr,on,Qm]; ring
  --> hd : 1 < 3;  a✝ : SP (n 1) A;  k : SP (N 1) fun a b => K a b - lf (n 1) (E 1) A a b
  --> a : SP (N 1) (lf (n 1) (E 1) A)
  --> ⊢ psd (tot N) fun i j => kr N N (on 1 K) i j - kr N N (fun d => lf (n d) (E d) (on 1 A d)) i j
  · refine psd_congr (psd_add (p3 sp_dl k sp_dl) <| psd_add (p3 (spQ O l0) a sp_dl) (p3 (P 0) a (spQ O l2))) fun I _ J _ => ?_
    --> I : ℕ;  x✝¹ : I < tot N;  J : ℕ;  x✝ : J < tot N
    --> ⊢ dl (ix N 0 I) (ix N 0 J) * (K (ix N 1 I) (ix N 1 J) - lf (n 1) (E 1) A (ix N 1 I) (ix N 1 J)) * dl (ix N 2 I) (ix N 2 J) + (Qm (n 0) (E 0) (ix N 0 I) (ix N 0 J) * lf (n 1) (E 1) A (ix N 1 I) (ix N 1 J) * dl (ix N 2 I) (ix N 2 J) + lf (n 0) (E 0) dl (ix N 0 I) (ix N 0 J) * lf (n 1) (E 1) A (ix N 1 I) (ix N 1 J) * Qm (n 2) (E 2) (ix N 2 I) (ix N 2 J)) = kr N N (on 1 K) I J - kr N N … I J
    simp [kr,on,Qm]; ring
  --> hd : 2 < 3;  a✝ : SP (n 2) A;  k : SP (N 2) fun a b => K a b - lf (n 2) (E 2) A a b
  --> a : SP (N 2) (lf (n 2) (E 2) A)
  --> ⊢ psd (tot N) fun i j => kr N N (on 2 K) i j - kr N N (fun d => lf (n d) (E d) (on 2 A d)) i j
  · refine psd_congr (psd_add (p3 sp_dl sp_dl k) <| psd_add (p3 (spQ O l0) sp_dl a) (p3 (P 0) (spQ O l1) a)) fun I _ J _ => ?_
    --> I : ℕ;  x✝¹ : I < tot N;  J : ℕ;  x✝ : J < tot N
    --> ⊢ dl (ix N 0 I) (ix N 0 J) * dl (ix N 1 I) (ix N 1 J) * (K (ix N 2 I) (ix N 2 J) - lf (n 2) (E 2) A (ix N 2 I) (ix N 2 J)) + (Qm (n 0) (E 0) (ix N 0 I) (ix N 0 J) * dl (ix N 1 I) (ix N 1 J) * lf (n 2) (E 2) A (ix N 2 I) (ix N 2 J) + lf (n 0) (E 0) dl (ix N 0 I) (ix N 0 J) * Qm (n 1) (E 1) (ix N 1 I) (ix N 1 J) * lf (n 2) (E 2) A (ix N 2 I) (ix N 2 J)) = kr N N (on 2 K) I J - kr N N … I J
    simp [kr,on,Qm]; ring
def LG (n N:ℕ → ℕ) (E:ℕ → Ma) (w f g:ℕ → Ve) : ℝ :=
  let W d := ∑ a ∈ range (N d), rs (n d) (N d) (E d) (f d) a/w d a*rs (n d) (N d) (E d) (g d) a
  let F d := dot (N d) (f d) (g d)
  let C d := dot (n d) (mv (N d) (E d) (f d)) (mv (N d) (E d) (g d))
  (W 0*F 1+C 0*W 1)*F 2+C 0*C 1*W 2
lemma leak3 {w:ℕ → Ve} (hw:∀d < 3,∀a < N d,0 < w d a) {ι} (s:Finset ι) (f:ι → ℕ → Ve) (b:ι → ℝ) (U) :
    0 ≤ (∑ d ∈ range (3), fm n N E d (w d) U)+2*(∑ p∈s,b p*(dot (tot N) (sp N (f p)) U-dot (tot n) (sp n fun d => mv (N d) (E d) (f p d)) (mv (tot N) (kr n N E) U)))+∑ p∈s,∑ q∈s,b p*b q*LG n N E w (f p) (f q) := by
  let z (d:ℕ) p (k:ℕ) : Ve := if k < d then tv (n k) (E k) (mv (N k) (E k) (f p k)) else if k=d then rs (n k) (N k) (E k) (f p k) else f p k
  let z' (d:ℕ) p (k:ℕ) : Ve := if k=d then fun a => z d p k a/w k a else z d p k
  have h d (hd:d < 3) : 0 ≤ fm n N E d (w d) U+2*(∑ p∈s,b p*dot (tot N) (sp N (z d p)) U)+∑ p∈s,∑ q∈s,b p*b q*dot (tot N) (sp N (z' d p)) (sp N (z d q)) := by
    have h1 p : dot (tot N) (sp N (z d p)) U=dot (tot N) (sp N (z d p)) (mv (tot N) (kr N N (on d (Qm (n d) (E d)))) U) := by
      rw [(kr_sy fun k _ => on_sy Qm_sy d k).dot,mv_sp]
      --> ⊢ dot (tot N) (sp N (z d p)) U = dot (tot N) (sp N fun d_1 => mv (N d_1) (on d (Qm (n d) (E d)) d_1) (z d p d_1)) U
      refine dot_congr (sp_congr fun k hk a ha => ?_) fun _ _ => rfl
      --> k : ℕ;  hk : k < 3;  a : ℕ;  ha : a < N k
      --> ⊢ z d p k a = mv (N k) (on d (Qm (n d) (E d)) k) (z d p k) a
      by_cases e:k=d
      --> e : k = d
      · subst e; /-> hd : k < 3  ⊢ z k p k a = mv (N k) (on k (Qm (n k) (E k)) k) (z k p k) a -/ simp [on,mv_Qm ha,z,(O k hk).idem]
      --> e : ¬k = d
      · simp [on,e,mv_dl ha]
    have h2 p m : sp N (z' d p) m=sp N (z d p) m/w d (ix N d m) := by
      interval_cases d <;> simp [sp,z'] <;> ring
    simp only [h1]; simp only [dot,fm,h2,mul_sum,sum_comm (s:=s) (t:=range (tot N))]
    --> ⊢ 0 ≤ ∑ m ∈ range (tot N), w d (ix N d m) * mv (tot N) (kr N N (on d (Qm (n d) (E d)))) U m ^ 2 + ∑ x ∈ range (tot N), ∑ i ∈ s, 2 * (b i * (sp N (z d i) x * mv (tot N) (kr N N (on d (Qm (n d) (E d)))) U x)) + ∑ y ∈ range (tot N), ∑ x ∈ s, ∑ x_1 ∈ s, b x * b x_1 * (sp N (z d x) y / w d (ix N d y) * sp N (z d x_1) y)
    rw [← sum_add_distrib,← sum_add_distrib]; refine sum_nonneg fun m hm => ?_
    --> m : ℕ;  hm : m ∈ range (tot N)
    --> ⊢ 0 ≤ … + ∑ i ∈ s, 2 * (b i * (sp N (z d i) m * mv (tot N) (kr N N (on d (Qm (n d) (E d)))) U m)) + ∑ x ∈ s, ∑ x_1 ∈ s, b x * b x_1 * (sp N (z d x) m / w d (ix N d m) * sp N (z d x_1) m)
    refine (young (hw d hd _ (ix_lt (mem_range.1 hm) hd)) (mv (tot N) (kr N N (on d (Qm (n d) (E d)))) U m) (∑ p∈s,b p*sp N (z d p) m)).trans_eq ?_
    --> ⊢ … + 2 * … * ∑ p ∈ s, b p * sp N (z d p) m + (∑ p ∈ s, b p * sp N (z d p) m) ^ 2 / w d (ix N d m) = w d (ix N d m) * mv (tot N) (kr N N (on d (Qm (n d) (E d)))) U m ^ 2 + ∑ i ∈ s, 2 * (b i * (sp N (z d i) m * mv (tot N) (kr N N (on d (Qm (n d) (E d)))) U m)) + …
    refine congrArg₂ _ (congrArg _ ?_) ?_
    --> ⊢ 2 * mv (tot N) (kr N N (on d (Qm (n d) (E d)))) U m * ∑ p ∈ s, b p * sp N (z d p) m = ∑ i ∈ s, 2 * (b i * (sp N (z d i) m * mv (tot N) (kr N N (on d (Qm (n d) (E d)))) U m))
    · rw [mul_sum]; /-> ⊢ ∑ i ∈ s, … * (b i * sp N (z d i) m) = … -/ exact sum_congr rfl fun _ _ => by ring
    --> ⊢ (∑ p ∈ s, b p * sp N (z d p) m) ^ 2 / w d (ix N d m) = ∑ x ∈ s, ∑ x_1 ∈ s, b x * b x_1 * (sp N (z d x) m / w d (ix N d m) * sp N (z d x_1) m)
    · rw [sq,sum_mul_sum]; dist; /-> ⊢ ∑ x ∈ s, ∑ i ∈ s, b x * sp N (z d x) m * (b i * sp N (z d i) m) / w d (ix N d m) = … -/ exact sum_congr rfl fun _ _ => sum_congr rfl fun _ _ => by ring
  have e1 p : dot (tot N) (sp N (f p)) U-dot (tot n) (sp n fun d => mv (N d) (E d) (f p d)) (mv (tot N) (kr n N E) U)=∑ d ∈ range (3), dot (tot N) (sp N (z d p)) U := by
    rw [← dot_tv,tv_sp,← dot_sub,← dot_sum]; congr 1; ext m; simp [s3,sp,z,rs]; /-> m : ℕ  ⊢ (long) -/ ring
  have e2 p q : LG n N E w (f p) (f q)=∑ d ∈ range (3), dot (tot N) (sp N (z' d p)) (sp N (z d q)) := by
    simp [s3,dot_sp,z',z,(O 0 l0).tt,(O 1 l1).tt,LG]; simp only [dot]; ring
  simp only [e1,e2,s3,mul_add,sum_add_distrib]; linarith [h 0 l0,h 1 l1,h 2 l2]
lemma enrich {w:ℕ → Ve} (hw:∀d < 3,∀a < N d,0 < w d a) (J M R:ℕ) (cj:Ve) (Op G:ℕ → ℕ → Ma) (x:ℕ → ℕ → Ve) (C y S:Ma)
    (sO:∀j < J,∀d < 3,Sy (Op j d)) (sG:∀j < J,∀d < 3,Sy (G j d))
    (pos:∀U,0 ≤ ∑ j ∈ range (J), cj j*(quad (tot N) (kr N N (Op j)) U-quad (tot n) (kr n n (G j)) (mv (tot N) (kr n N E) U)))
    (f:ℕ → ℕ → ℕ → Ve) (hf:∀j < J,∀m,∀d < 3,∀a < N d,f j m d a=mv (N d) (Op j d) (x m d) a)
    (hy:∀m I,y m I=∑ j ∈ range (J), cj j*(sp n (fun d => mv (N d) (E d) (f j m d)) I-sp n (fun d => mv (n d) (G j d) (mv (N d) (E d) (x m d))) I))
    (hS:∀m k,S m k=(∑ j ∈ range (J), cj j*(dot (tot N) (sp N (f j m)) (sp N (x k))-dot (tot n) (sp n fun d => mv (n d) (G j d) (mv (N d) (E d) (x m d))) (sp n fun d => mv (N d) (E d) (x k d))))+∑ j ∈ range (J), ∑ i ∈ range (J), cj j*cj i*LG n N E w (f j m) (f i k))
    (hp:psd R fun r s => dl r s-lf M C S r s) (U) :
    ∑ r ∈ range (R), dot (tot n) (fun I => ∑ m ∈ range (M), C m r*y m I) (mv (tot N) (kr n N E) U)^2 ≤ (∑ d ∈ range (3), fm n N E d (w d) U)+∑ j ∈ range (J), cj j*(quad (tot N) (kr N N (Op j)) U-quad (tot n) (kr n n (G j)) (mv (tot N) (kr n N E) U)) := by
  set c := mv (tot N) (kr n N E) U with hc
  --> ⊢ ∑ r ∈ range R, dot (tot n) … c ^ 2 ≤ ∑ d ∈ range 3, fm n N E d (w d) U + ∑ j ∈ range J, cj j * (quad (tot N) (kr N N (Op j)) U - quad (tot n) (kr n n (G j)) c)
  set t : Ve := fun r => dot (tot n) (fun I => ∑ m ∈ range (M), C m r*y m I) c with ht
  have h1 := quad_le hp t
  --> h1 : quad R (lf M C S) t ≤ quad R dl t
  rw [quad_lf,quad_dl] at h1
  --> h1 : quad M S (mv R C t) ≤ dot R t t
  have h2 : dot R t t=∑ m ∈ range (M), mv R C t m*dot (tot n) (y m) c := by
    have := dot_tv M R C (fun m => dot (tot n) (y m) c) t
    --> this : dot R (tv M C fun m => dot (tot n) (y m) c) t = dot M (fun m => dot (tot n) (y m) c) (mv R C t)
    rw [dot_comm M] at this; refine .trans ?_ this; congr 1; ext r; /-> this : dot R (tv M C fun m => dot (tot n) (y m) c) t = dot M (mv R C t) fun m => dot (tot n) (y m) c;  r : ℕ  ⊢ t r = tv M C (fun m => dot (tot n) (y m) c) r -/ simp only [ht,dot_sum,dot_mul,tv]
  generalize mv R C t=a at *
  --> a : Ve;  h1 : quad M S a ≤ dot R t t;  h2 : dot R t t = ∑ m ∈ range M, a m * dot (tot n) (y m) c
  have ex (K:ℕ) (A:Ma) (s:Sy A) (U:Ve) (X:Ma) : quad K A (fun i => U i-∑ m ∈ range (M), a m*X m i)=quad K A U-2*(∑ m ∈ range (M), a m*dot K (mv K A (X m)) U)+∑ m ∈ range (M), ∑ k ∈ range (M), a m*a k*dot K (mv K A (X m)) (X k) := by
    rw [quad_dot,quad_dot]; simp only [dot_sub,dot_sum,dot_mul]
    --> ⊢ dot K U (mv K A …) - ∑ x ∈ range M, a x * dot K (X x) (mv K A fun i => U i - ∑ m ∈ range M, a m * X m i) = dot K U (mv K A U) - … + …
    have k y : dot K y (mv K A fun i => U i-∑ m ∈ range (M), a m*X m i)=dot K (mv K A y) U-∑ m ∈ range (M), a m*dot K (mv K A y) (X m) := by
      rw [s.dot,dot_comm]; simp only [dot_sub,dot_sum,dot_mul]; /-> ⊢ dot K U (mv K A y) - ∑ x ∈ range M, a x * dot K (X x) (mv K A y) = … -/ simp only [dot_comm K _ (mv K A y)]
    simp only [k,s.dot U U,fun m => (s.dot (n:=K) U (X m)).symm.trans (dot_comm _ _ _),mul_sub,sum_sub_distrib,mul_assoc,← mul_sum]; /-> ⊢ dot K (mv K A U) U - ∑ x ∈ range M, a x * dot K (mv K A (X x)) U - (∑ x ∈ range M, a x * dot K (mv K A (X x)) U - ∑ x ∈ range M, a x * ∑ m ∈ range M, a m * dot K (mv K A (X x)) (X m)) = dot K (mv K A U) U - 2 * ∑ x ∈ range M, a x * dot K (mv K A (X x)) U + ∑ x ∈ range M, a x * ∑ i ∈ range M, a i * dot K (mv K A (X x)) (X i) -/ ring
  have h3 := pos fun i => U i-∑ m ∈ range (M), a m*sp N (x m) i
  --> h3 : 0 ≤ ∑ j ∈ range J, cj j * ((quad (tot N) (kr N N (Op j)) fun i => U i - ∑ m ∈ range M, a m * sp N (x m) i) - quad (tot n) (kr n n (G j)) (mv (tot N) (kr n N E) fun i => U i - ∑ m ∈ range M, a m * sp N (x m) i))
  have e : mv (tot N) (kr n N E) (fun i => U i-∑ m ∈ range (M), a m*sp N (x m) i)=fun I => c I-∑ m ∈ range (M), a m*sp n (fun d => mv (N d) (E d) (x m d)) I := by
    ext I; simp only [← mv_sp]; refine (dot_comm _ _ _).trans ?_
    --> I : ℕ
    --> ⊢ dot (tot N) (fun i => …) (kr n N E I) = c I - ∑ x_1 ∈ range M, a x_1 * mv (tot N) (kr n N E) (sp N (x x_1)) I
    simp only [dot_sub,dot_sum,dot_mul]; simp only [dot_comm _ _ (kr n N E I)]; /-> ⊢ dot (tot N) (kr n N E I) U - ∑ x_1 ∈ range M, a x_1 * dot (tot N) (kr n N E I) (sp N (x x_1)) = … -/ rfl
  rw [e] at h3
  --> h3 : 0 ≤ ∑ j ∈ range J, cj j * (… - quad (tot n) (kr n n (G j)) fun I => c I - ∑ m ∈ range M, a m * sp n (fun d => mv (N d) (E d) (x m d)) I)
  have h4 := leak3 O hw (range J×ˢrange M) (fun p => f p.1 p.2) (fun p => cj p.1*a p.2) U
  --> h4 : 0 ≤ ∑ d ∈ range 3, fm n N E d (w d) U + 2 * ∑ p ∈ range J ×ˢ range M, cj p.1 * a p.2 * (dot (tot N) (sp N (f p.1 p.2)) U - dot (tot n) (sp n fun d => mv (N d) (E d) (f p.1 p.2 d)) (mv (tot N) (kr n N E) U)) + ∑ p ∈ range J ×ˢ range M, ∑ q ∈ range J ×ˢ range M, cj p.1 * a p.2 * (cj q.1 * a q.2) * LG n N E w (f p.1 p.2) (f q.1 q.2)
  simp only [sum_product,← hc] at h4
  --> h4 : 0 ≤ ∑ d ∈ range 3, fm n N E d (w d) U + 2 * ∑ x ∈ range J, ∑ x_1 ∈ range M, cj x * a x_1 * (dot (tot N) (sp N (f x x_1)) U - dot (tot n) (sp n fun d => mv (N d) (E d) (f x x_1 d)) c) + ∑ x ∈ range J, ∑ x_1 ∈ range M, ∑ x_2 ∈ range J, ∑ x_3 ∈ range M, cj x * a x_1 * (cj x_2 * a x_3) * LG n N E w (f x x_1) (f x_2 x_3)
  have h5 : (∑ r ∈ range (R), t r^2)=dot R t t := by simp [dot,sq]
  change (∑ r ∈ range (R), t r^2) ≤ _
  --> ⊢ ∑ r ∈ range R, t r ^ 2 ≤ …
  suffices (∑ j ∈ range (J), cj j*(quad (tot N) (kr N N (Op j)) (fun i => U i-∑ m ∈ range (M), a m*sp N (x m) i)-quad (tot n) (kr n n (G j)) fun I => c I-∑ m ∈ range (M), a m*sp n (fun d => mv (N d) (E d) (x m d)) I))+2*(∑ j ∈ range (J), ∑ m ∈ range (M), cj j*a m*(dot (tot N) (sp N (f j m)) U-dot (tot n) (sp n fun d => mv (N d) (E d) (f j m d)) c))+(∑ j ∈ range (J), ∑ m ∈ range (M), ∑ i ∈ range (J), ∑ k ∈ range (M), cj j*a m*(cj i*a k)*LG n N E w (f j m) (f i k))=(∑ j ∈ range (J), cj j*(quad (tot N) (kr N N (Op j)) U-quad (tot n) (kr n n (G j)) c))-2*(∑ m ∈ range (M), a m*dot (tot n) (y m) c)+quad M S a by linarith
  have e1 : (∑ m ∈ range (M), a m*dot (tot n) (y m) c)=∑ j ∈ range (J), cj j*∑ m ∈ range (M), a m*(dot (tot n) (sp n fun d => mv (N d) (E d) (f j m d)) c-dot (tot n) (sp n fun d => mv (n d) (G j d) (mv (N d) (E d) (x m d))) c) := by
    rw [funext₂ hy]; simp only [dot_sum,dot_mul,dot_sub]; dist; rw [sum_comm]; /-> ⊢ ∑ y ∈ range J, ∑ x_1 ∈ range M, a x_1 * (cj y * (dot (tot n) (sp n fun d => mv (N d) (E d) (f y x_1 d)) c - dot (tot n) (sp n fun d => mv (n d) (G y d) (mv (N d) (E d) (x x_1 d))) c)) = ∑ x_1 ∈ range J, ∑ i ∈ range M, cj x_1 * (a i * (dot (tot n) (sp n fun d => mv (N d) (E d) (f x_1 i d)) c - dot (tot n) (sp n fun d => mv (n d) (G x_1 d) (mv (N d) (E d) (x i d))) c)) -/ sr
  rw [e1,funext₂ hS,quad_add,quad_sum,quad_sum,mul_sum,mul_sum]
  simp only [← sum_add_distrib (s:=range J),← sum_sub_distrib (s:=range J)]
  sc j hj
  --> j : ℕ;  hj : j < J  ⊢ (long)
  have e2 m V : dot (tot N) (sp N (f j m)) V=dot (tot N) (sp N fun d => mv (N d) (Op j d) (x m d)) V := dot_congr (sp_congr (hf j hj m)) fun _ _ => rfl
  rw [ex _ _ (kr_sy (sO j hj)),ex _ _ (kr_sy (sG j hj))]; simp only [mv_sp,e2]
  rw [quad_sum,sum_comm (s:=range M) (t:=range J)]
  generalize quad (tot N) _ U=q1; generalize quad (tot n) _ c=q2
  --> q1 q2 : ℝ  ⊢ (long)
  have k1 : (∑ i ∈ range (J), ∑ m ∈ range (M), ∑ k ∈ range (M), cj j*a m*(cj i*a k)*LG n N E w (f j m) (f i k))=∑ i ∈ range (J), quad M (fun m k => cj j*cj i*LG n N E w (f j m) (f i k)) a := by unfold quad; /-> ⊢ … = ∑ i ∈ range J, ∑ i_1 ∈ range M, ∑ j_1 ∈ range M, a i_1 * … i_1 j_1 * a j_1 -/ sr
  rw [k1,quad_mul,quad_sub]
  have k2 B : quad M B a=∑ m ∈ range (M), ∑ k ∈ range (M), a m*a k*B m k := by unfold quad; /-> ⊢ ∑ i ∈ range M, ∑ j ∈ range M, a i * B i j * a j = ∑ m ∈ range M, ∑ k ∈ range M, a m * a k * B m k -/ sr
  simp only [k2,mul_sub,sum_sub_distrib,mul_assoc,← mul_sum]; ring
end

end W
end
end

-- Module Cel
section
noncomputable section
open Finset QM Real
open Numerics hiding erf
set_option maxHeartbeats 1000000
namespace W
macro "isp" loc:(Lean.Parser.Tactic.location)? : tactic => `(tactic| simp (disch := fun_prop) only [integral_add, integral_sub, integral_finsetSum, integral_const_mul, integral_div, integral_neg] $[$loc]?)
macro "ic" x:ident : tactic => `(tactic| (refine integral_congr_ae (.of_forall fun $x => ?_); try dsimp only))
macro "im" x:ident : tactic => `(tactic| (refine integral_mono (by fun_prop) (by fun_prop) fun $x => ?_; try dsimp only))
def ip (f g:(Space → ℝ)) : ℝ := ∫ x,f x*g x
lemma ip_comm (f g) : ip f g=ip g f := by simp only [ip,mul_comm]
lemma ip_sum {ι} (s:Finset ι) (c:ι → ℝ) {f:ι → (Space → ℝ)} {u:(Space → ℝ)} (hf:∀i,Rapid (f i)) (hu:Slow u) : ip (fun x => ∑ i∈s,c i*f i x) u=∑ i∈s,c i*ip (f i) u := by
  simp only [ip,sum_mul,mul_assoc]; /-> ⊢ ∫ (x : Space), ∑ x_1 ∈ s, c x_1 * (f x_1 x * u x) = ∑ i ∈ s, c i * ∫ (x : Space), f i x * u x -/ isp
lemma cs {w g:(Space → ℝ)} (hw:Rapid w) (hg:Slow g) (h:∀x,0 ≤ w x) (l:ℝ) : 2*l*(∫x,w x*g x)-l^2*(∫x,w x) ≤ ∫x,w x*g x^2 := by
  have : ∫x,2*l*(w x*g x)-l^2*w x ≤ ∫x,w x*g x^2 := by im x; /-> x : Space  ⊢ 2 * l * (w x * g x) - l ^ 2 * w x ≤ w x * g x ^ 2 -/ nlinarith [mul_nonneg (h x) (sq_nonneg (g x-l))]
  isp at this; /-> this : (2 * l * ∫ (a : Space), w a * g a) - l ^ 2 * ∫ (a : Space), w a ≤ ∫ (x : Space), w x * g x ^ 2 -/ exact this
def iv (a b x:ℝ) : ℝ := if a ≤ x∧x < b then 1 else 0
lemma iv_nn (a b x) : 0 ≤ iv a b x := by unfold iv; positivity
lemma iv_le (a b x) : iv a b x ≤ 1 := by unfold iv; /-> ⊢ (if a ≤ x ∧ x < b then 1 else 0) ≤ 1 -/ grind
lemma iv_ind (a b) : iv a b=(Set.Ico a b).indicator fun _ => 1 := by ext; /-> ⊢ iv a b x✝ = (Set.Ico a b).indicator (fun x => 1) x✝ -/ simp [iv,Set.indicator]
@[fun_prop] lemma iv_slow (a b) : Slow (iv a b) := iv_ind a b ▸ (Slow.const 1).indicator measurableSet_Ico
lemma iv_int {a b} (h:a ≤ b) (g:ℝ → ℝ) : ∫x,iv a b x*g x=∫x in a..b,g x := by
  rw [intervalIntegral.integral_of_le h,← integral_Ico_eq_integral_Ioc,← integral_indicator measurableSet_Ico]
  ic x; simp [iv,Set.indicator]
lemma iv_one {a b} (h:a ≤ b) : ∫x,iv a b x=b-a := by simpa using iv_int h fun _ => 1
lemma iv_ig (a b) {g:ℝ → ℝ} (h:Continuous g) : Integrable fun x => iv a b x*g x :=
  ((h.integrableOn_Icc (a:=a) (b:=b) |>.mono_set Set.Ico_subset_Icc_self).integrable_indicator measurableSet_Ico).congr (.of_forall fun x => by simp [iv,Set.indicator])
def S3 (f:ℕ → ℝ → ℝ) : (Space → ℝ) := fun x => f 0 (x 0)*f 1 (x 1)*f 2 (x 2)
lemma S3_prod (f x) : S3 f x=∏ k:Fin 3,f k (x k) := by simp [S3,Fin.prod_univ_three]
lemma S3_int (f) : ∫x,S3 f x=(∫t,f 0 t)*(∫t,f 1 t)*∫t,f 2 t := by
  simp only [S3_prod]; rw [HermiteGaussian.integral_prod_coord fun k => f k]; simp [Fin.prod_univ_three]
lemma S3_mul (f g x) : S3 f x*S3 g x=S3 (fun d t => f d t*g d t) x := by unfold S3; ring
lemma S3_congr {f g:ℕ → ℝ → ℝ} (h:∀d < 3,∀t,f d t=g d t) : S3 f=S3 g := by ext x; /-> x : Space  ⊢ S3 f x = S3 g x -/ simp only [S3,h 0 l0,h 1 l1,h 2 l2]
lemma slow_co {f:ℝ → ℝ} (h:Slow f) (k:Fin 3) : Slow fun x:Space => f (x k) := h.comp_real (by fun_prop)
lemma S3_slow {f} (h:∀d,Slow (f d)) : Slow (S3 f) := ((slow_co (h 0) 0).mul (slow_co (h 1) 1)).mul (slow_co (h 2) 2)
def cb (a b:Ve) : (Space → ℝ) := S3 fun d => iv (a d) (b d)
lemma cb_cases (a b x) : (cb a b x=1∧∀k:Fin 3,a k ≤ x k∧x k < b k)∨(cb a b x=0∧¬∀k:Fin 3,a k ≤ x k∧x k < b k) := by
  rw [cb,S3_prod]; by_cases h:∀k:Fin 3,a k ≤ x k∧x k < b k
  --> h : ∀ (k : Fin 3), a ↑k ≤ x.ofLp k ∧ x.ofLp k < b ↑k
  --> ⊢ (∏ k, iv (a ↑k) (b ↑k) (x.ofLp k) = 1 ∧ …) ∨ ∏ k, iv (a ↑k) (b ↑k) (x.ofLp k) = 0 ∧ …
  · simp [iv,h]
  --> h : ¬∀ (k : Fin 3), a ↑k ≤ x.ofLp k ∧ x.ofLp k < b ↑k
  --> ⊢ (∏ k, iv (a ↑k) (b ↑k) (x.ofLp k) = 1 ∧ …) ∨ ∏ k, iv (a ↑k) (b ↑k) (x.ofLp k) = 0 ∧ …
  · obtain ⟨k,hk⟩ := not_forall.1 h; /-> k : Fin 3;  hk : ¬(a ↑k ≤ x.ofLp k ∧ x.ofLp k < b ↑k) -/ exact .inr ⟨prod_eq_zero (mem_univ k) (if_neg hk),h⟩
lemma cb_nn (a b x) : 0 ≤ cb a b x := by rcases cb_cases a b x with h|h <;> simp [h.1]
lemma cb_int (a b) (g:(Space → ℝ)) : ∫x,cb a b x*g x=∫x in cuboid (a ·) (b ·),g x := by
  rw [← integral_indicator measurableSet_cuboid]; ic x
  --> x : Space  ⊢ cb a b x * g x = (cuboid (fun x => a ↑x) fun x => b ↑x).indicator g x
  rcases cb_cases a b x with h|h
  --> h : cb a b x = 1 ∧ ∀ (k : Fin 3), a ↑k ≤ x.ofLp k ∧ x.ofLp k < b ↑k
  · rw [Set.indicator_of_mem (by exact h.2),h.1,one_mul]
  --> h : cb a b x = 0 ∧ ¬∀ (k : Fin 3), a ↑k ≤ x.ofLp k ∧ x.ofLp k < b ↑k
  · rw [Set.indicator_of_notMem (by exact h.2),h.1,zero_mul]
@[fun_prop] lemma cb_rapid (a b) : Rapid (cb a b) := by
  refine Rapid.mono (g:=fun x => exp (∑ k:Fin 3,(a k^2+b k^2))*exp (-1*‖x-0‖^2)) (by fun_prop (disch:=positivity)) (S3_slow fun _ => iv_slow _ _).measurable fun x => ?_
  --> x : Space  ⊢ |cb a b x| ≤ rexp (∑ k, (a ↑k ^ 2 + b ↑k ^ 2)) * rexp (-1 * ‖x - 0‖ ^ 2)
  rcases cb_cases a b x with h|h <;> rw [h.1]
  --> h : cb a b x = 1 ∧ ∀ (k : Fin 3), a ↑k ≤ x.ofLp k ∧ x.ofLp k < b ↑k
  --> ⊢ |1| ≤ rexp (∑ k, (a ↑k ^ 2 + b ↑k ^ 2)) * rexp (-1 * ‖x - 0‖ ^ 2)
  · rw [← exp_add,abs_one,one_le_exp_iff,sub_zero,EuclideanSpace.real_norm_sq_eq,neg_one_mul,← sub_eq_add_neg,sub_nonneg]
    --> ⊢ ∑ i, x.ofLp i ^ 2 ≤ ∑ k, (a ↑k ^ 2 + b ↑k ^ 2)
    sl k hk; have := h.2 k; /-> k : Fin 3;  hk : k ∈ univ;  this : a ↑k ≤ x.ofLp k ∧ x.ofLp k < b ↑k  ⊢ x.ofLp k ^ 2 ≤ a ↑k ^ 2 + b ↑k ^ 2 -/ rcases le_total 0 (x k) with e|e <;> nlinarith [sq_nonneg (a k),sq_nonneg (b k)]
  --> h : cb a b x = 0 ∧ ¬∀ (k : Fin 3), a ↑k ≤ x.ofLp k ∧ x.ofLp k < b ↑k
  --> ⊢ |0| ≤ rexp (∑ k, (a ↑k ^ 2 + b ↑k ^ 2)) * rexp (-1 * ‖x - 0‖ ^ 2)
  · rw [abs_zero]; /-> ⊢ 0 ≤ rexp (∑ k, (a ↑k ^ 2 + b ↑k ^ 2)) * rexp (-1 * ‖x - 0‖ ^ 2) -/ positivity
def ga (a c x:ℝ) := exp (-a*(x-c)^2)
@[fun_prop] lemma ga_cont (a c) : Continuous (ga a c) := by unfold ga; fun_prop
lemma ga_pos (a c x) : 0 < ga a c x := exp_pos _
lemma ga_le {a} (h:0 ≤ a) (c x) : ga a c x ≤ 1 := exp_le_one_iff.2 (by nlinarith [sq_nonneg (x-c)])
lemma ga_slow {a} (h:0 ≤ a) (c) : Slow (ga a c) := .of_bounded (ga_cont a c).measurable 1 fun x => by rw [abs_of_pos (ga_pos _ _ _)]; /-> ⊢ ga a c x ≤ 1 -/ exact ga_le h c x
lemma ga_mul {a b:ℝ} (h:a+b≠0) (c e x) : ga a c x*ga b e x=ga (a*b/(a+b)) c e*ga (a+b) ((a*c+b*e)/(a+b)) x := by
  simp only [ga,← exp_add]; congr 1; field_simp; ring
def gI (a c l h:ℝ) := √π/(2*√a)*(Numerics.erf (√a*(h-c))-Numerics.erf (√a*(l-c)))
lemma ga_iv {a l h} (ha:0 < a) (hl:l ≤ h) (c) : ∫x,iv l h x*ga a c x=gI a c l h := by
  have p := sqrt_pos.2 ha
  --> p : 0 < √a
  have k : ga a c=fun x => (fun t => exp (-t^2)) (√a*x-√a*c) := by ext x; /-> x : ℝ  ⊢ ga a c x = (fun t => rexp (-t ^ 2)) (√a * x - √a * c) -/ simp [ga,← mul_sub,mul_pow,ha.le]
  rw [iv_int hl,k,intervalIntegral.integral_comp_mul_sub (fun t => exp (-t^2)) p.ne',gI,Numerics.erf,Numerics.erf,← mul_sub (2/_),intervalIntegral.integral_interval_sub_left (Continuous.intervalIntegrable (by fun_prop) _ _) (Continuous.intervalIntegrable (by fun_prop) _ _),← mul_sub,← mul_sub,smul_eq_mul]
  --> ⊢ (√a)⁻¹ * ∫ (x : ℝ) in √a * (l - c)..√a * (h - c), rexp (-x ^ 2) = √π / (2 * √a) * (2 / √π * ∫ (x : ℝ) in √a * (l - c)..√a * (h - c), rexp (-x ^ 2))
  field_simp
def gJ (a c b e l h:ℝ) := ga (a*b/(a+b)) c e*gI (a+b) ((a*c+b*e)/(a+b)) l h
lemma ga_iv2 {a b l h} (ha:0 < a+b) (hl:l ≤ h) (c e) : ∫x,iv l h x*(ga a c x*ga b e x)=gJ a c b e l h := by
  rw [gJ,← ga_iv ha hl,← integral_const_mul]; ic x; rw [ga_mul ha.ne']; /-> x : ℝ  ⊢ iv l h x * (ga (a * b / (a + b)) c e * ga (a + b) ((a * c + b * e) / (a + b)) x) = ga (a * b / (a + b)) c e * (iv l h x * ga (a + b) ((a * c + b * e) / (a + b)) x) -/ ring
def gM (a c l h:ℝ) := exp (-a*(max 0 (max (l-c) (c-h)))^2)
lemma ga_M {a l h x} (ha:0 ≤ a) (h1:l ≤ x) (h2:x ≤ h) (c) : ga a c x ≤ gM a c l h := by
  refine exp_le_exp.2 (mul_le_mul_of_nonpos_left ?_ (by linarith))
  --> ⊢ max 0 (max (l - c) (c - h)) ^ 2 ≤ (x - c) ^ 2
  rw [← sq_abs (x-c)]; refine pow_le_pow_left₀ (le_max_left _ _) ?_ 2; /-> ⊢ max 0 (max (l - c) (c - h)) ≤ |x - c| -/ grind
def Mo (N:ℕ) (t:Ve) := ∀a < N,t a < t (a+1)
lemma Mo.le {N t} (h:Mo N t) {a b} (k:a ≤ b) (hb:b ≤ N) : t a ≤ t b := by
  induction b,k using Nat.le_induction with
  --> hb : a ≤ N  ⊢ t a ≤ t a
  | base => rfl
  --> ih : b ≤ N → t a ≤ t b;  hb : b + 1 ≤ N  ⊢ t a ≤ t (b + 1)
  | succ b k ih => exact (ih (by omega)).trans (h b hb).le
def ch (t:Ve) (a:ℕ) := iv (t a) (t (a+1))
def hh (t:Ve) (a:ℕ) := t (a+1)-t a
lemma Mo.sum {N t} (h:Mo N t) (x) : ∑ a ∈ range (N), ch t a x=iv (t 0) (t N) x := by
  induction N with
  --> h : Mo 0 t  ⊢ ∑ a ∈ range 0, ch t a x = iv (t 0) (t 0) x
  | zero => simp [iv]
  | succ N ih =>
    --> ih : Mo N t → ∑ a ∈ range N, ch t a x = iv (t 0) (t N) x;  h : Mo (N + 1) t
    --> ⊢ ∑ a ∈ range (N + 1), ch t a x = iv (t 0) (t (N + 1)) x
    rw [sum_range_succ,ih fun a ha => h a (by omega)]
    --> ⊢ iv (t 0) (t N) x + ch t N x = iv (t 0) (t (N + 1)) x
    have := h.le (Nat.zero_le N) (by omega); have := h N (by omega); unfold ch iv; /-> this✝ : t 0 ≤ t N;  this : t N < t (N + 1)  ⊢ ((if t 0 ≤ x ∧ x < t N then 1 else 0) + if t N ≤ x ∧ x < t (N + 1) then 1 else 0) = if t 0 ≤ x ∧ x < t (N + 1) then 1 else 0 -/ grind
lemma Mo.mul {N t} (h:Mo N t) {a b} (ha:a < N) (hb:b < N) (x) : ch t a x*ch t b x=dl a b*ch t a x := by
  have := @h.le _ _ (a+1) b; have := @h.le _ _ (b+1) a; unfold ch iv dl; /-> this✝ : a + 1 ≤ b → b ≤ N → t (a + 1) ≤ t b;  this : b + 1 ≤ a → a ≤ N → t (b + 1) ≤ t a  ⊢ ((if t a ≤ x ∧ x < t (a + 1) then 1 else 0) * if t b ≤ x ∧ x < t (b + 1) then 1 else 0) = (if a = b then 1 else 0) * if t a ≤ x ∧ x < t (a + 1) then 1 else 0 -/ grind
structure Gr where
  N : ℕ → ℕ
  t : Ma
  mo : ∀d < 3,Mo (N d) (t d)
namespace Gr
variable (G:Gr) {u:(Space → ℝ)} {m:ℕ}
def cl (m:ℕ) : (Space → ℝ) := cb (fun d => G.t d (ix G.N d m)) fun d => G.t d (ix G.N d m+1)
def bx : (Space → ℝ) := cb (G.t · 0) fun d => G.t d (G.N d)
def rt : Ve := sp G.N fun d a => √(hh (G.t d) a)
def U (u:(Space → ℝ)) : Ve := fun m => ip (G.cl m) u/G.rt m
@[fun_prop] lemma cl_r (m) : Rapid (G.cl m) := cb_rapid _ _
@[fun_prop] lemma bx_r : Rapid G.bx := cb_rapid _ _
lemma hp (hm:m < tot G.N) {d} (hd:d < 3) : 0 < hh (G.t d) (ix G.N d m) := sub_pos.2 (G.mo d hd _ (ix_lt hm hd))
lemma rp (hm:m < tot G.N) : 0 < G.rt m := by
  have := G.hp hm l0; have := G.hp hm l1; have := G.hp hm l2; unfold rt sp; /-> this✝¹ : 0 < hh (G.t 0) (ix G.N 0 m);  this✝ : 0 < hh (G.t 1) (ix G.N 1 m);  this : 0 < hh (G.t 2) (ix G.N 2 m)  ⊢ 0 < (fun d a => √(hh (G.t d) a)) 0 (ix G.N 0 m) * (fun d a => √(hh (G.t d) a)) 1 (ix G.N 1 m) * (fun d a => √(hh (G.t d) a)) 2 (ix G.N 2 m) -/ positivity
lemma r2 (hm:m < tot G.N) : G.rt m^2=sp G.N (fun d => hh (G.t d)) m := by
  simp only [rt,sp,mul_pow,sq_sqrt (G.hp hm l0).le,sq_sqrt (G.hp hm l1).le,sq_sqrt (G.hp hm l2).le]
lemma sum_cl (x) : ∑ m ∈ range (tot G.N), G.cl m x=G.bx x := by
  refine (sum3 G.N fun a b c => ch (G.t 0) a (x 0)*ch (G.t 1) b (x 1)*ch (G.t 2) c (x 2)).trans ?_
  --> ⊢ ∑ a ∈ range (G.N 0), ∑ b ∈ range (G.N 1), ∑ c ∈ range (G.N 2), ch (G.t 0) a (x.ofLp 0) * ch (G.t 1) b (x.ofLp 1) * ch (G.t 2) c (x.ofLp 2) = G.bx x
  simp only [← mul_sum,← sum_mul,(G.mo 0 l0).sum,(G.mo 1 l1).sum,(G.mo 2 l2).sum]; /-> ⊢ iv (G.t 0 0) (G.t 0 (G.N 0)) (x.ofLp 0) * iv (G.t 1 0) (G.t 1 (G.N 1)) (x.ofLp 1) * iv (G.t 2 0) (G.t 2 (G.N 2)) (x.ofLp 2) = G.bx x -/ rfl
lemma cl_mul {k} (hm:m < tot G.N) (hk:k < tot G.N) (x) : G.cl m x*G.cl k x=dl m k*G.cl m x := by
  have h d hd := (G.mo d hd).mul (ix_lt hm hd) (ix_lt hk hd)
  --> h : ∀ d < 3, ∀ (x : ℝ), ch (G.t d) (ix G.N d m) x * ch (G.t d) (ix G.N d k) x = dl (ix G.N d m) (ix G.N d k) * ch (G.t d) (ix G.N d m) x
  unfold ch at h; unfold cl cb; rw [S3_mul,← dl3 G.N]; simp only [S3,h 0 l0,h 1 l1,h 2 l2]; /-> h : ∀ d < 3, ∀ (x : ℝ), iv (G.t d (ix G.N d m)) (G.t d (ix G.N d m + 1)) x * iv (G.t d (ix G.N d k)) (G.t d (ix G.N d k + 1)) x = dl (ix G.N d m) (ix G.N d k) * iv (G.t d (ix G.N d m)) (G.t d (ix G.N d m + 1)) x  ⊢ (long) -/ ring
lemma cl_S3 (m g) : ∫x,G.cl m x*S3 g x=sp G.N (fun d a => ∫t,ch (G.t d) a t*g d t) m := by
  simp only [cl,cb,S3_mul,S3_int]; /-> ⊢ ((∫ (t : ℝ), iv (G.t 0 (ix G.N 0 m)) (G.t 0 (ix G.N 0 m + 1)) t * g 0 t) * ∫ (t : ℝ), iv (G.t 1 (ix G.N 1 m)) (G.t 1 (ix G.N 1 m + 1)) t * g 1 t) * ∫ (t : ℝ), iv (G.t 2 (ix G.N 2 m)) (G.t 2 (ix G.N 2 m + 1)) t * g 2 t = … -/ rfl
lemma vol (hm:m < tot G.N) : ∫x,G.cl m x=G.rt m^2 := by
  rw [G.r2 hm,cl,cb,S3_int]; /-> ⊢ ((∫ (t : ℝ), iv (G.t 0 (ix G.N 0 m)) (G.t 0 (ix G.N 0 m + 1)) t) * ∫ (t : ℝ), iv (G.t 1 (ix G.N 1 m)) (G.t 1 (ix G.N 1 m + 1)) t) * ∫ (t : ℝ), iv (G.t 2 (ix G.N 2 m)) (G.t 2 (ix G.N 2 m + 1)) t = sp G.N (fun d => hh (G.t d)) m -/ exact sp_congr (f:=fun d a => ∫t,ch (G.t d) a t) (fun d hd a ha => iv_one (G.mo d hd a ha).le) m hm
lemma ipU (hm:m < tot G.N) (u:(Space → ℝ)) : ∫x,G.cl m x*u x=G.U u m*G.rt m := (div_mul_cancel₀ _ (G.rp hm).ne').symm
lemma sum_int (hu:Slow u) : ∫x,G.bx x*u x=∑ m ∈ range (tot G.N), ∫x,G.cl m x*u x := by
  simp only [← sum_cl,sum_mul]; /-> ⊢ ∫ (x : Space), ∑ i ∈ range (tot G.N), G.cl i x * u x = ∑ m ∈ range (tot G.N), ∫ (x : Space), G.cl m x * u x -/ isp
lemma cl_le (hm:m < tot G.N) {f g:(Space → ℝ)} (hf:Slow f) (hg:Slow g) (h:∀x:Space,(∀k:Fin 3,G.t k (ix G.N k m) ≤ x k∧x k < G.t k (ix G.N k m+1)) → f x ≤ g x) : ∫x,G.cl m x*f x ≤ ∫x,G.cl m x*g x := by
  im x; unfold cl; rcases cb_cases _ _ x with e|e <;> rw [e.1] <;> simp; /-> x : Space;  e : cb (fun d => G.t d (ix G.N d m)) (fun d => G.t d (ix G.N d m + 1)) x = 1 ∧ ∀ (k : Fin 3), G.t (↑k) (ix G.N (↑k) m) ≤ x.ofLp k ∧ x.ofLp k < G.t (↑k) (ix G.N (↑k) m + 1)  ⊢ f x ≤ g x -/ exact h x e.2
lemma jen (hm:m < tot G.N) (hu:Slow u) : G.U u m^2 ≤ ∫x,G.cl m x*u x^2 := by
  refine le_trans (le_of_eq ?_) (cs (G.cl_r m) hu (cb_nn _ _) (G.U u m/G.rt m))
  --> ⊢ G.U u m ^ 2 = (2 * (G.U u m / G.rt m) * ∫ (x : Space), G.cl m x * u x) - (G.U u m / G.rt m) ^ 2 * ∫ (x : Space), G.cl m x
  have := G.rp hm; rw [G.ipU hm,G.vol hm]; field_simp; /-> this : 0 < G.rt m  ⊢ G.U u m ^ 2 = G.U u m ^ 2 * (2 - 1) -/ ring
lemma poin (hm:m < tot G.N) (hu:Test u) {H:ℝ} (h:∀d < 3,hh (G.t d) (ix G.N d m) ≤ H) :
    9.8/H^2*((∫x,G.cl m x*u x^2)-G.U u m^2) ≤ ∫x,G.cl m x*gradSq u x := by
  have := (expands_cosine_box (a:=fun k => G.t k (ix G.N k m)) (b:=fun k => G.t k (ix G.N k m+1)) (fun k => sub_pos.1 (G.hp hm k.2)) hu).le (E:=9.8/H^2) {0} (fun n hn => by
    --> n : Fin 3 → ℕ;  hn : n ∉ {0}
    --> ⊢ 9.8 / H ^ 2 ≤ ∑ k, (↑(n k) * π / (G.t (↑k) (ix G.N (↑k) m + 1) - G.t (↑k) (ix G.N (↑k) m))) ^ 2
    obtain ⟨k,hk⟩ := Function.ne_iff.1 (by simpa using hn : n≠0)
    --> k : Fin 3;  hk : n k ≠ 0 k
    refine le_trans ?_ (single_le_sum (fun _ _ => sq_nonneg _) (mem_univ k))
    --> ⊢ 9.8 / H ^ 2 ≤ (↑(n k) * π / (G.t (↑k) (ix G.N (↑k) m + 1) - G.t (↑k) (ix G.N (↑k) m))) ^ 2
    have : (1:ℝ) ≤ n k := by exact_mod_cast Nat.pos_of_ne_zero hk
    have : 3.14 ≤ n k*π := by nlinarith [pi_gt_d2]
    rw [div_pow]; /-> ⊢ 9.8 / H ^ 2 ≤ (↑(n k) * π) ^ 2 / (G.t (↑k) (ix G.N (↑k) m + 1) - G.t (↑k) (ix G.N (↑k) m)) ^ 2 -/ exact div_le_div₀ (sq_nonneg _) (by nlinarith) (pow_pos (G.hp hm k.2) 2) (pow_le_pow_left₀ (G.hp hm k.2).le (h k k.2) 2))
  simp only [U,ip,cl,cb_int]; refine le_trans (le_of_eq ?_) this
  simp only [sum_singleton,Pi.zero_apply,cosineMode,Nat.cast_zero,zero_mul,cos_zero,integral_const_mul]
  simp [Fin.prod_univ_three,rt,sp,hh]; ring
lemma up (hm:m < tot G.N) (hu:Slow u) {g:(Space → ℝ)} (hg:Slow g) {l M:ℝ} (hl:0 < l) (hM:l ≤ M) (h2:∫x,G.cl m x*g x^2 ≤ l^2*G.rt m^2)
    (h:∀x:Space,(∀k:Fin 3,G.t k (ix G.N k m) ≤ x k∧x k < G.t k (ix G.N k m+1)) → g x ≤ M) :
    ∫x,G.cl m x*(g x*u x^2) ≤ l*G.U u m^2+3*M*((∫x,G.cl m x*u x^2)-G.U u m^2) := by
  obtain ⟨v,hv⟩ : ∃v,G.U u m=v*G.rt m := ⟨_,(div_mul_cancel₀ _ (G.rp hm).ne').symm⟩
  have := G.cl_le hm (f:=fun x => g x*u x^2) (g:=fun x => v^2/(2*l)*g x^2+3*M*u x^2+(2*l-6*M)*v*u x+(3*M-3*l/2)*v^2) (by fun_prop) (by fun_prop) fun x hx => by
    --> x : Space
    --> hx : ∀ (k : Fin 3), G.t (↑k) (ix G.N (↑k) m) ≤ x.ofLp k ∧ x.ofLp k < G.t (↑k) (ix G.N (↑k) m + 1)
    --> ⊢ g x * u x ^ 2 ≤ v ^ 2 / (2 * l) * g x ^ 2 + 3 * M * u x ^ 2 + (2 * l - 6 * M) * v * u x + (3 * M - 3 * l / 2) * v ^ 2
    have a := young (show 0 < 2*l by linarith) (u x-v) (v*(l-g x))
    --> a : 0 ≤ 2 * l * (u x - v) ^ 2 + 2 * (u x - v) * (v * (l - g x)) + (v * (l - g x)) ^ 2 / (2 * l)
    have : (v*(l-g x))^2/(2*l)=v^2/(2*l)*g x^2-v^2*g x+v^2*l/2 := by field_simp; /-> ⊢ v ^ 2 * (l - g x) ^ 2 = v ^ 2 * (g x * (g x - l * 2) + l ^ 2) -/ ring
    nlinarith [mul_nonneg (show 0 ≤ 3*M-2*l-g x by linarith [h x hx]) (sq_nonneg (u x-v))]
  --> this : ∫ (x : Space), G.cl m x * (g x * u x ^ 2) ≤ ∫ (x : Space), G.cl m x * (v ^ 2 / (2 * l) * g x ^ 2 + 3 * M * u x ^ 2 + (2 * l - 6 * M) * v * u x + (3 * M - 3 * l / 2) * v ^ 2)
  refine this.trans ?_
  --> ⊢ ∫ (x : Space), G.cl m x * (v ^ 2 / (2 * l) * g x ^ 2 + 3 * M * u x ^ 2 + (2 * l - 6 * M) * v * u x + (3 * M - 3 * l / 2) * v ^ 2) ≤ …
  have e x : G.cl m x*(v^2/(2*l)*g x^2+3*M*u x^2+(2*l-6*M)*v*u x+(3*M-3*l/2)*v^2)=v^2/(2*l)*(G.cl m x*g x^2)+3*M*(G.cl m x*u x^2)+(2*l-6*M)*v*(G.cl m x*u x)+(3*M-3*l/2)*v^2*G.cl m x := by ring
  simp only [e]; isp; rw [G.ipU hm u,G.vol hm,hv]
  --> ⊢ ((v ^ 2 / (2 * l) * ∫ (a : Space), G.cl m a * g a ^ 2) + 3 * M * ∫ (a : Space), G.cl m a * u a ^ 2) + (2 * l - 6 * M) * v * (v * G.rt m * G.rt m) + (3 * M - 3 * l / 2) * v ^ 2 * G.rt m ^ 2 ≤ l * (v * G.rt m) ^ 2 + 3 * M * ((∫ (a : Space), G.cl m a * u a ^ 2) - (v * G.rt m) ^ 2)
  have := mul_le_mul_of_nonneg_left h2 (show 0 ≤ v^2/(2*l) by positivity)
  --> this : v ^ 2 / (2 * l) * ∫ (x : Space), G.cl m x * g x ^ 2 ≤ v ^ 2 / (2 * l) * (l ^ 2 * G.rt m ^ 2)
  have : v^2/(2*l)*(l^2*G.rt m^2)=v^2*l*G.rt m^2/2 := by field_simp
  nlinarith
lemma lo (hm:m < tot G.N) (hu:Slow u) {g k:(Space → ℝ)} (hg:Slow g) (hk:Slow k) {l:ℝ} (hl:l*∫x,G.cl m x*k x=G.rt m^2)
    (h:∀x:Space,(∀k:Fin 3,G.t k (ix G.N k m) ≤ x k∧x k < G.t k (ix G.N k m+1)) → 0 < g x∧(g x)⁻¹ ≤ k x) :
    l*G.U u m^2 ≤ ∫x,G.cl m x*(g x*u x^2) := by
  obtain ⟨v,hv⟩ : ∃v,G.U u m=v*G.rt m := ⟨_,(div_mul_cancel₀ _ (G.rp hm).ne').symm⟩
  refine le_trans (le_of_eq ?_) (G.cl_le hm (f:=fun x => 2*l*v*u x-(l*v)^2*k x) (by fun_prop) (by fun_prop) fun x hx => ?_)
  --> ⊢ l * G.U u m ^ 2 = ∫ (x : Space), G.cl m x * (2 * l * v * u x - (l * v) ^ 2 * k x)
  · simp only [mul_sub,mul_left_comm (G.cl m _)]; isp; rw [G.ipU hm u,hv]; /-> ⊢ l * (v * G.rt m) ^ 2 = 2 * l * v * (v * G.rt m * G.rt m) - (l * v) ^ 2 * ∫ (a : Space), G.cl m a * k a -/ linear_combination l*v^2*hl
  --> x : Space
  --> hx : ∀ (k : Fin 3), G.t (↑k) (ix G.N (↑k) m) ≤ x.ofLp k ∧ x.ofLp k < G.t (↑k) (ix G.N (↑k) m + 1)
  --> ⊢ 2 * l * v * u x - (l * v) ^ 2 * k x ≤ g x * u x ^ 2
  · have := young (h x hx).1 (u x) (-(l*v)); rw [div_eq_mul_inv] at this
    --> this : 0 ≤ g x * u x ^ 2 + 2 * u x * -(l * v) + (-(l * v)) ^ 2 * (g x)⁻¹
    nlinarith [mul_le_mul_of_nonneg_left (h x hx).2 (sq_nonneg (l*v))]
end Gr
def gB (ng:ℕ) (a c l h:ℝ) := if ng=1 then min 1 √(gJ a c a c l h/(h-l)+0.00000000000000000001) else 2/(ga (-a) c l+ga (-a) c h)
lemma gB1 {a l h} (ha:0 < a) (hl:l < h) (c) : 0 < gB 1 a c l h∧gB 1 a c l h ≤ 1∧∫x,iv l h x*ga a c x^2 ≤ gB 1 a c l h^2*(h-l) := by
  have p := sub_pos.2 hl
  --> p : 0 < h - l
  simp only [gB,if_true,← ga_iv2 (add_pos ha ha) hl.le,← sq]
  --> ⊢ 0 < min 1 √((∫ (x : ℝ), iv l h x * ga a c x ^ 2) / (h - l) + 1e-20) ∧ min 1 √((∫ (x : ℝ), iv l h x * ga a c x ^ 2) / (h - l) + 1e-20) ≤ 1 ∧ ∫ (x : ℝ), iv l h x * ga a c x ^ 2 ≤ min 1 √((∫ (x : ℝ), iv l h x * ga a c x ^ 2) / (h - l) + 1e-20) ^ 2 * (h - l)
  have h0 : 0 ≤ ∫x,iv l h x*ga a c x^2 := integral_nonneg fun x => mul_nonneg (iv_nn _ _ _) (sq_nonneg _)
  have h1 : ∫x,iv l h x*ga a c x^2 ≤ ∫x,iv l h x*1 := integral_mono (iv_ig _ _ (by fun_prop)) (iv_ig _ _ (by fun_prop)) fun x => mul_le_mul_of_nonneg_left (pow_le_one₀ (ga_pos _ _ _).le (ga_le ha.le _ _)) (iv_nn _ _ _)
  simp only [mul_one,iv_one hl.le] at h1
  --> h1 : ∫ (x : ℝ), iv l h x * ga a c x ^ 2 ≤ h - l
  refine ⟨by positivity,min_le_left _ _,?_⟩
  --> ⊢ ∫ (x : ℝ), iv l h x * ga a c x ^ 2 ≤ min 1 √((∫ (x : ℝ), iv l h x * ga a c x ^ 2) / (h - l) + 1e-20) ^ 2 * (h - l)
  rw [min_def]; split_ifs; linarith; rw [sq_sqrt (by positivity),← div_le_iff₀ p]; /-> h✝ : ¬1 ≤ √((∫ (x : ℝ), iv l h x * ga a c x ^ 2) / (h - l) + 1e-20)  ⊢ (∫ (x : ℝ), iv l h x * ga a c x ^ 2) / (h - l) ≤ (∫ (x : ℝ), iv l h x * ga a c x ^ 2) / (h - l) + 1e-20 -/ linarith
lemma gB0 {a l h} (ha:0 < a) (hl:l < h) (ng c) : 0 ≤ gB ng a c l h∧gB ng a c l h ≤ 1 := by
  by_cases e:ng=1; subst e; /-> ⊢ 0 ≤ gB 1 a c l h ∧ gB 1 a c l h ≤ 1 -/ exact ⟨(gB1 ha hl c).1.le,(gB1 ha hl c).2.1⟩
  --> e : ¬ng = 1
  have k x : 1 ≤ ga (-a) c x := one_le_exp (by rw [neg_neg]; /-> x : ℝ  ⊢ 0 ≤ a * (x - c) ^ 2 -/ positivity)
  rw [gB,if_neg e]; have := k l; have := k h; /-> this✝ : 1 ≤ ga (-a) c l;  this : 1 ≤ ga (-a) c h  ⊢ 0 ≤ 2 / (ga (-a) c l + ga (-a) c h) ∧ 2 / (ga (-a) c l + ga (-a) c h) ≤ 1 -/ exact ⟨by positivity,(div_le_one (by linarith)).2 (by linarith)⟩
lemma lin_int {l h} (hl:l ≤ h) (p q:ℝ) : ∫x,iv l h x*(p*x+q)=(h-l)*(p*(l+h)/2+q) := by
  rw [iv_int hl,intervalIntegral.integral_add (Continuous.intervalIntegrable (by fun_prop) _ _) (by simp),intervalIntegral.integral_const_mul]; simp; /-> ⊢ p * ((h ^ 2 - l ^ 2) / 2) + (h - l) * q = (h - l) * (p * (l + h) / 2 + q) -/ ring
lemma chord {a l h} (ha:0 < a) (hl:l < h) {ng} (e:ng≠1) (c) : ∃k:ℝ → ℝ,Slow k∧gB ng a c l h*(∫x,iv l h x*k x)=h-l∧∀x,l ≤ x∧x < h → (ga a c x)⁻¹ ≤ k x := by
  have p := sub_pos.2 hl; have := ga_pos (-a) c l; have := ga_pos (-a) c h
  --> p : 0 < h - l;  this✝ : 0 < ga (-a) c l;  this : 0 < ga (-a) c h
  refine ⟨fun x => (ga (-a) c h-ga (-a) c l)/(h-l)*x+(h*ga (-a) c l-l*ga (-a) c h)/(h-l),by fun_prop,?_,fun x hx => ?_⟩
  --> ⊢ gB ng a c l h * ∫ (x : ℝ), iv l h x * (fun x => (ga (-a) c h - ga (-a) c l) / (h - l) * x + (h * ga (-a) c l - l * ga (-a) c h) / (h - l)) x = h - l
  · rw [lin_int hl.le,gB,if_neg e]; field_simp; /-> ⊢ (ga (-a) c h - ga (-a) c l) * (l + h) + 2 * (ga (-a) c l * h - ga (-a) c h * l) = (ga (-a) c l + ga (-a) c h) * (h - l) -/ ring
  --> x : ℝ;  hx : l ≤ x ∧ x < h
  --> ⊢ (ga a c x)⁻¹ ≤ (fun x => (ga (-a) c h - ga (-a) c l) / (h - l) * x + (h * ga (-a) c l - l * ga (-a) c h) / (h - l)) x
  obtain ⟨r,rfl⟩ : ∃r,x=l+r*(h-l) := ⟨(x-l)/(h-l),by field_simp; /-> ⊢ x = l + (x - l) -/ ring⟩
  --> ⊢ (ga a c (l + r * (h - l)))⁻¹ ≤ … (l + r * (h - l))
  have r0 : 0 ≤ r := by nlinarith [hx.1]
  have r1 : 0 ≤ 1-r := by nlinarith [hx.2]
  rw [ga,← exp_neg]
  --> ⊢ rexp (-(-a * (l + r * (h - l) - c) ^ 2)) ≤ …
  refine le_trans (exp_le_exp.2 ?_) ((convexOn_exp.2 (Set.mem_univ (- -a*(l-c)^2)) (Set.mem_univ (- -a*(h-c)^2)) r1 r0 (by ring)).trans_eq ?_)
  --> ⊢ -(-a * (l + r * (h - l) - c) ^ 2) ≤ (1 - r) • (- -a * (l - c) ^ 2) + r • (- -a * (h - c) ^ 2)
  · have : 0 ≤ a*r*(1-r)*(h-l)^2 := by positivity
    simp only [smul_eq_mul]; /-> ⊢ -(-a * (l + r * (h - l) - c) ^ 2) ≤ (1 - r) * (- -a * (l - c) ^ 2) + r * (- -a * (h - c) ^ 2) -/ nlinarith
  --> ⊢ (1 - r) • rexp (- -a * (l - c) ^ 2) + r • rexp (- -a * (h - c) ^ 2) = …
  · simp only [smul_eq_mul,ga]; generalize exp _=A; generalize exp _=B; field_simp; /-> A B : ℝ  ⊢ ((1 - r) * A + r * B) * (h - l) = (B - A) * (l + r * (h - l)) + (A * h - B * l) -/ ring
def G3 (a:ℝ) (c:Ve) : (Space → ℝ) := S3 fun d => ga a (c d)
lemma G3_slow {a} (h:0 ≤ a) (c) : Slow (G3 a c) := S3_slow fun _ => ga_slow h _
lemma G3_pos (a c x) : 0 < G3 a c x := by unfold G3 S3 ga; /-> ⊢ 0 < (fun d x => rexp (-a * (x - c d) ^ 2)) 0 (x.ofLp 0) * (fun d x => rexp (-a * (x - c d) ^ 2)) 1 (x.ofLp 1) * (fun d x => rexp (-a * (x - c d) ^ 2)) 2 (x.ofLp 2) -/ positivity
lemma one3 {f:Ve} (h:∀d < 3,0 ≤ f d∧f d ≤ 1) {d} (hd:d < 3) : f 0*f 1*f 2 ≤ f d := by
  obtain ⟨a,a'⟩ := h 0 l0; obtain ⟨b,b'⟩ := h 1 l1; obtain ⟨c,c'⟩ := h 2 l2
  --> a : 0 ≤ f 0;  a' : f 0 ≤ 1;  b : 0 ≤ f 1;  b' : f 1 ≤ 1;  c : 0 ≤ f 2;  c' : f 2 ≤ 1
  interval_cases d <;> nlinarith [mul_le_one₀ b' c c',mul_le_one₀ a' c c',mul_le_one₀ a' b b']
lemma G3_le {a} (h:0 ≤ a) (c x) (k:Fin 3) : G3 a c x ≤ ga a (c k) (x k) := by
  have := one3 (f:=fun d => ga a (c d) (x (Fin.ofNat 3 d))) (fun d _ => ⟨(ga_pos _ _ _).le,ga_le h _ _⟩) k.2
  --> this : ga a (c 0) (x.ofLp (Fin.ofNat 3 0)) * ga a (c 1) (x.ofLp (Fin.ofNat 3 1)) * ga a (c 2) (x.ofLp (Fin.ofNat 3 2)) ≤ ga a (c ↑k) (x.ofLp (Fin.ofNat 3 ↑k))
  fin_cases k <;> exact this
namespace Gr
variable (G:Gr) {u:(Space → ℝ)} {m:ℕ}
def gb (ng:ℕ) (a:ℝ) (c:Ve) : Ma := fun d i => gB ng a (c d) (G.t d i) (G.t d (i+1))
lemma term (hm:m < tot G.N) (hu:Slow u) {a z:ℝ} (ha:0 < a) (c:Ve) (ng:ℕ) (hz:(if ng=1 then -1 else 1)* |z|=z) {d} (hd:d < 3) :
    z*(sp G.N (G.gb ng a c) m*G.U u m^2)-(if ng=1 then 3*|z| *max (G.gb ng a c d (ix G.N d m)) (gM a (c d) (G.t d (ix G.N d m)) (G.t d (ix G.N d m+1))) else 0)*((∫x,G.cl m x*u x^2)-G.U u m^2) ≤ z*∫x,G.cl m x*(G3 a c x*u x^2) := by
  have lt d hd := G.mo d hd _ (ix_lt hm hd)
  --> lt : ∀ d < 3, G.t d (ix G.N d m) < G.t d (ix G.N d m + 1)
  have z0 := abs_nonneg z
  --> z0 : 0 ≤ |z|
  generalize |z|=y at *; subst hz
  --> y : ℝ;  z0 : 0 ≤ y
  --> ⊢ (if ng = 1 then -1 else 1) * y * … - (if ng = 1 then 3 * y * … else 0) * … ≤ (if ng = 1 then -1 else 1) * y * …
  split_ifs with e
  --> e : ng = 1  ⊢ -1 * y * … - … * … ≤ -1 * y * …
  · subst e
    --> ⊢ -1 * y * (sp G.N (G.gb 1 a c) m * G.U u m ^ 2) - 3 * y * max (G.gb 1 a c d (ix G.N d m)) … * … ≤ …
    have B d hd := gB1 ha (lt d hd) (c d)
    --> B : ∀ d < 3, 0 < gB 1 a (c d) (G.t d (ix G.N d m)) (G.t d (ix G.N d m + 1)) ∧ gB 1 a (c d) (G.t d (ix G.N d m)) (G.t d (ix G.N d m + 1)) ≤ 1 ∧ ∫ (x : ℝ), iv (G.t d (ix G.N d m)) (G.t d (ix G.N d m + 1)) x * ga a (c d) x ^ 2 ≤ gB 1 a (c d) (G.t d (ix G.N d m)) (G.t d (ix G.N d m + 1)) ^ 2 * (G.t d (ix G.N d m + 1) - G.t d (ix G.N d m))
    have := G.up hm hu (G3_slow ha.le c) (l:=sp G.N (G.gb 1 a c) m) (M:=max (G.gb 1 a c d (ix G.N d m)) (gM a (c d) (G.t d (ix G.N d m)) (G.t d (ix G.N d m+1)))) (mul_pos (mul_pos (B 0 l0).1 (B 1 l1).1) (B 2 l2).1)
      (le_max_of_le_left (one3 (f:=fun d => G.gb 1 a c d (ix G.N d m)) (fun d hd => gB0 ha (lt d hd) _ _) hd)) ?_
      fun x hx => le_max_of_le_right ((G3_le ha.le c x ⟨d,hd⟩).trans (ga_M ha.le (hx ⟨d,hd⟩).1 (hx ⟨d,hd⟩).2.le _))
    --> this : ∫ (x : Space), G.cl m x * (G3 a c x * u x ^ 2) ≤ sp G.N (G.gb 1 a c) m * G.U u m ^ 2 + 3 * max (G.gb 1 a c d (ix G.N d m)) (gM a (c d) (G.t d (ix G.N d m)) (G.t d (ix G.N d m + 1))) * ((∫ (x : Space), G.cl m x * u x ^ 2) - G.U u m ^ 2)
    · linarith [mul_le_mul_of_nonneg_left this z0]
    --> ⊢ ∫ (x : Space), G.cl m x * G3 a c x ^ 2 ≤ sp G.N (G.gb 1 a c) m ^ 2 * G.rt m ^ 2
    have e x : G3 a c x^2=S3 (fun d t => ga a (c d) t^2) x := by simp only [G3,S3,mul_pow]
    have p l h c : 0 ≤ ∫x,iv l h x*ga a c x^2 := integral_nonneg fun x => mul_nonneg (iv_nn _ _ _) (sq_nonneg _)
    simp only [e,cl_S3,G.r2 hm]
    --> ⊢ sp G.N (fun d a_1 => ∫ (t : ℝ), ch (G.t d) a_1 t * ga a (c d) t ^ 2) m ≤ sp G.N (G.gb 1 a c) m ^ 2 * sp G.N (fun d => hh (G.t d)) m
    refine (mul_le_mul_of_nonneg (mul_le_mul_of_nonneg (B 0 l0).2.2 (B 1 l1).2.2 (p _ _ _) ((p _ _ _).trans (B 1 l1).2.2)) (B 2 l2).2.2 (mul_nonneg (p _ _ _) (p _ _ _)) ((p _ _ _).trans (B 2 l2).2.2)).trans_eq ?_
    --> ⊢ gB 1 a (c 0) (G.t 0 (ix G.N 0 m)) (G.t 0 (ix G.N 0 m + 1)) ^ 2 * (G.t 0 (ix G.N 0 m + 1) - G.t 0 (ix G.N 0 m)) * (gB 1 a (c 1) (G.t 1 (ix G.N 1 m)) (G.t 1 (ix G.N 1 m + 1)) ^ 2 * (G.t 1 (ix G.N 1 m + 1) - G.t 1 (ix G.N 1 m))) * (gB 1 a (c 2) (G.t 2 (ix G.N 2 m)) (G.t 2 (ix G.N 2 m + 1)) ^ 2 * (G.t 2 (ix G.N 2 m + 1) - G.t 2 (ix G.N 2 m))) = …
    simp only [sp,gb,hh]; /-> ⊢ … = (gB 1 a (c 0) (G.t 0 (ix G.N 0 m)) (G.t 0 (ix G.N 0 m + 1)) * gB 1 a (c 1) (G.t 1 (ix G.N 1 m)) (G.t 1 (ix G.N 1 m + 1)) * gB 1 a (c 2) (G.t 2 (ix G.N 2 m)) (G.t 2 (ix G.N 2 m + 1))) ^ 2 * ((G.t 0 (ix G.N 0 m + 1) - G.t 0 (ix G.N 0 m)) * (G.t 1 (ix G.N 1 m + 1) - G.t 1 (ix G.N 1 m)) * (G.t 2 (ix G.N 2 m + 1) - G.t 2 (ix G.N 2 m))) -/ ring
  --> e : ¬ng = 1  ⊢ 1 * y * … - 0 * … ≤ 1 * y * …
  · choose! k k1 k2 k3 using fun d hd => chord ha (lt d hd) e (c d)
    --> k : ℕ → ℝ → ℝ;  k1 : ∀ d < 3, Slow (k d)
    --> k2 : ∀ d < 3, gB ng a (c d) (G.t d (ix G.N d m)) (G.t d (ix G.N d m + 1)) * ∫ (x : ℝ), iv (G.t d (ix G.N d m)) (G.t d (ix G.N d m + 1)) x * k d x = G.t d (ix G.N d m + 1) - G.t d (ix G.N d m)
    --> k3 : ∀ d < 3, ∀ (x : ℝ), G.t d (ix G.N d m) ≤ x ∧ x < G.t d (ix G.N d m + 1) → (ga a (c d) x)⁻¹ ≤ k d x
    have := G.lo hm hu (G3_slow ha.le c) (k:=S3 k) (((slow_co (k1 0 l0) 0).mul (slow_co (k1 1 l1) 1)).mul (slow_co (k1 2 l2) 2)) (l:=sp G.N (G.gb ng a c) m) ?_ fun x hx => ⟨G3_pos _ _ _,?_⟩
    --> this : sp G.N (G.gb ng a c) m * G.U u m ^ 2 ≤ ∫ (x : Space), G.cl m x * (G3 a c x * u x ^ 2)
    · linarith [mul_le_mul_of_nonneg_left this z0]
    --> ⊢ sp G.N (G.gb ng a c) m * ∫ (x : Space), G.cl m x * S3 k x = G.rt m ^ 2
    · rw [cl_S3,G.r2 hm]; simp only [sp,hh,gb,ch]; rw [← k2 0 l0,← k2 1 l1,← k2 2 l2]; ring
    --> x : Space
    --> hx : ∀ (k : Fin 3), G.t (↑k) (ix G.N (↑k) m) ≤ x.ofLp k ∧ x.ofLp k < G.t (↑k) (ix G.N (↑k) m + 1)
    --> ⊢ (G3 a c x)⁻¹ ≤ S3 k x
    · simp only [G3,S3_prod,← prod_inv_distrib]
      --> ⊢ ∏ x_1, (ga a (c ↑x_1) (x.ofLp x_1))⁻¹ ≤ ∏ x_1, k (↑x_1) (x.ofLp x_1)
      exact prod_le_prod (fun _ _ => (inv_pos.2 (ga_pos _ _ _)).le) fun i _ => k3 i i.2 _ (hx i)
lemma pot (hu:Test u) (J:ℕ) (a z:Ve) (c:Ma) (ng:ℕ → ℕ) (e θ:ℝ) (hθ:0 ≤ θ) (ha:∀j < J,0 < a j) (hz:∀j < J,(if ng j=1 then -1 else 1)*|z j|=z j)
    (h:∀d < 3,∀i < G.N d,e+(∑ j ∈ range (J), if ng j=1 then 3*|z j| *max (G.gb (ng j) (a j) (c j) d i) (gM (a j) (c j d) (G.t d i) (G.t d (i+1))) else 0) ≤ θ/2*(9.8/hh (G.t d) i^2)) :
    (∑ j ∈ range (J), z j*quad (tot G.N) (kr G.N G.N fun d => dg (G.gb (ng j) (a j) (c j) d)) (G.U u))+e*((∫x,G.bx x*u x^2)-dot (tot G.N) (G.U u) (G.U u)) ≤ (∑ j ∈ range (J), z j*∫x,G.bx x*(G3 (a j) (c j) x*u x^2))+θ/2*∫x,G.bx x*gradSq u x := by
  have su := hu.rapid.slow
  --> su : Slow u
  have : (∑ j ∈ range (J), z j*∫x,G.bx x*(G3 (a j) (c j) x*u x^2))=∑ j ∈ range (J), z j*∑ m ∈ range (tot G.N), ∫x,G.cl m x*(G3 (a j) (c j) x*u x^2) := by
    sc j hj; /-> j : ℕ;  hj : j < J  ⊢ z j * ∫ (x : Space), G.bx x * (G3 (a j) (c j) x * u x ^ 2) = z j * ∑ m ∈ range (tot G.N), ∫ (x : Space), G.cl m x * (G3 (a j) (c j) x * u x ^ 2) -/ rw [G.sum_int ((G3_slow (ha j hj).le _).mul (su.pow 2))]
  rw [this,G.sum_int (su.pow 2),G.sum_int hu.gradSq.rapid.slow]
  --> ⊢ … + e * ((∑ m ∈ range (tot G.N), ∫ (x : Space), G.cl m x * u x ^ 2) - dot (tot G.N) (G.U u) (G.U u)) ≤ (∑ j ∈ range J, z j * ∑ m ∈ range (tot G.N), ∫ (x : Space), G.cl m x * (G3 (a j) (c j) x * u x ^ 2)) + θ / 2 * ∑ m ∈ range (tot G.N), ∫ (x : Space), G.cl m x * gradSq u x
  simp only [kr_dg,quad_dg,dot,← sum_sub_distrib,mul_sum]; rw [sum_comm,sum_comm (s:=range J),← sum_add_distrib,← sum_add_distrib]
  --> ⊢ ∑ x ∈ range (tot G.N), (∑ x_1 ∈ range J, z x_1 * (sp G.N (G.gb (ng x_1) (a x_1) (c x_1)) x * G.U u x ^ 2) + e * ((∫ (x_1 : Space), G.cl x x_1 * u x_1 ^ 2) - G.U u x * G.U u x)) ≤ ∑ x ∈ range (tot G.N), ((∑ x_1 ∈ range J, z x_1 * ∫ (x_2 : Space), G.cl x x_2 * (G3 (a x_1) (c x_1) x_2 * u x_2 ^ 2)) + θ / 2 * ∫ (x_1 : Space), G.cl x x_1 * gradSq u x_1)
  sl m hm
  --> m : ℕ;  hm : m < tot G.N
  --> ⊢ ∑ x ∈ range J, z x * (sp G.N (G.gb (ng x) (a x) (c x)) m * G.U u m ^ 2) + e * ((∫ (x : Space), G.cl m x * u x ^ 2) - G.U u m * G.U u m) ≤ (∑ x ∈ range J, z x * ∫ (x_1 : Space), G.cl m x_1 * (G3 (a x) (c x) x_1 * u x_1 ^ 2)) + θ / 2 * ∫ (x : Space), G.cl m x * gradSq u x
  obtain ⟨d,hd,mx⟩ := exists_max_image (range 3) (fun d => hh (G.t d) (ix G.N d m)) (by simp)
  --> d : ℕ;  hd : d ∈ range 3;  mx : ∀ x' ∈ range 3, hh (G.t x') (ix G.N x' m) ≤ hh (G.t d) (ix G.N d m)
  simp only [mem_range] at hd mx
  --> hd : d < 3;  mx : ∀ x' < 3, hh (G.t x') (ix G.N x' m) ≤ hh (G.t d) (ix G.N d m)
  have h1 := mul_le_mul_of_nonneg_left (G.poin hm hu mx) hθ
  --> h1 : θ * (9.8 / hh (G.t d) (ix G.N d m) ^ 2 * ((∫ (x : Space), G.cl m x * u x ^ 2) - G.U u m ^ 2)) ≤ θ * ∫ (x : Space), G.cl m x * gradSq u x
  have h2 := mul_le_mul_of_nonneg_right (h d hd _ (ix_lt hm hd)) (sub_nonneg.2 (G.jen hm su))
  --> h2 : (e + ∑ j ∈ range J, if ng j = 1 then 3 * |z j| * max (G.gb (ng j) (a j) (c j) d (ix G.N d m)) (gM (a j) (c j d) (G.t d (ix G.N d m)) (G.t d (ix G.N d m + 1))) else 0) * ((∫ (x : Space), G.cl m x * u x ^ 2) - G.U u m ^ 2) ≤ θ / 2 * (9.8 / hh (G.t d) (ix G.N d m) ^ 2) * ((∫ (x : Space), G.cl m x * u x ^ 2) - G.U u m ^ 2)
  have h3 := sum_le_sum fun j hj => G.term hm su (ha j (mem_range.1 hj)) (c j) (ng j) (hz j (mem_range.1 hj)) hd
  --> h3 : ∑ i ∈ range J, (z i * (sp G.N (G.gb (ng i) (a i) (c i)) m * G.U u m ^ 2) - (if ng i = 1 then 3 * |z i| * max (G.gb (ng i) (a i) (c i) d (ix G.N d m)) (gM (a i) (c i d) (G.t d (ix G.N d m)) (G.t d (ix G.N d m + 1))) else 0) * ((∫ (x : Space), G.cl m x * u x ^ 2) - G.U u m ^ 2)) ≤ ∑ i ∈ range J, z i * ∫ (x : Space), G.cl m x * (G3 (a i) (c i) x * u x ^ 2)
  rw [sum_sub_distrib,← sum_mul] at h3; /-> h3 : ∑ x ∈ range J, z x * (sp G.N (G.gb (ng x) (a x) (c x)) m * G.U u m ^ 2) - (∑ i ∈ range J, if ng i = 1 then … else 0) * … ≤ … -/ linarith
end Gr

end W
end
end

-- Module Kin
section
noncomputable section
open Finset QM Real
open Numerics hiding erf
set_option maxHeartbeats 1000000
namespace W
def pc (N:ℕ) (t f:Ve) (x:ℝ) : ℝ := ∑ a ∈ range (N), f a/√(hh t a)*ch t a x
lemma S3_sum (n:ℕ → ℕ) (f:ℕ → ℕ → ℝ → ℝ) (x) : S3 (fun d t => ∑ a ∈ range (n d), f d a t) x=∑ m ∈ range (tot n), S3 (fun d => f d (ix n d m)) x := by
  refine .trans ?_ (sum3 n fun a b c => f 0 a (x 0)*f 1 b (x 1)*f 2 c (x 2)).symm
  --> ⊢ … = ∑ a ∈ range (n 0), ∑ b ∈ range (n 1), ∑ c ∈ range (n 2), f 0 a (x.ofLp 0) * f 1 b (x.ofLp 1) * f 2 c (x.ofLp 2)
  simp only [← mul_sum,← sum_mul,S3]
lemma Gr.dotU (G:Gr) {u:(Space → ℝ)} (hu:Slow u) (f) : dot (tot G.N) (sp G.N f) (G.U u)=ip (S3 fun d => pc (G.N d) (G.t d) (f d)) u := by
  have : (S3 fun d => pc (G.N d) (G.t d) (f d))=fun x => ∑ m ∈ range (tot G.N), sp G.N f m/G.rt m*G.cl m x := by
    ext x; unfold pc; rw [S3_sum]; sc m hm; simp only [S3,sp,Gr.rt,Gr.cl,cb,ch]; /-> x : Space;  m : ℕ;  hm : m < tot G.N  ⊢ (long) -/ ring
  rw [this,ip_sum _ _ G.cl_r hu]; unfold dot Gr.U; /-> ⊢ ∑ i ∈ range (tot G.N), sp G.N f i * (ip (G.cl i) u / G.rt i) = ∑ i ∈ range (tot G.N), sp G.N f i / G.rt i * ip (G.cl i) u -/ sr
def ramp (l h x:ℝ) := (max l (min h x)-l)/(h-l)
def hat (t:Ve) (a:ℕ) (x:ℝ) := ramp (t a) (t (a+1)) x-ramp (t (a+1)) (t (a+1+1)) x
lemma ramp_eq {l h} (k:l < h) (x) : ramp l h x=iv l h x*((x-l)/(h-l))+if h ≤ x then 1 else 0 := by
  have := sub_pos.2 k; unfold ramp iv; /-> this : 0 < h - l  ⊢ (max l (min h x) - l) / (h - l) = (if l ≤ x ∧ x < h then 1 else 0) * ((x - l) / (h - l)) + if h ≤ x then 1 else 0 -/ grind
lemma ramp_d {l h x} (k:l < h) (h1:x≠l) (h2:x≠h) : HasDerivAt (ramp l h) (iv l h x/(h-l)) x := by
  refine (HasDerivAt.sub_const _ ?_).div_const _
  --> ⊢ HasDerivAt (fun x => max l (min h x)) (iv l h x) x
  rcases h1.lt_or_gt with a|a
  --> a : x < l
  · rw [iv,if_neg (by grind)]; /-> ⊢ HasDerivAt (fun x => max l (min h x)) 0 x -/ exact (hasDerivAt_const x l).congr_of_eventuallyEq ((eventually_lt_nhds a).mono fun y hy => by grind)
  --> a : l < x
  rcases h2.lt_or_gt with b|b
  --> b : x < h
  · rw [iv,if_pos (by grind)]; /-> ⊢ HasDerivAt (fun x => max l (min h x)) 1 x -/ exact (hasDerivAt_id' x).congr_of_eventuallyEq (((eventually_gt_nhds a).and (eventually_lt_nhds b)).mono fun y hy => by grind)
  --> b : h < x
  · rw [iv,if_neg (by grind)]; exact (hasDerivAt_const x h).congr_of_eventuallyEq ((eventually_gt_nhds b).mono fun y hy => by grind)
def hr (t:Ve) (a:ℕ) (x:ℝ) := ch t a x*((x-t a)/hh t a)
lemma hr_b {t a} (h:t a < t (a+1)) (x) : 0 ≤ hr t a x∧hr t a x ≤ ch t a x := by
  have := sub_pos.2 h
  --> this : 0 < t (a + 1) - t a
  unfold hr ch iv hh; split_ifs with e <;> simp
  --> e : t a ≤ x ∧ x < t (a + 1)  ⊢ 0 ≤ (x - t a) / (t (a + 1) - t a) ∧ (x - t a) / (t (a + 1) - t a) ≤ 1
  exact ⟨div_nonneg (by linarith) this.le,(div_le_one this).2 (by linarith)⟩
lemma hat_eq {t a} (h:t a < t (a+1)) (k:t (a+1) < t (a+1+1)) (x) : hat t a x=hr t a x+(ch t (a+1) x-hr t (a+1) x) := by
  rw [hat,ramp_eq h,ramp_eq k]; unfold hr ch hh
  --> ⊢ (iv (t a) (t (a + 1)) x * ((x - t a) / (t (a + 1) - t a)) + if t (a + 1) ≤ x then 1 else 0) - (iv (t (a + 1)) (t (a + 1 + 1)) x * ((x - t (a + 1)) / (t (a + 1 + 1) - t (a + 1))) + if t (a + 1 + 1) ≤ x then 1 else 0) = iv (t a) (t (a + 1)) x * ((x - t a) / (t (a + 1) - t a)) + (iv (t (a + 1)) (t (a + 1 + 1)) x - iv (t (a + 1)) (t (a + 1 + 1)) x * ((x - t (a + 1)) / (t (a + 1 + 1) - t (a + 1))))
  have : iv (t (a+1)) (t (a+1+1)) x=(if t (a+1) ≤ x then 1 else 0)-if t (a+1+1) ≤ x then 1 else 0 := by unfold iv; /-> ⊢ (if t (a + 1) ≤ x ∧ x < t (a + 1 + 1) then 1 else 0) = … -/ grind
  linarith
lemma hat_int {t a} (h:t a < t (a+1)) (k:t (a+1) < t (a+1+1)) : ∫x,hat t a x=(hh t a+hh t (a+1))/2 := by
  have p := sub_pos.2 h; have q := sub_pos.2 k
  --> p : 0 < t (a + 1) - t a;  q : 0 < t (a + 1 + 1) - t (a + 1)
  have e x : hat t a x=iv (t a) (t (a+1)) x*(1/hh t a*x+ -t a/hh t a)+iv (t (a+1)) (t (a+1+1)) x*(-1/hh t (a+1)*x+(1+t (a+1)/hh t (a+1))) := by
    rw [hat_eq h k]; unfold hr ch; /-> ⊢ iv (t a) (t (a + 1)) x * ((x - t a) / hh t a) + (iv (t (a + 1)) (t (a + 1 + 1)) x - iv (t (a + 1)) (t (a + 1 + 1)) x * ((x - t (a + 1)) / hh t (a + 1))) = … -/ ring
  simp only [e]; rw [integral_add (iv_ig _ _ (by fun_prop)) (iv_ig _ _ (by fun_prop)),lin_int h.le,lin_int k.le]; unfold hh; field_simp; /-> ⊢ t a + t (a + 1) + -(t a * 2) + (-(t (a + 1) + t (a + 1 + 1)) + 2 * (t (a + 1 + 1) - t (a + 1) + t (a + 1))) = t (a + 1) - t a + (t (a + 1 + 1) - t (a + 1)) -/ ring
@[fun_prop] lemma ch_slow (t a) : Slow (ch t a) := iv_slow _ _
lemma hat_slow (t a) : Slow (hat t a) := by unfold hat ramp; /-> ⊢ Slow fun x => (max (t a) (min (t (a + 1)) x) - t a) / (t (a + 1) - t a) - (max (t (a + 1)) (min (t (a + 1 + 1)) x) - t (a + 1)) / (t (a + 1 + 1) - t (a + 1)) -/ fun_prop
def Dv (t:Ve) : Ma := fun l a => (dl (l+1) a-dl l a)/√(hh t a)
def KM (N:ℕ) (t w:Ve) : Ma := lf (N-1) (Dv t) (dg fun l => w l/(hh t l+hh t (l+1)))
lemma pc_dl {N t i} (h:i < N) (x) : pc N t (dl i) x=ch t i x/√(hh t i) := by
  simp [pc,dl,ite_div,h]; /-> ⊢ (√(hh t i))⁻¹ * ch t i x = ch t i x / √(hh t i) -/ ring
lemma Gr.link (G:Gr) {u:(Space → ℝ)} (hu:Test u) (d:Fin 3) (i:ℕ → ℕ) (hi:∀k < 3,i k < G.N k) (hd:i d+1 < G.N d) :
    dot (tot G.N) (sp G.N fun k => on d (Dv (G.t d)) k (i k)) (G.U u)^2 ≤ (hh (G.t d) (i d)+hh (G.t d) (i d+1))/2*∫x,S3 (fun k => if k=d then hat (G.t k) (i k) else ch (G.t k) (i k)) x*pd (unit d) u x^2 := by
  have m1 := G.mo d d.2 _ (hi d d.2); have m2 := G.mo d d.2 _ hd
  --> m1 : G.t (↑d) (i ↑d) < G.t (↑d) (i ↑d + 1);  m2 : G.t (↑d) (i ↑d + 1) < G.t (↑d) (i ↑d + 1 + 1)
  have P k hk : 0 < hh (G.t k) (i k) := sub_pos.2 (G.mo k hk _ (hi k hk))
  have P2 : 0 < hh (G.t d) (i d+1) := sub_pos.2 m2
  have P1 := P d d.2
  --> P1 : 0 < hh (G.t ↑d) (i ↑d)
  set F := S3 (fun k => if k=d then hat (G.t k) (i k) else ch (G.t k) (i k)) with hF
  --> ⊢ … ≤ … * ∫ (x : Space), F x * pd (unit d) u x ^ 2
  let T := S3 (fun k => if k=d then fun _ => 1 else ch (G.t k) (i k))
  have sT : Slow T := S3_slow fun k => by split_ifs <;> fun_prop
  have sF : Slow F := S3_slow fun k => by split_ifs; /-> k : ℕ;  h✝ : k = ↑d  ⊢ Slow (hat (G.t k) (i k)) -/ exacts [hat_slow _ _,ch_slow _ _]
  have eF x : F x=hat (G.t d) (i d) (x d)*T x := by fin_cases d <;> simp [hF,T,S3] <;> ring
  let D (s:ℝ) := ch (G.t d) (i d) s/hh (G.t d) (i d)-ch (G.t d) (i d+1) s/hh (G.t d) (i d+1)
  have wd : WeakDeriv (unit d) F fun x => D (x d)*T x := by
    refine .of_lines sF.weight ((slow_co (f:=D) (((ch_slow _ _).div_const _).sub ((ch_slow _ _).div_const _)) d).mul sT).weight (.of_forall fun x => ?_)
    --> x : Space
    --> ⊢ (Continuous fun t => F (x + t • unit d)) ∧ {t | ¬HasDerivAt (fun t => F (x + t • unit d)) (D ((x + t • unit d).ofLp d) * T (x + t • unit d)) t}.Countable
    have a (s:ℝ) : T (x+s•unit d)=T x := by fin_cases d <;> simp [T,S3,unit]
    have b (s:ℝ) : (x+s•unit d) d=x d+s := by simp [unit]
    simp only [eF,a,b]
    --> ⊢ (Continuous fun t => hat (G.t ↑d) (i ↑d) (x.ofLp d + t) * T x) ∧ {t | ¬HasDerivAt (fun t => hat (G.t ↑d) (i ↑d) (x.ofLp d + t) * T x) (D (x.ofLp d + t) * T x) t}.Countable
    refine ⟨by unfold hat ramp; fun_prop,(Set.toFinite {G.t d (i d)-x d,G.t d (i d+1)-x d,G.t d (i d+1+1)-x d}).countable.mono fun s hs => ?_⟩
    --> s : ℝ
    --> hs : s ∈ {t | ¬HasDerivAt (fun t => hat (G.t ↑d) (i ↑d) (x.ofLp d + t) * T x) (D (x.ofLp d + t) * T x) t}
    --> ⊢ s ∈ {G.t (↑d) (i ↑d) - x.ofLp d, G.t (↑d) (i ↑d + 1) - x.ofLp d, G.t (↑d) (i ↑d + 1 + 1) - x.ofLp d}
    by_contra e; simp at e
    --> e : ¬s = G.t (↑d) (i ↑d) - x.ofLp d ∧ ¬s = G.t (↑d) (i ↑d + 1) - x.ofLp d ∧ ¬s = G.t (↑d) (i ↑d + 1 + 1) - x.ofLp d
    --> ⊢ False
    exact hs ((((ramp_d m1 (x:=x d+s) (by grind) (by grind)).sub (ramp_d m2 (by grind) (by grind))).comp_const_add (x d) s).mul_const _)
  let r (k:ℕ) := if k=d then 1 else √(hh (G.t k) (i k))
  have rp k (hk:k < 3) : 0 < r k := by have := P k hk; simp only [r]; /-> this : 0 < hh (G.t k) (i k)  ⊢ 0 < if k = ↑d then 1 else √(hh (G.t k) (i k)) -/ positivity
  have e1 x : S3 (fun k => pc (G.N k) (G.t k) (on d (Dv (G.t d)) k (i k))) x= -(D (x d)*T x)/(r 0*r 1*r 2) := by
    rw [S3_congr (g:=fun k s => if k=d then -D s else ch (G.t k) (i k) s/√(hh (G.t k) (i k)))]
    --> ⊢ S3 (fun k s => if k = ↑d then -D s else ch (G.t k) (i k) s / √(hh (G.t k) (i k))) x = …
    · clear_value D; fin_cases d <;> simp [S3,T,r] <;> ring
    --> ⊢ ∀ d_1 < 3, ∀ (t : ℝ), pc (G.N d_1) (G.t d_1) (on (↑d) (Dv (G.t ↑d)) d_1 (i d_1)) t = if d_1 = ↑d then -D t else ch (G.t d_1) (i d_1) t / √(hh (G.t d_1) (i d_1))
    intro k hk s; by_cases e:k=d
    --> k : ℕ;  hk : k < 3;  s : ℝ;  e : k = ↑d
    --> ⊢ pc (G.N k) (G.t k) (on (↑d) (Dv (G.t ↑d)) k (i k)) s = if k = ↑d then -D s else ch (G.t k) (i k) s / √(hh (G.t k) (i k))
    · subst e; simp only [on,if_true,pc,Dv,dl,div_div,sub_div,ite_div,zero_div,sub_mul,ite_mul,zero_mul,sum_sub_distrib,sum_ite_eq,mem_range,hd,hi _ hk,D,mul_self_sqrt P1.le,mul_self_sqrt P2.le]; /-> hk : ↑d < 3  ⊢ 1 / hh (G.t ↑d) (i ↑d + 1) * ch (G.t ↑d) (i ↑d + 1) s - 1 / hh (G.t ↑d) (i ↑d) * ch (G.t ↑d) (i ↑d) s = -(ch (G.t ↑d) (i ↑d) s / hh (G.t ↑d) (i ↑d) - ch (G.t ↑d) (i ↑d + 1) s / hh (G.t ↑d) (i ↑d + 1)) -/ ring
    --> k : ℕ;  hk : k < 3;  s : ℝ;  e : ¬k = ↑d
    --> ⊢ pc (G.N k) (G.t k) (on (↑d) (Dv (G.t ↑d)) k (i k)) s = if k = ↑d then -D s else ch (G.t k) (i k) s / √(hh (G.t k) (i k))
    · simp [on,e,pc_dl (hi k hk)]
  have e2 : ∫x,F x=(hh (G.t d) (i d)+hh (G.t d) (i d+1))/2*(r 0*r 1*r 2)^2 := by
    have c k hk : ∫x,ch (G.t k) (i k) x=hh (G.t k) (i k) := iv_one (G.mo k hk _ (hi k hk)).le
    rw [hF,S3_int,← hat_int m1 m2]
    --> ⊢ ((∫ (t : ℝ), (if 0 = ↑d then hat (G.t 0) (i 0) else ch (G.t 0) (i 0)) t) * ∫ (t : ℝ), (if 1 = ↑d then hat (G.t 1) (i 1) else ch (G.t 1) (i 1)) t) * ∫ (t : ℝ), (if 2 = ↑d then hat (G.t 2) (i 2) else ch (G.t 2) (i 2)) t = (∫ (x : ℝ), hat (G.t ↑d) (i ↑d) x) * (r 0 * r 1 * r 2) ^ 2
    fin_cases d <;> simp [r,c,mul_pow,(P 0 l0).le,(P 1 l1).le,(P 2 l2).le] <;> ring
  have R := mul_pos (mul_pos (rp 0 l0) (rp 1 l1)) (rp 2 l2)
  --> R : 0 < r 0 * r 1 * r 2
  have L : 0 < (hh (G.t d) (i d)+hh (G.t d) (i d+1))/2 := by positivity
  have F0 x : 0 ≤ F x := by
    rw [eF,hat_eq m1 m2]; refine mul_nonneg (by linarith [(hr_b m1 (x d)).1,(hr_b m2 (x d)).2]) ?_
    --> ⊢ 0 ≤ T x
    simp only [T,S3_prod]; /-> ⊢ 0 ≤ ∏ x_1, (if ↑x_1 = ↑d then fun x => 1 else ch (G.t ↑x_1) (i ↑x_1)) (x.ofLp x_1) -/ exact prod_nonneg fun k _ => by split_ifs; simp; /-> k : Fin 3;  x✝ : k ∈ univ;  h✝ : ¬↑k = ↑d  ⊢ 0 ≤ ch (G.t ↑k) (i ↑k) (x.ofLp k) -/ exact iv_nn _ _ _
  rw [G.dotU hu.rapid.slow,ip]; simp only [e1,div_mul_eq_mul_div,neg_mul,integral_div,integral_neg]
  --> ⊢ ((-∫ (a : Space), D (a.ofLp d) * T a * u a) / (r 0 * r 1 * r 2)) ^ 2 ≤ (… * …) / 2
  rw [← wd.by_parts u hu,← div_mul_eq_mul_div]
  --> ⊢ ((∫ (x : Space), F x * pd (unit d) u x) / (r 0 * r 1 * r 2)) ^ 2 ≤ … / 2 * …
  generalize r 0*r 1*r 2=q at *; generalize (hh (G.t d) (i d)+hh (G.t d) (i d+1))/2=l at *
  --> q : ℝ
  --> e1 : ∀ (x : Space), S3 (fun k => pc (G.N k) (G.t k) (on (↑d) (Dv (G.t ↑d)) k (i k))) x = -(D (x.ofLp d) * T x) / q
  --> R : 0 < q;  l : ℝ;  L : 0 < l;  e2 : ∫ (x : Space), F x = l * q ^ 2
  --> ⊢ ((∫ (x : Space), F x * pd (unit d) u x) / q) ^ 2 ≤ l * ∫ (x : Space), F x * pd (unit d) u x ^ 2
  have iF : Integrable F := .of_integral_ne_zero (by rw [e2]; /-> ⊢ l * q ^ 2 ≠ 0 -/ positivity)
  clear_value F
  have k (z:ℝ) : ∫x,2*z*(F x*pd (unit d) u x)-z^2*F x ≤ ∫x,F x*pd (unit d) u x^2 :=
    integral_mono (.sub (by fun_prop) (iF.const_mul _)) (by fun_prop) fun x => by dsimp only; /-> z : ℝ;  x : Space  ⊢ 2 * z * (F x * pd (unit d) u x) - z ^ 2 * F x ≤ F x * pd (unit d) u x ^ 2 -/ nlinarith [mul_nonneg (F0 x) (sq_nonneg (pd (unit d) u x-z))]
  have k := k ((∫x,F x*pd (unit d) u x)/(l*q^2))
  --> k : ∫ (x : Space), 2 * ((∫ (x : Space), F x * pd (unit d) u x) / (l * q ^ 2)) * (F x * pd (unit d) u x) - ((∫ (x : Space), F x * pd (unit d) u x) / (l * q ^ 2)) ^ 2 * F x ≤ …
  rw [integral_sub (by fun_prop) (iF.const_mul _),integral_const_mul,integral_const_mul,e2] at k
  --> k : (… * ∫ (a : Space), F a * pd (unit d) u a) - … * (l * q ^ 2) ≤ …
  refine le_trans (le_of_eq ?_) (mul_le_mul_of_nonneg_left k L.le); field_simp; /-> ⊢ (∫ (x : Space), F x * pd (unit d) u x) ^ 2 = (∫ (x : Space), F x * pd (unit d) u x) ^ 2 * (2 - 1) -/ ring
lemma hat_sum {N t} (h:Mo N t) (h0:0 < N) {w:Ve} {V:ℝ → ℝ} (V0:∀x,0 ≤ V x) (hw:∀l < N-1,∀x,t l ≤ x → x ≤ t (l+1+1) → w l ≤ V x) (x) :
    ∑ l ∈ range (N-1), w l*hat t l x ≤ V x*iv (t 0) (t N) x := by
  obtain ⟨M,rfl⟩ : ∃M,N=M+1 := ⟨N-1,by omega⟩
  --> ⊢ ∑ l ∈ range (M + 1 - 1), w l * hat t l x ≤ V x * iv (t 0) (t (M + 1)) x
  rw [Nat.add_sub_cancel] at *
  --> hw : ∀ l < M, ∀ (x : ℝ), t l ≤ x → x ≤ t (l + 1 + 1) → w l ≤ V x
  --> ⊢ ∑ l ∈ range M, w l * hat t l x ≤ V x * iv (t 0) (t (M + 1)) x
  trans ∑ l ∈ range (M), V x*(hr t l x+(ch t (l+1) x-hr t (l+1) x))
  --> ⊢ ∑ l ∈ range M, w l * hat t l x ≤ ∑ l ∈ range M, V x * (hr t l x + (ch t (l + 1) x - hr t (l + 1) x))
  · sl l hl; have m1 := h l (by omega); have m2 := h (l+1) (by omega)
    --> l : ℕ;  hl : l < M;  m1 : t l < t (l + 1);  m2 : t (l + 1) < t (l + 1 + 1)
    --> ⊢ w l * hat t l x ≤ V x * (hr t l x + (ch t (l + 1) x - hr t (l + 1) x))
    rw [hat_eq m1 m2]; by_cases e:t l ≤ x∧x ≤ t (l+1+1)
    --> e : t l ≤ x ∧ x ≤ t (l + 1 + 1)
    --> ⊢ w l * (hr t l x + (ch t (l + 1) x - hr t (l + 1) x)) ≤ V x * (hr t l x + (ch t (l + 1) x - hr t (l + 1) x))
    · exact mul_le_mul_of_nonneg_right (hw l hl x e.1 e.2) (by linarith [(hr_b m1 x).1,(hr_b m2 x).2])
    --> e : ¬(t l ≤ x ∧ x ≤ t (l + 1 + 1))
    --> ⊢ w l * (hr t l x + (ch t (l + 1) x - hr t (l + 1) x)) ≤ V x * (hr t l x + (ch t (l + 1) x - hr t (l + 1) x))
    · have : ch t l x=0∧ch t (l+1) x=0 := by unfold ch iv; /-> ⊢ (if t l ≤ x ∧ x < t (l + 1) then 1 else 0) = 0 ∧ (if t (l + 1) ≤ x ∧ x < t (l + 1 + 1) then 1 else 0) = 0 -/ grind
      simp [hr,this]
  --> ⊢ ∑ l ∈ range M, V x * (hr t l x + (ch t (l + 1) x - hr t (l + 1) x)) ≤ V x * iv (t 0) (t (M + 1)) x
  rw [← mul_sum,← h.sum,sum_range_succ']; refine mul_le_mul_of_nonneg_left ?_ (V0 x)
  --> ⊢ ∑ i ∈ range M, (hr t i x + (ch t (i + 1) x - hr t (i + 1) x)) ≤ ∑ k ∈ range M, ch t (k + 1) x + ch t 0 x
  have := sum_range_sub (hr t · x) M
  --> this : ∑ i ∈ range M, (hr t (i + 1) x - hr t i x) = hr t M x - hr t 0 x
  simp only [sum_add_distrib,sum_sub_distrib] at *
  --> this : ∑ x_1 ∈ range M, hr t (x_1 + 1) x - ∑ x_1 ∈ range M, hr t x_1 x = hr t M x - hr t 0 x
  --> ⊢ ∑ x_1 ∈ range M, hr t x_1 x + (∑ x_1 ∈ range M, ch t (x_1 + 1) x - ∑ x_1 ∈ range M, hr t (x_1 + 1) x) ≤ ∑ x_1 ∈ range M, ch t (x_1 + 1) x + ch t 0 x
  linarith [(hr_b (h 0 h0) x).2,(hr_b (h M (by omega)) x).1]
lemma Gr.kin (G:Gr) {u:(Space → ℝ)} (hu:Test u) (d:Fin 3) (h0:0 < G.N d) {w:Ve} {V:ℝ → ℝ} (sV:Slow V) (V0:∀x,0 ≤ V x) (w0:∀l < G.N d-1,0 ≤ w l) (hw:∀l < G.N d-1,∀x,G.t d l ≤ x → x ≤ G.t d (l+1+1) → w l ≤ V x) :
    quad (tot G.N) (kr G.N G.N (on d (KM (G.N d) (G.t d) w))) (G.U u) ≤ (∫x,G.bx x*V (x d)*pd (unit d) u x^2)/2 := by
  let M (k:ℕ) := if k=d then G.N k-1 else G.N k
  rw [kr_congr (B:=fun k => lf (M k) (on d (Dv (G.t d)) k) (dg (fun l => if k=d then w l/(hh (G.t d) l+hh (G.t d) (l+1)) else 1))),kr_lf,quad_lf,kr_dg,quad_dg]
  swap
  --> ⊢ ∀ d_1 < 3, ∀ a < G.N d_1, ∀ b < G.N d_1, on (↑d) (KM (G.N ↑d) (G.t ↑d) w) d_1 a b = lf (M d_1) (on (↑d) (Dv (G.t ↑d)) d_1) (dg fun l => if d_1 = ↑d then w l / (hh (G.t ↑d) l + hh (G.t ↑d) (l + 1)) else 1) a b
  · intro k hk a ha b hb; by_cases h:k=d; simp [on,h,KM,M]; /-> k : ℕ;  hk : k < 3;  a : ℕ;  ha : a < G.N k;  b : ℕ;  hb : b < G.N k;  h : ¬k = ↑d  ⊢ on (↑d) (KM (G.N ↑d) (G.t ↑d) w) k a b = lf (M k) (on (↑d) (Dv (G.t ↑d)) k) (dg fun l => if k = ↑d then … else 1) a b -/ simp [on,h,lf_dg,dl,hb,eq_comm,M]
  --> ⊢ ∑ i ∈ range (tot M), sp M (fun k l => if k = ↑d then w l / (hh (G.t ↑d) l + hh (G.t ↑d) (l + 1)) else 1) i * mv (tot G.N) (kr M G.N (on (↑d) (Dv (G.t ↑d)))) (G.U u) i ^ 2 ≤ …
  let f (k a:ℕ) (s:ℝ) := if k=d then w a*hat (G.t k) a s else ch (G.t k) a s
  have sf m : Slow (S3 fun k => f k (ix M k m)) := S3_slow fun k => .ite ((hat_slow _ _).const_mul _) (ch_slow _ _)
  have sv := slow_co sV d
  --> sv : Slow fun x => V (x.ofLp d)
  trans (∑ m ∈ range (tot M), ∫x,S3 (fun k => f k (ix M k m)) x*pd (unit d) u x^2)/2
  --> ⊢ … ≤ (∑ m ∈ range (tot M), ∫ (x : Space), S3 (fun k => f k (ix M k m)) x * pd (unit d) u x ^ 2) / 2
  · rw [sum_div]; sl m hm
    --> m : ℕ;  hm : m < tot M
    --> ⊢ sp M … m * mv (tot G.N) (kr M G.N (on (↑d) (Dv (G.t ↑d)))) (G.U u) m ^ 2 ≤ (∫ (x : Space), …) / 2
    have hd : ix M d m < G.N d-1 := by simpa [M] using ix_lt hm d.2
    have := G.link hu d (ix M · m) (fun k hk => (ix_lt hm hk).trans_le (by simp only [M]; grind)) (by omega)
    --> this : dot (tot G.N) (sp G.N fun k => on (↑d) (Dv (G.t ↑d)) k (ix M k m)) (G.U u) ^ 2 ≤ (hh (G.t ↑d) (ix M (↑d) m) + hh (G.t ↑d) (ix M (↑d) m + 1)) / 2 * ∫ (x : Space), S3 (fun k => if k = ↑d then hat (G.t k) (ix M k m) else ch (G.t k) (ix M k m)) x * pd (unit d) u x ^ 2
    have p : 0 < hh (G.t d) (ix M d m)+hh (G.t d) (ix M d m+1) := add_pos (sub_pos.2 (G.mo d d.2 _ (by omega))) (sub_pos.2 (G.mo d d.2 _ (by omega)))
    have e (v:Ve) : sp M (fun k l => if k=d then v l else 1) m=v (ix M d m) := by clear_value M; fin_cases d <;> simp [sp]
    have e2 x : S3 (fun k => f k (ix M k m)) x=w (ix M d m)*S3 (fun k => if k=d then hat (G.t k) (ix M k m) else ch (G.t k) (ix M k m)) x := by
      clear_value M; fin_cases d <;> simp [S3,f] <;> ring
    rw [e]; refine (mul_le_mul_of_nonneg_left this (div_nonneg (w0 _ hd) p.le)).trans_eq ?_
    --> ⊢ w (ix M (↑d) m) / (hh (G.t ↑d) (ix M (↑d) m) + hh (G.t ↑d) (ix M (↑d) m + 1)) * ((hh (G.t ↑d) (ix M (↑d) m) + hh (G.t ↑d) (ix M (↑d) m + 1)) / 2 * ∫ (x : Space), S3 (fun k => if k = ↑d then hat (G.t k) (ix M k m) else ch (G.t k) (ix M k m)) x * pd (unit d) u x ^ 2) = …
    simp only [e2,mul_assoc,integral_const_mul]; generalize (integral (volume:Measure Space) _:ℝ)=z; /-> z : ℝ  ⊢ … * (… * z) = w (ix M (↑d) m) * z / 2 -/ field_simp
  --> ⊢ (∑ m ∈ range (tot M), ∫ (x : Space), S3 (fun k => f k (ix M k m)) x * pd (unit d) u x ^ 2) / 2 ≤ …
  have rp := ((hu.pd (unit d)).pow 2).rapid
  --> rp : Rapid fun x => pd (unit d) u x ^ 2
  rw [← integral_finsetSum _ fun m _ => (rp.slow_mul (sf m)).integrable]
  --> ⊢ (∫ (a : Space), ∑ i ∈ range (tot M), S3 (fun k => f k (ix M k i)) a * pd (unit d) u a ^ 2) / 2 ≤ …
  refine div_le_div_of_nonneg_right (integral_mono (integrable_finsetSum _ fun m _ => (rp.slow_mul (sf m)).integrable) (rp.slow_mul (G.bx_r.slow.mul sv)).integrable fun x => ?_) two_pos.le
  --> x : Space  ⊢ ∑ i ∈ range (tot M), S3 (fun k => f k (ix M k i)) x * pd (unit d) u x ^ 2 ≤ …
  dsimp only; rw [← sum_mul,← S3_sum]; refine mul_le_mul_of_nonneg_right ?_ (sq_nonneg _)
  --> ⊢ S3 (fun d t => ∑ a ∈ range (M d), f d a t) x ≤ G.bx x * V (x.ofLp d)
  have := hat_sum (G.mo d d.2) h0 V0 hw (x d)
  --> this : ∑ l ∈ range (G.N ↑d - 1), w l * hat (G.t ↑d) l (x.ofLp d) ≤ V (x.ofLp d) * iv (G.t (↑d) 0) (G.t (↑d) (G.N ↑d)) (x.ofLp d)
  have p (a b:Fin 3) := mul_le_mul_of_nonneg_left this (mul_nonneg (iv_nn (G.t a 0) (G.t a (G.N a)) (x a)) (iv_nn (G.t b 0) (G.t b (G.N b)) (x b)))
  --> p : ∀ (a b : Fin 3), iv (G.t (↑a) 0) (G.t (↑a) (G.N ↑a)) (x.ofLp a) * iv (G.t (↑b) 0) (G.t (↑b) (G.N ↑b)) (x.ofLp b) * ∑ l ∈ range (G.N ↑d - 1), w l * hat (G.t ↑d) l (x.ofLp d) ≤ iv (G.t (↑a) 0) (G.t (↑a) (G.N ↑a)) (x.ofLp a) * iv (G.t (↑b) 0) (G.t (↑b) (G.N ↑b)) (x.ofLp b) * (V (x.ofLp d) * iv (G.t (↑d) 0) (G.t (↑d) (G.N ↑d)) (x.ofLp d))
  have p := p (d+1) (d+2)
  --> p : iv (G.t (↑(d + 1)) 0) (G.t (↑(d + 1)) (G.N ↑(d + 1))) (x.ofLp (d + 1)) * iv (G.t (↑(d + 2)) 0) (G.t (↑(d + 2)) (G.N ↑(d + 2))) (x.ofLp (d + 2)) * … ≤ iv (G.t (↑(d + 1)) 0) (G.t (↑(d + 1)) (G.N ↑(d + 1))) (x.ofLp (d + 1)) * iv (G.t (↑(d + 2)) 0) (G.t (↑(d + 2)) (G.N ↑(d + 2))) (x.ofLp (d + 2)) * …
  fin_cases d <;> simp [S3,f,M,Gr.bx,cb,(G.mo 0 l0).sum,(G.mo 1 l1).sum,(G.mo 2 l2).sum] at p ⊢ <;> linarith

end W
end
end

-- Module Ba
section
noncomputable section
open Finset QM Real
open Numerics hiding erf
set_option maxHeartbeats 1000000
namespace W
def sx (σ d:ℕ) : ℝ := if (d=0∧σ/2=1)∨(d=1∧σ%2=1) then -1 else 1
lemma sx_sq (σ d) : sx σ d*sx σ d=1 := by unfold sx; /-> ⊢ ((if d = 0 ∧ σ / 2 = 1 ∨ d = 1 ∧ σ % 2 = 1 then -1 else 1) * if d = 0 ∧ σ / 2 = 1 ∨ d = 1 ∧ σ % 2 = 1 then -1 else 1) = 1 -/ split_ifs <;> simp
def Rf (σ:ℕ) (x:Space) : Space := .toLp 2 fun k => sx σ k*x k
@[simp] lemma Rf_ap (σ x k) : Rf σ x k=sx σ k*x k := rfl
@[simp] lemma Rf_Rf (σ x) : Rf σ (Rf σ x)=x := by ext k; /-> k : Fin 3  ⊢ (Rf σ (Rf σ x)).ofLp k = x.ofLp k -/ simp [← mul_assoc,sx_sq]
def RL (σ:ℕ) : Space ≃ₗᵢ[ℝ] Space where
  toFun := Rf σ
  invFun := Rf σ
  left_inv := Rf_Rf σ
  right_inv := Rf_Rf σ
  map_add' x y := by ext; /-> i✝ : Fin 3  ⊢ (Rf σ (x + y)).ofLp i✝ = (Rf σ x + Rf σ y).ofLp i✝ -/ simp [mul_add]
  map_smul' c x := by ext; simp; /-> i✝ : Fin 3  ⊢ sx σ ↑i✝ * (c * x.ofLp i✝) = c * (sx σ ↑i✝ * x.ofLp i✝) -/ ring
  norm_map' x := by
    --> ⊢ ‖{ toFun := Rf σ, map_add' := ⋯, map_smul' := ⋯, invFun := Rf σ, left_inv := ⋯, right_inv := ⋯ } x‖ = ‖x‖
    show ‖Rf σ x‖=_
    --> ⊢ ‖Rf σ x‖ = ‖x‖
    simp only [EuclideanSpace.norm_eq,norm_eq_abs,sq_abs,Rf_ap,mul_pow,sq (sx _ _),sx_sq,one_mul]
def rf (σ:ℕ) (f:(Space → ℝ)) : (Space → ℝ) := fun x => f (Rf σ x)
lemma Rf_int (σ) (f:(Space → ℝ)) : ∫x,f (Rf σ x)=∫x,f x := MeasureTheory.integral_comp (RL σ) f
lemma ip_rf (σ f g) : ip (rf σ f) g=ip f (rf σ g) := by rw [ip,← Rf_int σ]; /-> ⊢ ∫ (x : Space), rf σ f (Rf σ x) * g (Rf σ x) = ip f (rf σ g) -/ simp [ip,rf]
@[simp] lemma rf_rf (σ f) : rf σ (rf σ f)=f := by ext; /-> x✝ : Space  ⊢ rf σ (rf σ f) x✝ = f x✝ -/ simp [rf]
lemma rf_rapid {f:(Space → ℝ)} (h:Rapid f) (σ) : Rapid (rf σ f) := ⟨h.measurable.comp (RL σ).continuous.measurable,fun n => (h.decay n).imp fun C k x => by
  --> ⊢ (1 + ‖x‖) ^ n * |rf σ f x| ≤ C
  have := k (RL σ x); /-> this : (1 + ‖(RL σ) x‖) ^ n * |f ((RL σ) x)| ≤ C -/ rwa [(RL σ).norm_map] at this⟩
lemma rf_test {f:(Space → ℝ)} (h:Test f) (σ) : Test (rf σ f) := ⟨h.smooth.comp (RL σ).contDiff,h.compact.comp_homeomorph (RL σ).toHomeomorph⟩
lemma rf_grad (σ) (f:(Space → ℝ)) : ∫x,gradSq (rf σ f) x=∫x,gradSq f x := by
  rw [← Rf_int σ (gradSq f)]; ic x; sc k hk
  --> x : Space;  k : Fin 3;  hk : k ∈ univ  ⊢ pd (unit k) (rf σ f) x ^ 2 = pd (unit k) f (Rf σ x) ^ 2
  have : pd (unit k) (rf σ f) x=pd (sx σ k•unit k) f (Rf σ x) := by
    refine (congrArg (· (unit k)) ((RL σ).toContinuousLinearEquiv.comp_right_fderiv (f:=f) (x:=x))).trans (congrArg (fderiv ℝ f (Rf σ x)) ?_)
    --> ⊢ ↑↑↑(RL σ) (unit k) = sx σ ↑k • unit k
    ext j; show sx σ j*unit k j=_; /-> j : Fin 3  ⊢ sx σ ↑j * (unit k).ofLp j = (sx σ ↑k • unit k).ofLp j -/ by_cases e:j=k <;> simp [unit,e]
  rw [this]; /-> ⊢ pd (sx σ ↑k • unit k) f (Rf σ x) ^ 2 = pd (unit k) f (Rf σ x) ^ 2 -/ simp [pd,mul_pow,sq (sx _ _),sx_sq]
lemma rf_S3 (σ f) : rf σ (S3 f)=S3 fun d t => f d (sx σ d*t) := rfl
lemma ga_sx (σ d a c t) : ga a c (sx σ d*t)=ga a (sx σ d*c) t := by unfold ga sx; /-> ⊢ rexp (-a * ((if d = 0 ∧ σ / 2 = 1 ∨ d = 1 ∧ σ % 2 = 1 then -1 else 1) * t - c) ^ 2) = rexp (-a * (t - (if d = 0 ∧ σ / 2 = 1 ∨ d = 1 ∧ σ % 2 = 1 then -1 else 1) * c) ^ 2) -/ split_ifs <;> congr 1 <;> ring
lemma G3_Rf (σ a c x) : G3 a c (Rf σ x)=G3 a (fun d => sx σ d*c d) x := by
  show S3 (fun d t => ga a (c d) (sx σ d*t)) x=_; simp only [ga_sx]; /-> ⊢ S3 (fun d t => ga a (sx σ d * c d) t) x = G3 a (fun d => sx σ d * c d) x -/ rfl
lemma S3_ae {f g:ℕ → ℝ → ℝ} (h:∀d < 3,∀ᵐt,f d t=g d t) : ∀ᵐx,S3 f x=S3 g x := by
  have k (d:Fin 3) : ∀ᵐx:Space,f d (x d)=g d (x d) := ((Measure.quasiMeasurePreserving_eval (fun _:Fin 3 => (volume:Measure ℝ)) d).comp (PiLp.volume_preserving_ofLp _).quasiMeasurePreserving).ae (h d d.2)
  filter_upwards [ae_all_iff.2 k] with x hx; /-> x : Space;  hx : ∀ (i : Fin 3), f (↑i) (x.ofLp i) = g (↑i) (x.ofLp i) -/ simp only [S3_prod,hx]
lemma iv_neg (a b) : ∀ᵐt,iv a b (-t)=iv (-b) (-a) t := by
  filter_upwards [volume.ae_ne (-a),volume.ae_ne (-b)] with t h k; unfold iv; /-> t : ℝ;  h : t ≠ -a;  k : t ≠ -b  ⊢ (if a ≤ -t ∧ -t < b then 1 else 0) = if -b ≤ t ∧ t < -a then 1 else 0 -/ grind
structure Bs extends Gr where
  n : ℕ → ℕ
  E : ℕ → Ma
  par : ℕ → ℕ → ℕ
  O : ∀d < 3,Orth (n d) (N d) (E d)
  ts : ∀d < 2,∀a < N d+1,t d (N d-a)= -t d a
  es : ∀d < 2,∀k < n d,∀a < N d,E d k (N d-1-a)=(-1)^par d k*E d k a
namespace Bs
variable (B:Bs) {u f:(Space → ℝ)} {m:ℕ}
def cf (u:(Space → ℝ)) : Ve := mv (tot B.N) (kr B.n B.N B.E) (B.U u)
def TF (v:Ve) : (Space → ℝ) := fun x => ∑ m ∈ range (tot B.N), tv (tot B.n) (kr B.n B.N B.E) v m/B.rt m*B.cl m x
def rh (f g:(Space → ℝ)) := (∫x,B.bx x*(f x*g x))-dot (tot B.n) (B.cf f) (B.cf g)
def sg (σ:ℕ) : Ve := sp B.n fun d k => sx σ d^B.par d k
def In (f:(Space → ℝ)) := ∀x,B.bx x*f x=f x
@[fun_prop] lemma TF_r (v) : Rapid (B.TF v) := by unfold TF; /-> ⊢ Rapid fun x => ∑ m ∈ range (tot B.N), tv (tot B.n) (kr B.n B.N B.E) v m / B.rt m * B.cl m x -/ fun_prop
lemma ip_TF (hu:Rapid u) (v) : ip (B.TF v) u=dot (tot B.n) v (B.cf u) := by
  unfold TF; rw [ip_sum _ _ B.cl_r hu.slow,cf,← dot_tv]; sc m hm; rw [Gr.U]; /-> m : ℕ;  hm : m < tot B.N  ⊢ tv (tot B.n) (kr B.n B.N B.E) v m / B.rt m * ip (B.cl m) u = tv (tot B.n) (kr B.n B.N B.E) v m * (ip (B.cl m) u / B.rt m) -/ ring
lemma cl_TF (hm:m < tot B.N) (v x) : B.cl m x*B.TF v x=tv (tot B.n) (kr B.n B.N B.E) v m/B.rt m*B.cl m x := by
  rw [TF,mul_sum,sum_congr rfl fun k hk => by rw [mul_left_comm,B.cl_mul hm (mem_range.1 hk)]]; /-> ⊢ ∑ k ∈ range (tot B.N), tv (tot B.n) (kr B.n B.N B.E) v k / B.rt k * (dl m k * B.cl m x) = … -/ simp [dl,hm]
lemma TF_in (v) : B.In (B.TF v) := fun x => by rw [← B.sum_cl,sum_mul]; sc m hm; /-> m : ℕ;  hm : m < tot B.N  ⊢ B.cl m x * B.TF v x = tv (tot B.n) (kr B.n B.N B.E) v m / B.rt m * B.cl m x -/ exact B.cl_TF hm v x
lemma bx_in (f:(Space → ℝ)) : B.In fun x => B.bx x*f x := fun x => by unfold Gr.bx; /-> ⊢ cb (fun x => B.t x 0) (fun d => B.t d (B.N d)) x * (fun x => cb (fun x => B.t x 0) (fun d => B.t d (B.N d)) x * f x) x = (fun x => cb (fun x => B.t x 0) (fun d => B.t d (B.N d)) x * f x) x -/ rcases cb_cases _ _ x with e|e <;> rw [← mul_assoc,e.1] <;> simp [e.1]
lemma U_TF (hm:m < tot B.N) (v) (g:(Space → ℝ)) : B.U (fun x => g x*B.TF v x) m=(∫x,B.cl m x*g x)/B.rt m^2*tv (tot B.n) (kr B.n B.N B.E) v m := by
  simp only [Gr.U,ip,mul_left_comm (B.cl m _) (g _),B.cl_TF hm]; simp only [mul_comm (g _),mul_assoc,integral_const_mul]; /-> ⊢ (tv (tot B.n) (kr B.n B.N B.E) v m / B.rt m * ∫ (a : Space), B.cl m a * g a) / B.rt m = … -/ ring
lemma cf_TF (v I) (hI:I < tot B.n) : B.cf (B.TF v) I=v I := by
  rw [← (orth3 B.O).mt v I hI]; unfold cf mv; sc m hm; have := B.U_TF hm v fun _ => 1
  --> m : ℕ;  hm : m < tot B.N
  --> this : B.U (fun x => 1 * B.TF v x) m = (∫ (x : Space), B.cl m x * 1) / B.rt m ^ 2 * tv (tot B.n) (kr B.n B.N B.E) v m
  --> ⊢ kr B.n B.N B.E I m * B.U (B.TF v) m = kr B.n B.N B.E I m * tv (tot B.n) (kr B.n B.N B.E) v m
  simp [B.vol hm,(B.rp hm).ne'] at this; /-> this : B.U (fun x => B.TF v x) m = tv (tot B.n) (kr B.n B.N B.E) v m -/ rw [← this]
lemma TT (v w) : ip (B.TF v) (B.TF w)=dot (tot B.n) v w := (B.ip_TF (B.TF_r _) v).trans (dot_congr (fun _ _ => rfl) (B.cf_TF w))
lemma cf_g (v) (g:ℕ → ℝ → ℝ) (a:Ma) (h:∀d < 3,∀i < B.N d,a d i=(∫t,ch (B.t d) i t*g d t)/hh (B.t d) i) :
    B.cf (fun x => S3 g x*B.TF v x)=mv (tot B.n) (kr B.n B.n fun d k l => ∑ i ∈ range (B.N d), B.E d k i*a d i*B.E d l i) v := by
  have := kr_lf B.N B.n (fun d i k => B.E d k i) fun d => dg (a d)
  --> this : (kr B.n B.n fun d => lf (B.N d) (fun i k => B.E d k i) (dg (a d))) = lf (tot B.N) (kr B.N B.n fun d i k => B.E d k i) (kr B.N B.N fun d => dg (a d))
  simp only [funext₂ (lf_dg _ _ _)] at this
  --> this : (kr B.n B.n fun d a_1 b => ∑ k ∈ range (B.N d), B.E d a_1 k * a d k * B.E d b k) = …
  rw [this,mv_lf,kr_dg]; ext I; rw [cf,mv,tv]; sc m hm; rw [B.U_TF hm,mv_dg hm,sp_congr h m hm,B.cl_S3,B.r2 hm]
  --> I m : ℕ;  hm : m < tot B.N
  --> ⊢ kr B.n B.N B.E I m * (sp B.N (fun d a => ∫ (t : ℝ), ch (B.t d) a t * g d t) m / sp B.N (fun d => hh (B.t d)) m * tv (tot B.n) (kr B.n B.N B.E) v m) = kr B.N B.n (fun d i k => B.E d k i) m I * (sp B.N (fun d a => (∫ (t : ℝ), ch (B.t d) a t * g d t) / hh (B.t d) a) m * mv (tot B.n) (kr B.N B.n fun d i k => B.E d k i) v m)
  refine congrArg₂ _ rfl (congrArg₂ _ ?_ rfl); simp only [sp]; ring
lemma cf_sum {ι} (s:Finset ι) (c:ι → ℝ) {f:ι → (Space → ℝ)} (hf:∀i,Rapid (f i)) : B.cf (fun x => ∑ i∈s,c i*f i x)=fun I => ∑ i∈s,c i*B.cf (f i) I := by
  ext I; simp only [cf,mv,Gr.U,ip_comm (B.cl _),ip_sum s c hf (B.cl_r _).slow]; dist; rw [sum_comm]; sc i hi; sc m hm; /-> I : ℕ;  i : ι;  hi : i ∈ s;  m : ℕ;  hm : m < tot B.N  ⊢ kr B.n B.N B.E I m * (c i * ip (f i) (B.cl m) / B.rt m) = c i * (kr B.n B.N B.E I m * (ip (f i) (B.cl m) / B.rt m)) -/ ring
lemma rh_comm (f g) : B.rh f g=B.rh g f := by simp only [rh,dot_comm _ (B.cf f),mul_comm (f _)]
lemma rh_sum {ι} (s:Finset ι) (c:ι → ℝ) {f:ι → (Space → ℝ)} (hf:∀i,Rapid (f i)) (hu:Rapid u) : B.rh (fun x => ∑ i∈s,c i*f i x) u=∑ i∈s,c i*B.rh (f i) u := by
  simp only [rh,B.cf_sum s c hf,dot_sum,dot_mul,mul_sub,sum_sub_distrib]; congr 1
  --> ⊢ ∫ (x : Space), B.bx x * ((∑ i ∈ s, c i * f i x) * u x) = ∑ x ∈ s, c x * ∫ (x_1 : Space), B.bx x_1 * (f x x_1 * u x_1)
  simp only [sum_mul,mul_sum,mul_assoc,mul_left_comm (B.bx _) (c _)]; /-> ⊢ ∫ (x : Space), ∑ x_1 ∈ s, c x_1 * (B.bx x * (f x_1 x * u x)) = … -/ isp
lemma UU (hu:Rapid u) : dot (tot B.N) (B.U u) (B.U u) ≤ ∫x,B.bx x*u x^2 := by
  rw [B.sum_int (hu.slow.pow 2)]; sl m hm; rw [← sq]; /-> m : ℕ;  hm : m < tot B.N  ⊢ B.U u m ^ 2 ≤ ∫ (x : Space), B.cl m x * u x ^ 2 -/ exact B.jen hm hu.slow
lemma rh_nn (hu:Rapid u) : 0 ≤ B.rh u u := by
  have := (dot_nn _ _).trans_eq ((orth3 B.O).rr (B.U u)); simp only [rh,cf,← sq]; /-> this : 0 ≤ dot (tot B.N) (B.U u) (B.U u) - dot (tot B.n) (mv (tot B.N) (kr B.n B.N B.E) (B.U u)) (mv (tot B.N) (kr B.n B.N B.E) (B.U u))  ⊢ 0 ≤ (∫ (x : Space), B.bx x * u x ^ 2) - dot (tot B.n) (mv (tot B.N) (kr B.n B.N B.E) (B.U u)) (mv (tot B.N) (kr B.n B.N B.E) (B.U u)) -/ linarith [B.UU hu]
lemma rh_y (hf:Rapid f) (hu:Rapid u) (a b:ℝ) : 0 ≤ a^2*B.rh f f+2*a*b*B.rh f u+b^2*B.rh u u := by
  have r : ∀i,Rapid (![f,u] i) := by simp [Fin.forall_fin_two,hf,hu]
  have z := Rapid.sum univ fun i _ => (r i).const_mul (![a,b] i)
  --> z : Rapid fun x => ∑ i, ![a, b] i * ![f, u] i x
  have := B.rh_nn z; rw [B.rh_sum _ _ r z] at this
  --> this : 0 ≤ ∑ i, ![a, b] i * B.rh (![f, u] i) fun x => ∑ i, ![a, b] i * ![f, u] i x
  simp only [fun i => (B.rh_comm _ _).trans (B.rh_sum univ ![a,b] r (r i))] at this
  --> this : 0 ≤ ∑ x, ![a, b] x * ∑ i, ![a, b] i * B.rh (![f, u] i) (![f, u] x)
  simp [B.rh_comm u f] at this; /-> this : 0 ≤ a * (a * B.rh f f + b * B.rh f u) + b * (a * B.rh f u + b * B.rh u u) -/ linarith
lemma rh_in (h:B.In f) (u) : B.rh f u=ip f u-dot (tot B.n) (B.cf f) (B.cf u) := by simp only [rh,ip,← mul_assoc,h _]
lemma leak1 (hf:Rapid f) (i:B.In f) (hu:Rapid u) {η:ℝ} (h:0 < η) (a:ℝ) : a*dot (tot B.n) (B.cf f) (B.cf u)-(ip f f-dot (tot B.n) (B.cf f) (B.cf f))/(4*η)*a^2-η*B.rh u u ≤ a*ip f u := by
  have := mul_nonneg h.le (B.rh_y hf hu (a/(2*η)) 1)
  --> this : 0 ≤ η * ((a / (2 * η)) ^ 2 * B.rh f f + 2 * (a / (2 * η)) * 1 * B.rh f u + 1 ^ 2 * B.rh u u)
  rw [B.rh_in i,B.rh_in i] at this; refine sub_nonneg.1 (this.trans_eq ?_); field_simp; ring
lemma leakN {f:ℕ → (Space → ℝ)} (hf:∀i,Rapid (f i)) (hu:Rapid u) {K} {κ:Ve} {η:ℝ} (h:0 < η) (hp:psd K fun i j => dg (fun i => η/κ i) i j-B.rh (f i) (f j)) :
    ∑ i ∈ range (K), κ i*B.rh (f i) u^2 ≤ η*B.rh u u := by
  obtain ⟨t,ht⟩ : ∃t:Ve,∀i,t i=κ i*B.rh (f i) u := ⟨_,fun _ => rfl⟩
  have z := Rapid.sum (range K) fun i _ => (hf i).const_mul (t i)
  --> z : Rapid fun x => ∑ i ∈ range K, t i * f i x
  have a := B.rh_y z hu (-1) η; have b := quad_le hp t
  --> a : 0 ≤ ((-1) ^ 2 * B.rh (fun x => ∑ i ∈ range K, t i * f i x) fun x => ∑ i ∈ range K, t i * f i x) + 2 * -1 * η * B.rh (fun x => ∑ i ∈ range K, t i * f i x) u + η ^ 2 * B.rh u u
  --> b : quad K (fun i j => B.rh (f i) (f j)) t ≤ quad K (dg fun i => η / κ i) t
  rw [B.rh_sum _ _ hf z,B.rh_sum _ _ hf hu] at a
  --> a : 0 ≤ ((-1) ^ 2 * ∑ i ∈ range K, t i * B.rh (f i) fun x => ∑ i ∈ range K, t i * f i x) + 2 * -1 * η * ∑ i ∈ range K, t i * B.rh (f i) u + η ^ 2 * B.rh u u
  have e1 : (∑ i ∈ range (K), t i*B.rh (f i) fun x => ∑ j ∈ range (K), t j*f j x)=quad K (fun i j => B.rh (f i) (f j)) t := by
    sc i hi; rw [rh_comm,B.rh_sum _ _ hf (hf i),mul_sum]; sc j hj; rw [rh_comm]; /-> i : ℕ;  hi : i < K;  j : ℕ;  hj : j < K  ⊢ t i * (t j * B.rh (f i) (f j)) = t i * (fun i j => B.rh (f i) (f j)) i j * t j -/ ring
  have e2 : (∑ i ∈ range (K), t i*B.rh (f i) u)=∑ i ∈ range (K), κ i*B.rh (f i) u^2 := by sc i hi; rw [ht]; /-> i : ℕ;  hi : i < K  ⊢ κ i * B.rh (f i) u * B.rh (f i) u = κ i * B.rh (f i) u ^ 2 -/ ring
  have e3 : quad K (dg fun i => η/κ i) t=η*∑ i ∈ range (K), κ i*B.rh (f i) u^2 := by rw [quad_dg,mul_sum]; sc i hi; rw [ht]; /-> i : ℕ;  hi : i < K  ⊢ η / κ i * (κ i * B.rh (f i) u) ^ 2 = η * (κ i * B.rh (f i) u ^ 2) -/ field_simp
  rw [e2] at a; /-> a : 0 ≤ … + 2 * -1 * η * ∑ i ∈ range K, κ i * B.rh (f i) u ^ 2 + η ^ 2 * B.rh u u -/ exact le_of_mul_le_mul_left (by linarith) h
lemma cf_S3 (g:ℕ → ℝ → ℝ) (a:Ma) (h:∀d < 3,∀i < B.N d,a d i=(∫t,ch (B.t d) i t*g d t)/√(hh (B.t d) i)) : B.cf (fun x => B.bx x*S3 g x)=sp B.n fun d => mv (B.N d) (B.E d) (a d) := by
  rw [← mv_sp]; ext I; unfold cf mv; sc m hm; congr 1
  --> I m : ℕ;  hm : m < tot B.N  ⊢ B.U (fun x => B.bx x * S3 g x) m = sp B.N a m
  have e x : B.cl m x*B.bx x=B.cl m x := by rw [← B.sum_cl,mul_sum,sum_congr rfl fun k hk => B.cl_mul hm (mem_range.1 hk) x]; /-> ⊢ ∑ k ∈ range (tot B.N), dl m k * B.cl m x = B.cl m x -/ simp [dl,hm]
  simp only [Gr.U,ip,← mul_assoc,e,B.cl_S3]; rw [sp_congr h m hm]; simp only [sp,Gr.rt]; ring
lemma sx_c (σ d) : sx σ d=1∨(sx σ d= -1∧d < 2) := by unfold sx; /-> ⊢ (if d = 0 ∧ σ / 2 = 1 ∨ d = 1 ∧ σ % 2 = 1 then -1 else 1) = 1 ∨ (if d = 0 ∧ σ / 2 = 1 ∨ d = 1 ∧ σ % 2 = 1 then -1 else 1) = -1 ∧ d < 2 -/ grind
lemma bx_rf (σ) : ∀ᵐx,B.bx (Rf σ x)=B.bx x := S3_ae (f:=fun d t => iv (B.t d 0) (B.t d (B.N d)) (sx σ d*t)) (g:=fun d => iv (B.t d 0) (B.t d (B.N d))) fun d _ => by
  --> ⊢ ∀ᵐ (t : ℝ), iv (B.t d 0) (B.t d (B.N d)) (sx σ d * t) = iv (B.t d 0) (B.t d (B.N d)) t
  rcases sx_c σ d with e|⟨e,h⟩; /-> e : sx σ d = 1 -/ simp [e]
  --> e : sx σ d = -1;  h : d < 2
  have := B.ts d h 0 (by omega); simp at this
  --> this : B.t d (B.N d) = -B.t d 0
  simpa [e,this] using iv_neg (B.t d 0) (B.t d (B.N d))
lemma cf_rf (hu:Rapid u) (σ I) (hI:I < tot B.n) : B.cf (rf σ u) I=B.sg σ I*B.cf u I := by
  refine (B.dotU (rf_rapid hu σ).slow fun d => B.E d (ix B.n d I)).trans (.trans ?_ (congrArg _ (B.dotU hu.slow fun d => B.E d (ix B.n d I)).symm))
  --> ⊢ ip (S3 fun d => pc (B.N d) (B.t d) (B.E d (ix B.n d I))) (rf σ u) = B.sg σ I * ip (S3 fun d => pc (B.N d) (B.t d) (B.E d (ix B.n d I))) u
  rw [← ip_rf,rf_S3,ip,ip,← integral_const_mul]; refine integral_congr_ae ?_
  --> ⊢ (fun x => S3 (fun d t => pc (B.N d) (B.t d) (B.E d (ix B.n d I)) (sx σ d * t)) x * u x) =ᵐ[volume] fun a => B.sg σ I * (S3 (fun d => …) a * u a)
  refine (S3_ae (f:=fun d t => pc (B.N d) (B.t d) (B.E d (ix B.n d I)) (sx σ d*t)) (g:=fun d t => sx σ d^B.par d (ix B.n d I)*pc (B.N d) (B.t d) (B.E d (ix B.n d I)) t) fun d hd => ?_).mono fun x hx => by dsimp only; rw [hx]; simp only [S3,sg,sp]; /-> x : Space;  hx : S3 (fun d t => pc (B.N d) (B.t d) (B.E d (ix B.n d I)) (sx σ d * t)) x = S3 (fun d t => sx σ d ^ B.par d (ix B.n d I) * pc (B.N d) (B.t d) (B.E d (ix B.n d I)) t) x  ⊢ (long) -/ ring
  --> d : ℕ;  hd : d < 3
  --> ⊢ ∀ᵐ (t : ℝ), … = sx σ d ^ B.par d (ix B.n d I) * pc (B.N d) (B.t d) (B.E d (ix B.n d I)) t
  rcases sx_c σ d with e|⟨e,h⟩; simp [e]
  --> e : sx σ d = -1;  h : d < 2
  filter_upwards [ae_all_iff.2 fun a => iv_neg (B.t d a) (B.t d (a+1))] with t ht
  --> t : ℝ;  ht : ∀ (i : ℕ), iv (B.t d i) (B.t d (i + 1)) (-t) = iv (-B.t d (i + 1)) (-B.t d i) t
  rw [e,pc,pc,← sum_range_reflect,mul_sum]; sc a ha
  --> a : ℕ;  ha : a < B.N d
  --> ⊢ B.E d (ix B.n d I) (B.N d - 1 - a) / √(hh (B.t d) (B.N d - 1 - a)) * ch (B.t d) (B.N d - 1 - a) (-1 * t) = (-1) ^ B.par d (ix B.n d I) * (B.E d (ix B.n d I) a / √(hh (B.t d) a) * ch (B.t d) a t)
  simp only [ch,hh,neg_one_mul,ht]
  --> ⊢ B.E d (ix B.n d I) (B.N d - 1 - a) / √(B.t d (B.N d - 1 - a + 1) - B.t d (B.N d - 1 - a)) * iv (-B.t d (B.N d - 1 - a + 1)) (-B.t d (B.N d - 1 - a)) t = (-1) ^ B.par d (ix B.n d I) * (B.E d (ix B.n d I) a / √(B.t d (a + 1) - B.t d a) * iv (B.t d a) (B.t d (a + 1)) t)
  rw [B.es d h _ (ix_lt hI hd) a ha,show B.N d-1-a+1=B.N d-a by omega,show B.N d-1-a=B.N d-(a+1) by omega,B.ts d h _ (by omega),B.ts d h _ (by omega),neg_neg,neg_neg,neg_sub_neg]; /-> ⊢ (-1) ^ B.par d (ix B.n d I) * B.E d (ix B.n d I) a / √(B.t d (a + 1) - B.t d a) * iv (B.t d a) (B.t d (a + 1)) t = … -/ ring
lemma rh_rf (hf:Rapid f) (hu:Rapid u) (σ) : B.rh (rf σ f) u=B.rh f (rf σ u) := by
  refine congrArg₂ (·-·) ?_ ?_
  --> ⊢ ∫ (x : Space), B.bx x * (rf σ f x * u x) = ∫ (x : Space), B.bx x * (f x * rf σ u x)
  · rw [← Rf_int σ]; /-> ⊢ ∫ (x : Space), B.bx (Rf σ x) * (rf σ f (Rf σ x) * u (Rf σ x)) = ∫ (x : Space), B.bx x * (f x * rf σ u x) -/ exact integral_congr_ae ((B.bx_rf σ).mono fun x hx => by simp [rf,hx])
  --> ⊢ dot (tot B.n) (B.cf (rf σ f)) (B.cf u) = dot (tot B.n) (B.cf f) (B.cf (rf σ u))
  · sc I hI; rw [B.cf_rf hf σ I hI,B.cf_rf hu σ I hI]; /-> I : ℕ;  hI : I < tot B.n  ⊢ B.sg σ I * B.cf f I * B.cf u I = B.cf f I * (B.sg σ I * B.cf u I) -/ ring
lemma blocks (hu:Rapid u) (M:Ma) (h2:∀d < 2,∀k < B.n d,B.par d k < 2)
    (hp:psd (tot B.n) fun I J => if 2*B.par 0 (ix B.n 0 I)+B.par 1 (ix B.n 1 I)=2*B.par 0 (ix B.n 0 J)+B.par 1 (ix B.n 1 J) then M I J else 0) :
    0 ≤ ∑ σ ∈ range (4), quad (tot B.n) M (B.cf (rf σ u)) := by
  refine (mul_nonneg (by norm_num:(0:ℝ) ≤ 4) (hp (B.cf u))).trans_eq ?_
  --> ⊢ 4 * ∑ i ∈ range (tot B.n), ∑ j ∈ range (tot B.n), B.cf u i * (fun I J => if 2 * B.par 0 (ix B.n 0 I) + B.par 1 (ix B.n 1 I) = 2 * B.par 0 (ix B.n 0 J) + B.par 1 (ix B.n 1 J) then M I J else 0) i j * B.cf u j = …
  simp only [quad,mul_sum]; rw [sum_comm (s:=range 4)]; sc I hI; rw [sum_comm]; sc J hJ
  --> I : ℕ;  hI : I < tot B.n;  J : ℕ;  hJ : J < tot B.n
  --> ⊢ 4 * ((B.cf u I * …) * B.cf u J) = ∑ x ∈ range 4, B.cf (rf x u) I * M I J * B.cf (rf x u) J
  simp only [B.cf_rf hu _ I hI,B.cf_rf hu _ J hJ,sg,sp]
  --> ⊢ … = ∑ x ∈ range 4, sx x 0 ^ B.par 0 (ix B.n 0 I) * sx x 1 ^ B.par 1 (ix B.n 1 I) * sx x 2 ^ B.par 2 (ix B.n 2 I) * B.cf u I * M I J * (sx x 0 ^ B.par 0 (ix B.n 0 J) * sx x 1 ^ B.par 1 (ix B.n 1 J) * sx x 2 ^ B.par 2 (ix B.n 2 J) * B.cf u J)
  have := h2 0 (by omega) _ (ix_lt hI l0); have := h2 0 (by omega) _ (ix_lt hJ l0); have := h2 1 (by omega) _ (ix_lt hI l1); have := h2 1 (by omega) _ (ix_lt hJ l1)
  --> this✝² : B.par 0 (ix B.n 0 I) < 2;  this✝¹ : B.par 0 (ix B.n 0 J) < 2
  --> this✝ : B.par 1 (ix B.n 1 I) < 2;  this : B.par 1 (ix B.n 1 J) < 2
  generalize B.par 0 (ix B.n 0 I)=a at *; generalize B.par 0 (ix B.n 0 J)=b at *; generalize B.par 1 (ix B.n 1 I)=c at *; generalize B.par 1 (ix B.n 1 J)=d at *
  --> a : ℕ;  this✝² : a < 2;  b : ℕ;  this✝¹ : b < 2;  c : ℕ;  this✝ : c < 2;  d : ℕ;  this : d < 2
  --> ⊢ 4 * ((B.cf u I * if 2 * a + c = 2 * b + d then M I J else 0) * B.cf u J) = ∑ x ∈ range 4, sx x 0 ^ a * sx x 1 ^ c * sx x 2 ^ B.par 2 (ix B.n 2 I) * B.cf u I * M I J * (sx x 0 ^ b * sx x 1 ^ d * sx x 2 ^ B.par 2 (ix B.n 2 J) * B.cf u J)
  simp [sum_range_succ,sx]; /-> ⊢ (if 2 * a + c = 2 * b + d then 4 * (B.cf u I * M I J * B.cf u J) else 0) = B.cf u I * M I J * B.cf u J + (-1) ^ c * B.cf u I * M I J * ((-1) ^ d * B.cf u J) + (-1) ^ a * B.cf u I * M I J * ((-1) ^ b * B.cf u J) + (-1) ^ a * (-1) ^ c * B.cf u I * M I J * ((-1) ^ b * (-1) ^ d * B.cf u J) -/ interval_cases a <;> interval_cases b <;> interval_cases c <;> interval_cases d <;> simp <;> ring
end Bs

end W
end
end

-- Module Mb
section
noncomputable section
open Finset QM Real
open Numerics hiding erf
set_option maxHeartbeats 1000000
namespace W
open Fock
section
variable {N up:ℕ} {ψ:Config N → ℝ} {q r:(Space → ℝ) → ℝ} {v w:ℝ}
def Lf (ψ:Config N → ℝ) (q:(Space → ℝ) → ℝ) (v:ℝ) := ∃Q:Fin N → ℝ,(∀i,(Slice.one i).Lifts ψ q (Q i))∧∑ i,Q i=v
lemma Lf.add (a:Lf ψ q v) (b:Lf ψ r w) : Lf ψ (fun u => q u+r u) (v+w) := by
  obtain ⟨A,a,rfl⟩ := a; obtain ⟨B,b,rfl⟩ := b; /-> A : Fin N → ℝ;  a : ∀ (i : Fin N), (Slice.one i).Lifts ψ q (A i);  B : Fin N → ℝ;  b : ∀ (i : Fin N), (Slice.one i).Lifts ψ r (B i)  ⊢ Lf ψ (fun u => q u + r u) (∑ i, A i + ∑ i, B i) -/ exact ⟨_,fun i => (a i).add (b i),sum_add_distrib⟩
lemma Lf.mul (c:ℝ) (a:Lf ψ q v) : Lf ψ (fun u => c*q u) (c*v) := by
  obtain ⟨A,a,rfl⟩ := a; /-> A : Fin N → ℝ;  a : ∀ (i : Fin N), (Slice.one i).Lifts ψ q (A i)  ⊢ Lf ψ (fun u => c * q u) (c * ∑ i, A i) -/ exact ⟨_,fun i => (a i).const_mul c,(mul_sum _ _ _).symm⟩
lemma Lf.sub (a:Lf ψ q v) (b:Lf ψ r w) : Lf ψ (fun u => q u-r u) (v-w) := by
  simpa [sub_eq_add_neg] using a.add (b.mul (-1))
lemma Lf.sum {ι} {s:Finset ι} {q:ι → (Space → ℝ) → ℝ} {v:ι → ℝ} (h:∀k∈s,Lf ψ (q k) (v k)) : Lf ψ (fun u => ∑ k∈s,q k u) (∑ k∈s,v k) := by
  choose! Q a b using h
  --> Q : ι → Fin N → ℝ;  a : ∀ k ∈ s, ∀ (i : Fin N), (Slice.one i).Lifts ψ (q k) (Q k i)
  --> b : ∀ k ∈ s, ∑ i, Q k i = v k
  exact ⟨_,fun i => .sum s fun k hk => a k hk i,sum_comm.trans (sum_congr rfl b)⟩
def Bd (ψ:Config N → ℝ) (q:(Space → ℝ) → ℝ) (v:ℝ) := ∃r w,Lf ψ r w∧(∀u,Test u → q u ≤ r u)∧w ≤ v
lemma Lf.bd (a:Lf ψ q v) : Bd ψ q v := ⟨_,_,a,fun _ _ => le_rfl,le_rfl⟩
lemma Bd.mono (a:Bd ψ r w) (h:∀u,Test u → q u ≤ r u) (k:w ≤ v) : Bd ψ q v := by
  obtain ⟨_,_,a,b,c⟩ := a; /-> a : Lf ψ w✝¹ w✝;  b : ∀ (u : Space → ℝ), Test u → r u ≤ w✝¹ u;  c : w✝ ≤ w -/ exact ⟨_,_,a,fun u hu => (h u hu).trans (b u hu),c.trans k⟩
lemma Bd.add (a:Bd ψ q v) (b:Bd ψ r w) : Bd ψ (fun u => q u+r u) (v+w) := by
  obtain ⟨_,_,a,a1,a2⟩ := a; obtain ⟨_,_,b,b1,b2⟩ := b
  --> a : Lf ψ w✝³ w✝²;  a1 : ∀ (u : Space → ℝ), Test u → q u ≤ w✝³ u;  a2 : w✝² ≤ v;  b : Lf ψ w✝¹ w✝
  --> b1 : ∀ (u : Space → ℝ), Test u → r u ≤ w✝¹ u;  b2 : w✝ ≤ w
  exact ⟨_,_,a.add b,fun u hu => add_le_add (a1 u hu) (b1 u hu),add_le_add a2 b2⟩
lemma Bd.mul {c:ℝ} (h:0 ≤ c) (a:Bd ψ q v) : Bd ψ (fun u => c*q u) (c*v) := by
  obtain ⟨_,_,a,a1,a2⟩ := a
  --> a : Lf ψ w✝¹ w✝;  a1 : ∀ (u : Space → ℝ), Test u → q u ≤ w✝¹ u;  a2 : w✝ ≤ v
  exact ⟨_,_,a.mul c,fun u hu => mul_le_mul_of_nonneg_left (a1 u hu) h,mul_le_mul_of_nonneg_left a2 h⟩
lemma Bd.sum {n} {q:ℕ → (Space → ℝ) → ℝ} {v:Ve} (h:∀k < n,Bd ψ (q k) (v k)) : Bd ψ (fun u => ∑ k ∈ range (n), q k u) (∑ k ∈ range (n), v k) := by
  simp only [← mem_range] at h
  --> h : ∀ k ∈ range n, Bd ψ (q k) (v k)
  choose! r w a b c using h
  --> r : ℕ → (Space → ℝ) → ℝ;  w : ℕ → ℝ;  a : ∀ k ∈ range n, Lf ψ (r k) (w k)
  --> b : ∀ k ∈ range n, ∀ (u : Space → ℝ), Test u → q k u ≤ r k u;  c : ∀ k ∈ range n, w k ≤ v k
  exact ⟨_,_,.sum a,fun u hu => sum_le_sum fun k hk => b k hk u hu,sum_le_sum c⟩
structure St (up:ℕ) (ψ:Config N → ℝ) : Prop where
  t : Test ψ
  p : Pauli up ψ
  n : ∫x,ψ x^2=1
def RR (Ψ:Fock) (f g:(Space → ℝ)) : ℝ := ∑ s ∈ range (2), inner ℝ (destroy s f Ψ) (destroy s g Ψ)
lemma cc {f:(Space → ℝ)} (hf:Rapid f) (s) (Φ:Fock) : ‖create s f Φ‖^2+‖destroy s f Φ‖^2=ip f f*‖Φ‖^2 := by
  simp only [← real_inner_self_eq_norm_sq]
  --> ⊢ inner ℝ ((create s f) Φ) ((create s f) Φ) + inner ℝ ((destroy s f) Φ) ((destroy s f) Φ) = ip f f * inner ℝ Φ Φ
  rw [inner_create,destroy_create _ _ _ hf hf,inner_destroy]; simp only [inner_sub_right,real_inner_smul_right,if_true,ip]; /-> ⊢ (∫ (y : Space), f y * f y) * inner ℝ Φ Φ - inner ℝ Φ ((create s f) ((destroy s f) Φ)) + inner ℝ Φ ((create s f) ((destroy s f) Φ)) = (∫ (y : Space), f y * f y) * inner ℝ Φ Φ -/ ring
lemma cc2 {f g:(Space → ℝ)} (hf:Rapid f) (hg:Rapid g) (s t) (Φ Φ':Fock) : inner ℝ (create s f Φ) (create t g Φ')=(if s=t then ip f g else 0)*inner ℝ Φ Φ'-inner ℝ (destroy t g Φ) (destroy s f Φ') := by
  rw [inner_create,destroy_create _ _ _ hf hg,inner_destroy]; simp only [inner_sub_right,real_inner_smul_right,ip]
def VO (n:ℕ) (ε:ℝ) (pp qq:Ma) (p q gp gq:Ve) : ℝ :=
  2*(∑ i ∈ range (n), (p i*gq i-q i*gp i))-(1+ε)*(∑ i ∈ range (n), ∑ j ∈ range (n), (qq i j*(p i*p j)-pp i j*(q i*q j)))-(2+ε+1/ε)*(2*∑ i ∈ range (n), pp i i)*∑ i ∈ range (n), q i*q i
lemma var_fock (Ψ:Fock) (A:Module.End ℝ Fock) {g:(Space → ℝ)} (sa:∀x y,inner ℝ (A x) y=inner ℝ x (A y))
    (cm:∀s < 2,∀f,Rapid f → destroy s f (A Ψ)=A (destroy s f Ψ)+destroy s (fun y => g y*f y) Ψ) (n) {p q:ℕ → (Space → ℝ)} (hp:∀i,Rapid (p i)) (hq:∀i,Rapid (q i)) {ε:ℝ} (he:0 < ε) :
    2*(∑ i ∈ range (n), (RR Ψ (p i) (fun y => g y*q i y)-RR Ψ (q i) fun y => g y*p i y))-(1+ε)*(∑ i ∈ range (n), ∑ j ∈ range (n), (ip (q i) (q j)*RR Ψ (p i) (p j)-ip (p i) (p j)*RR Ψ (q i) (q j)))-(2+ε+1/ε)*(2*∑ i ∈ range (n), ip (p i) (p i))*(∑ i ∈ range (n), RR Ψ (q i) (q i)) ≤ ‖A Ψ‖^2 := by
  let B (p q:ℕ → (Space → ℝ)) := ∑ i ∈ range (n), ∑ s ∈ range (2), create s (p i) (destroy s (q i) Ψ)
  have h1 : (∑ i ∈ range (n), (RR Ψ (p i) (fun y => g y*q i y)-RR Ψ (q i) fun y => g y*p i y))=inner ℝ (B q p-B p q) (A Ψ) := by
    simp only [B,RR,inner_sub_left,sum_inner,← sum_sub_distrib]; sc i hi; sc s hs
    --> i : ℕ;  hi : i < n;  s : ℕ;  hs : s < 2
    --> ⊢ inner ℝ ((destroy s (p i)) Ψ) ((destroy s fun y => g y * q i y) Ψ) - inner ℝ ((destroy s (q i)) Ψ) ((destroy s fun y => g y * p i y) Ψ) = inner ℝ ((create s (q i)) ((destroy s (p i)) Ψ)) (A Ψ) - inner ℝ ((create s (p i)) ((destroy s (q i)) Ψ)) (A Ψ)
    rw [inner_create,inner_create,cm s hs _ (hp i),cm s hs _ (hq i),inner_add_right,inner_add_right,← sa,real_inner_comm (A _)]; /-> ⊢ … = inner ℝ (A ((destroy s (p i)) Ψ)) ((destroy s (q i)) Ψ) + inner ℝ ((destroy s (p i)) Ψ) ((destroy s fun y => g y * q i y) Ψ) - (inner ℝ (A ((destroy s (p i)) Ψ)) ((destroy s (q i)) Ψ) + inner ℝ ((destroy s (q i)) Ψ) ((destroy s fun y => g y * p i y) Ψ)) -/ ring
  have h2 : (∑ i ∈ range (n), ∑ j ∈ range (n), (ip (q i) (q j)*RR Ψ (p i) (p j)-ip (p i) (p j)*RR Ψ (q i) (q j)))=‖B q p‖^2-‖B p q‖^2 := by
    simp only [← real_inner_self_eq_norm_sq,B,sum_inner]; simp only [inner_sum,← sum_sub_distrib]; sc i hi; rw [sum_comm]; sc j hj
    --> i : ℕ;  hi : i < n;  j : ℕ;  hj : j < n
    --> ⊢ ip (q i) (q j) * RR Ψ (p i) (p j) - ip (p i) (p j) * RR Ψ (q i) (q j) = ∑ x ∈ range 2, ∑ x_1 ∈ range 2, (inner ℝ ((create x (q i)) ((destroy x (p i)) Ψ)) ((create x_1 (q j)) ((destroy x_1 (p j)) Ψ)) - inner ℝ ((create x (p i)) ((destroy x (q i)) Ψ)) ((create x_1 (p j)) ((destroy x_1 (q j)) Ψ)))
    simp only [RR,mul_sum,← sum_sub_distrib]; sc s hs
    --> s : ℕ;  hs : s < 2
    --> ⊢ ip (q i) (q j) * inner ℝ ((destroy s (p i)) Ψ) ((destroy s (p j)) Ψ) - ip (p i) (p j) * inner ℝ ((destroy s (q i)) Ψ) ((destroy s (q j)) Ψ) = ∑ x ∈ range 2, (inner ℝ ((create s (q i)) ((destroy s (p i)) Ψ)) ((create x (q j)) ((destroy x (p j)) Ψ)) - inner ℝ ((create s (p i)) ((destroy s (q i)) Ψ)) ((create x (p j)) ((destroy x (q j)) Ψ)))
    rw [sum_congr rfl (g:=fun t => if s=t then ip (q i) (q j)*inner ℝ (destroy s (p i) Ψ) (destroy s (p j) Ψ)-ip (p i) (p j)*inner ℝ (destroy s (q i) Ψ) (destroy s (q j) Ψ) else 0),sum_ite_eq,if_pos (mem_range.2 hs)]
    --> ⊢ ∀ x ∈ range 2, … - … = if s = x then ip (q i) (q j) * inner ℝ ((destroy s (p i)) Ψ) ((destroy s (p j)) Ψ) - ip (p i) (p j) * inner ℝ ((destroy s (q i)) Ψ) ((destroy s (q j)) Ψ) else 0
    intro t _
    --> t : ℕ;  a✝ : t ∈ range 2
    --> ⊢ inner ℝ … ((create t (q j)) ((destroy t (p j)) Ψ)) - inner ℝ … ((create t (p j)) ((destroy t (q j)) Ψ)) = if s = t then … else 0
    rw [cc2 (hq i) (hq j),cc2 (hp i) (hp j),destroy_destroy t s (f:=q j),destroy_destroy s t (f:=q i),inner_neg_neg,real_inner_comm (destroy s (p i) (destroy t (q j) Ψ))]
    --> ⊢ (if s = t then ip (q i) (q j) else 0) * inner ℝ ((destroy s (p i)) Ψ) ((destroy t (p j)) Ψ) - inner ℝ ((destroy s (p i)) ((destroy t (q j)) Ψ)) ((destroy t (p j)) ((destroy s (q i)) Ψ)) - ((if s = t then ip (p i) (p j) else 0) * inner ℝ ((destroy s (q i)) Ψ) ((destroy t (q j)) Ψ) - inner ℝ ((destroy s (p i)) ((destroy t (q j)) Ψ)) ((destroy t (p j)) ((destroy s (q i)) Ψ))) = …
    split_ifs with e; subst e; ring; /-> e : ¬s = t  ⊢ 0 * … - … - (0 * … - …) = 0 -/ ring
  have h3 : ‖B p q‖^2 ≤ (2*∑ i ∈ range (n), ip (p i) (p i))*(∑ i ∈ range (n), RR Ψ (q i) (q i)) := by
    have : B p q=∑ k∈range n×ˢrange 2,create k.2 (p k.1) (destroy k.2 (q k.1) Ψ) := by rw [sum_product]
    rw [this]; refine (pow_le_pow_left₀ (norm_nonneg _) (norm_sum_le _ _) 2).trans ?_
    --> ⊢ (∑ i ∈ range n ×ˢ range 2, ‖(create i.2 (p i.1)) ((destroy i.2 (q i.1)) Ψ)‖) ^ 2 ≤ …
    refine (sum_sq_le_sum_mul_sum_of_sq_le_mul _ (f:=fun k => ip (p k.1) (p k.1)) (g:=fun k => ‖destroy k.2 (q k.1) Ψ‖^2) (fun _ _ => integral_nonneg fun _ => mul_self_nonneg _) (fun _ _ => sq_nonneg _) fun k _ => ?_).trans_eq ?_
    --> k : ℕ × ℕ;  x✝ : k ∈ range n ×ˢ range 2
    --> ⊢ ‖(create k.2 (p k.1)) ((destroy k.2 (q k.1)) Ψ)‖ ^ 2 ≤ ip (p k.1) (p k.1) * ‖(destroy k.2 (q k.1)) Ψ‖ ^ 2
    · rw [← cc (hp _) k.2]; /-> ⊢ … ≤ ‖(create k.2 (p k.1)) ((destroy k.2 (q k.1)) Ψ)‖ ^ 2 + ‖(destroy k.2 (p k.1)) ((destroy k.2 (q k.1)) Ψ)‖ ^ 2 -/ exact le_add_of_nonneg_right (sq_nonneg _)
    --> ⊢ (∑ i ∈ range n ×ˢ range 2, ip (p i.1) (p i.1)) * ∑ i ∈ range n ×ˢ range 2, ‖(destroy i.2 (q i.1)) Ψ‖ ^ 2 = …
    · simp [sum_product,RR,← mul_sum]
  rw [h1,h2]; generalize B p q=x at *; generalize B q p=y at *
  --> x : Fock;  h3 : ‖x‖ ^ 2 ≤ (2 * ∑ i ∈ range n, ip (p i) (p i)) * ∑ i ∈ range n, RR Ψ (q i) (q i)
  --> y : Fock
  --> h1 : ∑ i ∈ range n, ((RR Ψ (p i) fun y => g y * q i y) - RR Ψ (q i) fun y => g y * p i y) = inner ℝ (y - x) (A Ψ)
  --> h2 : … = ‖y‖ ^ 2 - ‖x‖ ^ 2
  --> ⊢ 2 * inner ℝ (y - x) (A Ψ) - (1 + ε) * (‖y‖ ^ 2 - ‖x‖ ^ 2) - … ≤ ‖A Ψ‖ ^ 2
  have := mul_le_mul_of_nonneg_left h3 (show 0 ≤ 2+ε+1/ε by positivity)
  --> this : (2 + ε + 1 / ε) * ‖x‖ ^ 2 ≤ (2 + ε + 1 / ε) * ((2 * ∑ i ∈ range n, ip (p i) (p i)) * ∑ i ∈ range n, RR Ψ (q i) (q i))
  have a := young he ‖y‖ (-‖x‖)
  --> a : 0 ≤ ε * ‖y‖ ^ 2 + 2 * ‖y‖ * -‖x‖ + (-‖x‖) ^ 2 / ε
  have b := (sq_nonneg _).trans_eq (norm_sub_sq_real (y-x) (A Ψ))
  --> b : 0 ≤ ‖y - x‖ ^ 2 - 2 * inner ℝ (y - x) (A Ψ) + ‖A Ψ‖ ^ 2
  have c := pow_le_pow_left₀ (norm_nonneg _) (norm_sub_le y x) 2
  --> c : ‖y - x‖ ^ 2 ≤ (‖y‖ + ‖x‖) ^ 2
  linear_combination this+a+b+c
lemma two_orb {f g:(Space → ℝ)} (hf:Rapid f) (hg:Rapid g) (ff:ip f f=1) (gg:ip g g=1) (fg:ip f g=0) (s:ℕ) : ∃X:ℕ → Module.End ℝ Fock,
    (∀i t h Φ,t≠s → Rapid h → X i (destroy t h Φ)=destroy t h (X i Φ))∧∀Φ,‖Φ‖^2=‖X 0 Φ‖^2+‖X 1 Φ‖^2+‖X 2 Φ‖^2+‖X 3 Φ‖^2∧∀a b:ℝ,‖a•destroy s f Φ+b•destroy s g Φ‖^2=‖a•X 1 Φ+b•X 2 Φ‖^2+(a^2+b^2)*‖X 3 Φ‖^2 := by
  have gf := (ip_comm g f).trans fg
  --> gf : ip g f = 0
  refine ⟨fun i => if i=0 then create s f*create s g else if i=1 then create s g*destroy s f else if i=2 then destroy s f*create s f*create s g*destroy s g else destroy s f*destroy s g,fun i t h Φ e hh => ?_,fun Φ => ?_⟩
  --> i t : ℕ;  h : Space → ℝ;  Φ : Fock;  e : t ≠ s;  hh : Rapid h  ⊢ (long)
  · dsimp only; /-> ⊢ (if i = 0 then create s f * create s g else if i = 1 then create s g * destroy s f else if i = 2 then destroy s f * create s f * create s g * destroy s g else destroy s f * destroy s g) ((destroy t h) Φ) = (destroy t h) ((if i = 0 then create s f * create s g else if i = 1 then create s g * destroy s f else if i = 2 then destroy s f * create s f * create s g * destroy s g else destroy s f * destroy s g) Φ) -/ split_ifs <;> simp [destroy_create t s _ hh hf,destroy_create t s _ hh hg,destroy_destroy t s,e]
  --> Φ : Fock  ⊢ (long)
  have z (x:Fock) (h:x= -x) : x=0 := by
    have : (2:ℝ)•x=0 := by rw [two_smul]; /-> ⊢ x + x = 0 -/ exact eq_neg_iff_add_eq_zero.1 h
    simpa using this
  have d0 f Φ := z _ (destroy_destroy s s Φ (f:=f) (g:=f))
  --> d0 : ∀ (f : Space → ℝ) (Φ : Fock), (destroy s f) ((destroy s f) Φ) = 0  ⊢ (long)
  have c0 f Φ := z _ (create_create s s Φ (f:=f) (g:=f))
  --> c0 : ∀ (f : Space → ℝ) (Φ : Fock), (create s f) ((create s f) Φ) = 0  ⊢ (long)
  have d1 Φ := destroy_destroy s s Φ (f:=g) (g:=f)
  --> d1 : ∀ (Φ : Fock), (destroy s g) ((destroy s f) Φ) = -(destroy s f) ((destroy s g) Φ)  ⊢ (long)
  have c1 Φ := create_create s s Φ (f:=g) (g:=f)
  --> c1 : ∀ (Φ : Fock), (create s g) ((create s f) Φ) = -(create s f) ((create s g) Φ)  ⊢ (long)
  unfold ip at *
  --> ff : ∫ (x : Space), f x * f x = 1;  gg : ∫ (x : Space), g x * g x = 1
  --> fg : ∫ (x : Space), f x * g x = 0;  gf : ∫ (x : Space), g x * f x = 0  ⊢ (long)
  simp only [← real_inner_self_eq_norm_sq]
  refine ⟨?_,fun a b => ?_⟩ <;>
  simp [-inner_self_eq_norm_sq_to_K,inner_add_left,inner_add_right,inner_sub_left,inner_sub_right,real_inner_smul_left,real_inner_smul_right,inner_create,inner_destroy,destroy_create,hf,hg,ff,gg,fg,gf,d0,c0,d1,c1] <;> ring
def M4 (c s δ f1 f2:ℝ) : Ma := fun i j => (if i=0 then c*c else if i=3 then s*s else c*s)*(if j=0 then c*c else if j=3 then s*s else c*s)+dl i j*((f1+f2)*((i/2+i%2:ℕ):ℝ)-δ)
def M2 (c s δ f1 f2:ℝ) : Ma := fun i j => (if i=0 then c else s)*(if j=0 then c else s)+dl i j*((f1+f2)*i+f2-δ)
lemma site_fock (Ψ:Fock) {f g:(Space → ℝ)} (hf:Rapid f) (hg:Rapid g) (ff:ip f f=1) (gg:ip g g=1) (fg:ip f g=0) {c s δ f1 f2:ℝ} (cs:c^2+s^2=1)
    (h:δ ≤ f1∧0 ≤ f1∧0 ≤ f2∧δ ≤ 1) (p4:psd 4 (M4 c s δ f1 f2)) (p2:psd 2 (M2 c s δ f1 f2)) :
    (δ-2*f1)*‖Ψ‖^2+f1*RR Ψ f f-f2*RR Ψ g g ≤ ‖destroy 0 (fun x => c*f x+s*g x) (destroy 1 (fun x => c*f x+s*g x) Ψ)‖^2 := by
  have lin t Φ : destroy t (fun x => c*f x+s*g x) Φ=c•destroy t f Φ+s•destroy t g Φ := by
    simpa using destroy_sum t Φ (I:=univ) (F:=![f,g]) (by simp [Fin.forall_fin_two,hf,hg]) ![c,s]
  obtain ⟨X,cx,hx⟩ := two_orb hf hg ff gg fg 0
  --> X : ℕ → Module.End ℝ Fock
  --> cx : ∀ (i t : ℕ) (h : Space → ℝ) (Φ : Fock), t ≠ 0 → Rapid h → (X i) ((destroy t h) Φ) = (destroy t h) ((X i) Φ)
  --> hx : ∀ (Φ : Fock), ‖Φ‖ ^ 2 = ‖(X 0) Φ‖ ^ 2 + ‖(X 1) Φ‖ ^ 2 + ‖(X 2) Φ‖ ^ 2 + ‖(X 3) Φ‖ ^ 2 ∧ ∀ (a b : ℝ), ‖a • (destroy 0 f) Φ + b • (destroy 0 g) Φ‖ ^ 2 = ‖a • (X 1) Φ + b • (X 2) Φ‖ ^ 2 + (a ^ 2 + b ^ 2) * ‖(X 3) Φ‖ ^ 2
  obtain ⟨Y,-,hy⟩ := two_orb hf hg ff gg fg 1
  --> Y : ℕ → Module.End ℝ Fock
  --> hy : ∀ (Φ : Fock), ‖Φ‖ ^ 2 = ‖(Y 0) Φ‖ ^ 2 + ‖(Y 1) Φ‖ ^ 2 + ‖(Y 2) Φ‖ ^ 2 + ‖(Y 3) Φ‖ ^ 2 ∧ ∀ (a b : ℝ), ‖a • (destroy 1 f) Φ + b • (destroy 1 g) Φ‖ ^ 2 = ‖a • (Y 1) Φ + b • (Y 2) Φ‖ ^ 2 + (a ^ 2 + b ^ 2) * ‖(Y 3) Φ‖ ^ 2
  have cu i := cx i 1 (fun x => c*f x+s*g x) Ψ (by simp) (by fun_prop)
  --> cu : ∀ (i : ℕ), (X i) ((destroy 1 fun x => c * f x + s * g x) Ψ) = (destroy 1 fun x => c * f x + s * g x) ((X i) Ψ)
  rw [lin 0,(hx _).2,cu,cu,cu,← map_smul (destroy 1 _),← map_smul (destroy 1 _),← map_add,lin,lin,(hy _).2,(hy _).2,cs]
  --> ⊢ … ≤ ‖c • (Y 1) (c • (X 1) Ψ + s • (X 2) Ψ) + s • (Y 2) (c • (X 1) Ψ + s • (X 2) Ψ)‖ ^ 2 + 1 * ‖(Y 3) (c • (X 1) Ψ + s • (X 2) Ψ)‖ ^ 2 + 1 * (‖c • (Y 1) ((X 3) Ψ) + s • (Y 2) ((X 3) Ψ)‖ ^ 2 + 1 * ‖(Y 3) ((X 3) Ψ)‖ ^ 2)
  have x1 := (hx Ψ).2 1 0; have x2 := (hx Ψ).2 0 1
  --> x1 : ‖1 • (destroy 0 f) Ψ + 0 • (destroy 0 g) Ψ‖ ^ 2 = ‖1 • (X 1) Ψ + 0 • (X 2) Ψ‖ ^ 2 + (1 ^ 2 + 0 ^ 2) * ‖(X 3) Ψ‖ ^ 2
  --> x2 : ‖0 • (destroy 0 f) Ψ + 1 • (destroy 0 g) Ψ‖ ^ 2 = ‖0 • (X 1) Ψ + 1 • (X 2) Ψ‖ ^ 2 + (0 ^ 2 + 1 ^ 2) * ‖(X 3) Ψ‖ ^ 2
  have y1 Φ := (hy Φ).2 1 0; have y2 Φ := (hy Φ).2 0 1
  --> y1 : ∀ (Φ : Fock), ‖1 • (destroy 1 f) Φ + 0 • (destroy 1 g) Φ‖ ^ 2 = ‖1 • (Y 1) Φ + 0 • (Y 2) Φ‖ ^ 2 + (1 ^ 2 + 0 ^ 2) * ‖(Y 3) Φ‖ ^ 2
  --> y2 : ∀ (Φ : Fock), ‖0 • (destroy 1 f) Φ + 1 • (destroy 1 g) Φ‖ ^ 2 = ‖0 • (Y 1) Φ + 1 • (Y 2) Φ‖ ^ 2 + (0 ^ 2 + 1 ^ 2) * ‖(Y 3) Φ‖ ^ 2
  simp at x1 x2 y1 y2
  --> x1 : ‖(destroy 0 f) Ψ‖ ^ 2 = ‖(X 1) Ψ‖ ^ 2 + ‖(X 3) Ψ‖ ^ 2
  --> x2 : ‖(destroy 0 g) Ψ‖ ^ 2 = ‖(X 2) Ψ‖ ^ 2 + ‖(X 3) Ψ‖ ^ 2
  --> y1 : ∀ (Φ : Fock), ‖(destroy 1 f) Φ‖ ^ 2 = ‖(Y 1) Φ‖ ^ 2 + ‖(Y 3) Φ‖ ^ 2
  --> y2 : ∀ (Φ : Fock), ‖(destroy 1 g) Φ‖ ^ 2 = ‖(Y 2) Φ‖ ^ 2 + ‖(Y 3) Φ‖ ^ 2
  simp only [RR,sum_range_succ,sum_range_zero,real_inner_self_eq_norm_sq]
  --> ⊢ (δ - 2 * f1) * ‖Ψ‖ ^ 2 + f1 * (0 + ‖(destroy 0 f) Ψ‖ ^ 2 + ‖(destroy 1 f) Ψ‖ ^ 2) - f2 * (0 + ‖(destroy 0 g) Ψ‖ ^ 2 + ‖(destroy 1 g) Ψ‖ ^ 2) ≤ …
  rw [x1,x2,(hx Ψ).1,(hx (destroy 1 f Ψ)).1,(hx (destroy 1 g Ψ)).1]
  simp only [cx _ 1 _ _ one_ne_zero hf,cx _ 1 _ _ one_ne_zero hg,y1,y2,fun i => (hy (X i Ψ)).1,map_add,map_smul]
  obtain ⟨V,hV⟩ : ∃V:ℕ → ℕ → Fock,∀i j,Y j (X i Ψ)=V i j := ⟨_,fun _ _ => rfl⟩
  simp only [hV]
  have a := sum_inner_nonneg p4 fun i => V (i/2+1) (i%2+1)
  --> a : 0 ≤ ∑ i ∈ range 4, ∑ j ∈ range 4, M4 c s δ f1 f2 i j * inner ℝ (V (i / 2 + 1) (i % 2 + 1)) (V (j / 2 + 1) (j % 2 + 1))
  --> ⊢ (long)
  have b := sum_inner_nonneg p2 fun i => V 3 (i+1)
  --> b : 0 ≤ ∑ i ∈ range 2, ∑ j ∈ range 2, M2 c s δ f1 f2 i j * inner ℝ (V 3 (i + 1)) (V 3 (j + 1))
  --> ⊢ (long)
  have d := sum_inner_nonneg p2 fun i => V (i+1) 3
  --> d : 0 ≤ ∑ i ∈ range 2, ∑ j ∈ range 2, M2 c s δ f1 f2 i j * inner ℝ (V (i + 1) 3) (V (j + 1) 3)
  --> ⊢ (long)
  simp [sum_range_succ,M4,M2,dl,-inner_self_eq_norm_sq_to_K] at a b d
  --> b : 0 ≤ (c * c + (f2 - δ)) * inner ℝ (V 3 1) (V 3 1) + c * s * inner ℝ (V 3 1) (V 3 2) + (s * c * inner ℝ (V 3 2) (V 3 1) + (s * s + (f1 + f2 + f2 - δ)) * inner ℝ (V 3 2) (V 3 2))
  --> d : 0 ≤ (c * c + (f2 - δ)) * inner ℝ (V 1 3) (V 1 3) + c * s * inner ℝ (V 1 3) (V 2 3) + (s * c * inner ℝ (V 2 3) (V 1 3) + (s * s + (f1 + f2 + f2 - δ)) * inner ℝ (V 2 3) (V 2 3))
  --> ⊢ (long)
  simp only [← real_inner_self_eq_norm_sq,inner_add_left,inner_add_right,real_inner_smul_left,real_inner_smul_right]
  obtain ⟨h1,h2,h3,h4⟩ := h
  --> h1 : δ ≤ f1;  h2 : 0 ≤ f1;  h3 : 0 ≤ f2;  h4 : δ ≤ 1  ⊢ (long)
  have k i j (z:ℝ) (h:0 ≤ z) := mul_nonneg h (real_inner_self_nonneg (x:=V i j))
  --> k : ∀ (i j : ℕ) (z : ℝ), 0 ≤ z → 0 ≤ z * inner ℝ (V i j) (V i j)  ⊢ (long)
  linear_combination a+b+d+k 0 0 (2*f1-δ) (by linarith)+k 0 1 (f1-δ) (by linarith)+k 1 0 (f1-δ) (by linarith)+k 0 2 (2*f1+f2-δ) (by linarith)+k 2 0 (2*f1+f2-δ) (by linarith)+k 0 3 (f1+f2-δ) (by linarith)+k 3 0 (f1+f2-δ) (by linarith)+k 3 3 (1+2*f2-δ) (by linarith)
def PP (up:ℕ) (ψ:Config N → ℝ) (f:(Space → ℝ)) := ‖destroy 0 f (destroy 1 f (embed up ψ))‖^2
namespace St
variable (S:St up ψ)
include S
lemma nrm : ‖embed up ψ‖^2=1 := by
  rw [← real_inner_self_eq_norm_sq,inner_embed S.p S.t.rapid S.t.rapid,← S.n]; /-> ⊢ ∫ (x : Config N), ψ x * ψ x = ∫ (x : Config N), ψ x ^ 2 -/ simp only [sq]
lemma rr {f g:(Space → ℝ)} (hf:Rapid f) (hg:Rapid g) : Lf ψ (fun u => ip f u*ip g u) (RR (embed up ψ) f g) :=
  ⟨_,fun i => (Slice.one i).lifts_overlaps S.t.rapid hf.weight hg.weight,by
    --> ⊢ ∑ i, (Slice.one i).rdm ψ f g = RR (embed up ψ) f g
    simp only [RR,inner_destroy₁ _ S.p S.t.rapid hf hg,spinRdm₁,← sum_by_spin]; /-> ⊢ ∑ i, (Slice.one i).rdm ψ f g = ∑ i, rdm₁ ψ i f g -/ simp⟩
lemma pot {V:(Space → ℝ)} (h:Weight V) : Lf ψ (fun u => ∫y,V y*u y^2) (∑ i,∫x,V (x i)*ψ x^2) :=
  ⟨_,fun i => (Slice.one i).lifts_mean S.t.rapid h,rfl⟩
lemma kin : Lf ψ (fun u => ∫y,gradSq u y) (∑ i,∫x,gradSqOf i ψ x) :=
  ⟨_,fun i => by simpa using lifts_gradSq S.t i (Weight.const 1),rfl⟩
lemma fin {e:ℝ} (h:Bd ψ (fun u => e*∫y,u y^2) v) : N*e ≤ v := by
  obtain ⟨r,_,⟨Q,a,rfl⟩,b,c⟩ := h
  --> r : (Space → ℝ) → ℝ;  Q : Fin N → ℝ;  a : ∀ (i : Fin N), (Slice.one i).Lifts ψ r (Q i)
  --> b : ∀ (u : Space → ℝ), Test u → (fun u => e * ∫ (y : Space), u y ^ 2) u ≤ r u;  c : ∑ i, Q i ≤ v
  refine le_trans ?_ c
  --> ⊢ ↑N * e ≤ ∑ i, Q i
  simpa [S.n] using sum_le_sum (s:=univ) fun i _ => (((Slice.one i).lifts_sq S.t.rapid).const_mul e).le (a i) fun x => b _ ((Slice.one i).test S.t x)
lemma fill {f:(Space → ℝ)} (hf:Rapid f) : Bd ψ (fun u => ip f u*ip f u) (2*ip f f) := (S.rr hf hf).bd.mono (fun _ _ => le_rfl) (by
  --> ⊢ RR (embed up ψ) f f ≤ 2 * ip f f
  have k s := cc hf s (embed up ψ)
  --> k : ∀ (s : ℕ), ‖(create s f) (embed up ψ)‖ ^ 2 + ‖(destroy s f) (embed up ψ)‖ ^ 2 = ip f f * ‖embed up ψ‖ ^ 2
  simp only [S.nrm] at k; simp only [RR,sum_range_succ,sum_range_zero,real_inner_self_eq_norm_sq]
  --> k : ∀ (s : ℕ), ‖(create s f) (embed up ψ)‖ ^ 2 + ‖(destroy s f) (embed up ψ)‖ ^ 2 = ip f f * 1
  --> ⊢ 0 + ‖(destroy 0 f) (embed up ψ)‖ ^ 2 + ‖(destroy 1 f) (embed up ψ)‖ ^ 2 ≤ 2 * ip f f
  linarith [k 0,k 1,sq_nonneg ‖create 0 f (embed up ψ)‖,sq_nonneg ‖create 1 f (embed up ψ)‖])
lemma var {g:(Space → ℝ)} (hg:Rapid g) (m:ℝ) (n) {p q:ℕ → (Space → ℝ)} (hp:∀i,Rapid (p i)) (hq:∀i,Rapid (q i)) {ε:ℝ} (he:0 < ε) :
    Bd ψ (fun u => VO n ε (fun i j => ip (p i) (p j)) (fun i j => ip (q i) (q j)) (fun i => ip (p i) u) (fun i => ip (q i) u) (fun i => ip (fun y => g y*p i y) u) fun i => ip (fun y => g y*q i y) u) (∫x,(∑ i,g (x i)-m)^2*ψ x^2) := by
  obtain ⟨C,hC⟩ := hg.decay 0; simp only [pow_zero,one_mul] at hC
  --> C : ℝ;  hC : ∀ (x : Space), |g x| ≤ C
  have mg := hg.measurable
  --> mg : Measurable g
  refine ((((Lf.sum fun i _ => (S.rr (hp i) (hg.mul_slow (hq i).slow)).sub (S.rr (hq i) (hg.mul_slow (hp i).slow))).mul 2).sub ((Lf.sum fun i _ => .sum fun j _ => ((S.rr (hp i) (hp j)).mul _).sub ((S.rr (hq i) (hq j)).mul _)).mul _)).sub ((Lf.sum fun i _ => S.rr (hq i) (hq i)).mul _)).bd.mono (fun _ _ => le_rfl) ((var_fock (embed up ψ) (number 0 g+number 1 g-m•1) ?_ ?_ n hp hq he).trans_eq ?_)
  --> ⊢ ∀ (x y : Fock), inner ℝ ((number 0 g + number 1 g - m • 1) x) y = inner ℝ x ((number 0 g + number 1 g - m • 1) y)
  · intro x y; /-> x y : Fock -/ simp [inner_add_left,inner_add_right,inner_sub_left,inner_sub_right,real_inner_smul_left,real_inner_smul_right,inner_number _ _ _ mg hC]
  --> ⊢ ∀ s < 2, ∀ (f : Space → ℝ), Rapid f → (destroy s f) ((number 0 g + number 1 g - m • 1) (embed up ψ)) = (number 0 g + number 1 g - m • 1) ((destroy s f) (embed up ψ)) + (destroy s fun y => g y * f y) (embed up ψ)
  · intro s hs f hf; /-> s : ℕ;  hs : s < 2;  f : Space → ℝ;  hf : Rapid f -/ interval_cases s <;> simp [number_destroy _ _ _ hf mg hC] <;> abel
  --> ⊢ ‖(number 0 g + number 1 g - m • 1) (embed up ψ)‖ ^ 2 = ∫ (x : Config N), (∑ i, g (x i) - m) ^ 2 * ψ x ^ 2
  have r := S.t.rapid; have sg := hg.slow
  --> r : Rapid ψ;  sg : Slow g
  let A (s:ℕ) (x:Config N) := ∑ i with spin up i=s,g (x i)
  have sA s : Slow (A s) := by simp only [A]; /-> ⊢ Slow fun x => ∑ i with spin up i = s, g (x i) -/ fun_prop
  have ne s {φ:Config N → ℝ} (h:Rapid φ) : number s g (embed up φ)=embed up fun x => A s x*φ x := number_embed s h mg hC
  have eA x : ∑ i,g (x i)=A 0 x+A 1 x := by rw [sum_by_spin up]; /-> ⊢ ∑ s ∈ range 2, ∑ i with spin up i = s, g (x i) = A 0 x + A 1 x -/ simp [sum_range_succ,A]
  clear_value A
  simp only [← real_inner_self_eq_norm_sq,LinearMap.sub_apply,LinearMap.add_apply,LinearMap.smul_apply,Module.End.one_apply,inner_add_left,inner_add_right,inner_sub_left,inner_sub_right,real_inner_smul_left,real_inner_smul_right,inner_number _ _ _ mg hC]
  have s0 := sA 0; have s1 := sA 1
  --> s0 : Slow (A 0);  s1 : Slow (A 1)  ⊢ (long)
  have E x : (∑ i,g (x i)-m)^2*ψ x^2=ψ x*(A 0 x*(A 0 x*ψ x))+ψ x*(A 0 x*(A 1 x*ψ x))+ψ x*(A 1 x*(A 0 x*ψ x))+ψ x*(A 1 x*(A 1 x*ψ x))-2*m*(ψ x*(A 0 x*ψ x))-2*m*(ψ x*(A 1 x*ψ x))+m^2*(ψ x*ψ x) := by rw [eA]; /-> ⊢ (A 0 x + A 1 x - m) ^ 2 * ψ x ^ 2 = … -/ ring
  have r0 := r.slow_mul s0; have r1 := r.slow_mul s1
  --> r0 : Rapid fun x => A 0 x * ψ x;  r1 : Rapid fun x => A 1 x * ψ x  ⊢ (long)
  simp only [E,map_add,map_sub,map_smul,inner_add_right,inner_sub_right,real_inner_smul_right,ne _ r,ne _ r0,ne _ r1,inner_embed S.p r r,inner_embed S.p r r0,inner_embed S.p r r1,fun s => inner_embed S.p r (r0.slow_mul (sA s)),fun s => inner_embed S.p r (r1.slow_mul (sA s))]
  isp; ring
lemma site {f u:(Space → ℝ)} (hf:Rapid f) (hu:Rapid u) (ff:ip f f=1) (uu:ip u u=1) {c δ f1 f2:ℝ} (fu:ip f u=c) (c1:c^2 < 1)
    (h:δ ≤ f1∧0 ≤ f1∧0 ≤ f2∧δ ≤ 1) (p4:psd 4 (M4 c √(1-c^2) δ f1 f2)) (p2:psd 2 (M2 c √(1-c^2) δ f1 f2)) :
    Bd ψ (fun v => f1*ip f v^2-f2/(1-c^2)*(ip u v-c*ip f v)^2) (PP up ψ u-(δ-2*f1)) := by
  have s0 := sqrt_pos.2 (sub_pos.2 c1); have s2 := sq_sqrt (sub_pos.2 c1).le
  --> s0 : 0 < √(1 - c ^ 2);  s2 : √(1 - c ^ 2) ^ 2 = 1 - c ^ 2
  generalize √(1-c^2)=s at *
  --> s : ℝ;  p4 : psd 4 (M4 c s δ f1 f2);  p2 : psd 2 (M2 c s δ f1 f2);  s0 : 0 < s
  --> s2 : s ^ 2 = 1 - c ^ 2
  have hg : Rapid fun x => (u x-c*f x)/s := by fun_prop
  have k {v:(Space → ℝ)} (hv:Rapid v) : ip (fun x => (u x-c*f x)/s) v=(ip u v-c*ip f v)/s := by
    simp only [ip,div_mul_eq_mul_div,sub_mul,mul_assoc]; /-> ⊢ ∫ (x : Space), (u x * v x - c * (f x * v x)) / s = ((∫ (x : Space), u x * v x) - c * ∫ (x : Space), f x * v x) / s -/ isp
  have uf := (ip_comm u f).trans fu
  --> uf : ip u f = c
  have := site_fock (embed up ψ) hf hg ff (by rw [k hg,ip_comm u,ip_comm f,k hu,k hf,uu,ff,uf,fu]; field_simp; linarith) (by rw [ip_comm,k hf,uf,ff]; simp) (by linarith) h p4 p2
  --> this : ((δ - 2 * f1) * ‖embed up ψ‖ ^ 2 + f1 * RR (embed up ψ) f f - f2 * RR (embed up ψ) (fun x => (u x - c * f x) / s) fun x => (u x - c * f x) / s) ≤ ‖(destroy 0 fun x => c * f x + s * ((u x - c * f x) / s)) ((destroy 1 fun x => c * f x + s * ((u x - c * f x) / s)) (embed up ψ))‖ ^ 2
  rw [show (fun x => c*f x+s*((u x-c*f x)/s))=u by ext; field_simp; ring,S.nrm] at this
  --> this : ((δ - 2 * f1) * 1 + f1 * RR (embed up ψ) f f - …) ≤ ‖(destroy 0 u) ((destroy 1 u) (embed up ψ))‖ ^ 2
  refine (((S.rr hf hf).mul f1).sub ((S.rr hg hg).mul f2)).bd.mono (fun v hv => le_of_eq ?_) (by unfold PP; /-> ⊢ (f1 * RR (embed up ψ) f f - f2 * RR (embed up ψ) (fun x => (u x - c * f x) / s) fun x => (u x - c * f x) / s) ≤ ‖(destroy 0 u) ((destroy 1 u) (embed up ψ))‖ ^ 2 - (δ - 2 * f1) -/ linarith)
  --> v : Space → ℝ;  hv : Test v
  --> ⊢ … = f1 * (ip f v * ip f v) - f2 * (ip (fun x => (u x - c * f x) / s) v * ip (fun x => (u x - c * f x) / s) v)
  rw [k hv.rapid,← s2]; /-> ⊢ f1 * ip f v ^ 2 - f2 / s ^ 2 * (ip u v - c * ip f v) ^ 2 = f1 * (ip f v * ip f v) - f2 * ((ip u v - c * ip f v) / s * ((ip u v - c * ip f v) / s)) -/ ring
lemma pair {n} {f:ℕ → (Space → ℝ)} (hf:∀k < n,Rapid (f k)) (U:Ve) {V:(Space → ℝ)} (sV:Slow V) (V0:∀x,0 ≤ V x)
    (h:∀F:Config 2 → ℝ,Test F → ∑ k ∈ range (n), U k*(∫y,f k (y 0)*f k (y 1)*F y)^2 ≤ ∫y,V (y 0-y 1)*F y^2) :
    ∑ k ∈ range (n), U k*PP up ψ (f k) ≤ ∑ i,∑ j∈Iio i,∫x,V (x i-x j)*ψ x^2 := by
  have r := S.t.rapid
  --> r : Rapid ψ
  rw [sum_congr rfl fun k hk => by have a := hf k (mem_range.1 hk); /-> k : ℕ;  hk : k ∈ range n;  a : Rapid (f k)  ⊢ U k * PP up ψ (f k) = ?m.233 k -/ rw [PP,← real_inner_self_eq_norm_sq,inner_destroy₂ _ _ S.p r a a a a]]
  --> ⊢ ∑ k ∈ range n, U k * spinRdm₂ up ψ 1 0 (f k) (f k) (f k) (f k) ≤ …
  simp only [spinRdm₂,mul_sum,sum_comm (s:=range n)]
  --> ⊢ (∑ x with spin up x = 1, ∑ y with spin up y = 0 ∧ y ≠ x, ∑ x_1 ∈ range n, U x_1 * rdm₂ ψ x y (fun y => f x_1 (y 0) * f x_1 (y 1)) fun y => f x_1 (y 0) * f x_1 (y 1)) ≤ …
  have p i j : 0 ≤ ∫x:Config N,V (x i-x j)*ψ x^2 := integral_nonneg fun x => mul_nonneg (V0 _) (sq_nonneg _)
  refine le_trans (sum_le_sum fun i hi => ?_) (sum_le_sum_of_subset_of_nonneg (subset_univ _) fun i _ _ => sum_nonneg fun j _ => p i j)
  --> i : Fin N;  hi : i ∈ {i | spin up i = 1}
  --> ⊢ (∑ y with spin up y = 0 ∧ y ≠ i, ∑ x ∈ range n, U x * rdm₂ ψ i y (fun y => f x (y 0) * f x (y 1)) fun y => f x (y 0) * f x (y 1)) ≤ …
  refine le_trans (sum_le_sum fun j hj => ?_) (sum_le_sum_of_subset_of_nonneg (fun j hj => ?_) fun j _ _ => p i j)
  swap; simp [spin] at hi hj ⊢; /-> j : Fin N;  hi : up ≤ ↑i;  hj : ↑j < up ∧ ¬j = i  ⊢ j < i -/ omega
  --> j : Fin N;  hj : j ∈ {j | spin up j = 0 ∧ j ≠ i}
  --> ⊢ (∑ x ∈ range n, U x * rdm₂ ψ i j (fun y => f x (y 0) * f x (y 1)) fun y => f x (y 0) * f x (y 1)) ≤ …
  have e := Slice.injective_pair (mem_filter.1 hj).2.2.symm
  --> e : Function.Injective ![i, j]
  have w k (hk:k∈range n) := ((hf k (mem_range.1 hk)).pair (hf k (mem_range.1 hk))).weight
  --> w : ∀ k ∈ range n, Weight fun x => f k (x 0) * f k (x 1)
  have := (Slice.Lifts.sum (range n) fun k hk => ((Slice.several _ e).lifts_overlaps r (w k hk) (w k hk)).const_mul (U k)).le ((Slice.several _ e).lifts_mean r (v:=fun y => V (y 0-y 1)) (Slow.weight (by fun_prop))) fun x => by simpa only [← sq] using h _ ((Slice.several _ e).test S.t x)
  --> this : (∑ a ∈ range n, U a * (Slice.several ![i, j] e).rdm ψ (fun x => f a (x 0) * f a (x 1)) fun x => f a (x 0) * f a (x 1)) ≤ ∫ (x : Config N), V ((Slice.several ![i, j] e).get x 0 - (Slice.several ![i, j] e).get x 1) * ψ x ^ 2
  simpa using this
end St
end

end W
end
end

-- Module Ga
section
noncomputable section
open Finset QM Real
open Numerics hiding erf
set_option maxHeartbeats 1000000
namespace W
def co (x:Space) : Ve := fun d => if d=0 then x 0 else if d=1 then x 1 else x 2
def d2 (c e:Ve) := ∑ d ∈ range (3), (c d-e d)^2
def pt (c:Ve) : Space := !₂[c 0,c 1,c 2]
lemma G3_d2 (a c x) : G3 a c x=exp (-a*d2 c (co x)) := by simp [G3,S3,ga,d2,s3,co,← exp_add]; /-> ⊢ -(a * (x.ofLp 0 - c 0) ^ 2) + -(a * (x.ofLp 1 - c 1) ^ 2) + -(a * (x.ofLp 2 - c 2) ^ 2) = -(a * ((c 0 - x.ofLp 0) ^ 2 + (c 1 - x.ofLp 1) ^ 2 + (c 2 - x.ofLp 2) ^ 2)) -/ ring
lemma G3_n (a c x) : G3 a c x=exp (-a*‖x-pt c‖^2) := by simp [G3,S3,ga,pt,← exp_add,EuclideanSpace.real_norm_sq_eq,Fin.sum_univ_three]; /-> ⊢ -(a * (x.ofLp 0 - c 0) ^ 2) + -(a * (x.ofLp 1 - c 1) ^ 2) + -(a * (x.ofLp 2 - c 2) ^ 2) = -(a * ((x.ofLp 0 - c 0) ^ 2 + (x.ofLp 1 - c 1) ^ 2 + (x.ofLp 2 - c 2) ^ 2)) -/ ring
lemma G3_co (a y x) : G3 a (co y) x=exp (-a*‖x-y‖^2) := by simp [G3,S3,ga,co,← exp_add,EuclideanSpace.real_norm_sq_eq,Fin.sum_univ_three]; /-> ⊢ -(a * (x.ofLp 0 - y.ofLp 0) ^ 2) + -(a * (x.ofLp 1 - y.ofLp 1) ^ 2) + -(a * (x.ofLp 2 - y.ofLp 2) ^ 2) = -(a * ((x.ofLp 0 - y.ofLp 0) ^ 2 + (x.ofLp 1 - y.ofLp 1) ^ 2 + (x.ofLp 2 - y.ofLp 2) ^ 2)) -/ ring
lemma G3_rapid {a} (h:0 < a) (c) : Rapid (G3 a c) := by rw [funext (G3_n a c)]; /-> ⊢ Rapid fun x => rexp (-a * ‖x - pt c‖ ^ 2) -/ fun_prop (disch:=positivity)
lemma G3_mul {a b:ℝ} (h:a+b≠0) (c e x) : G3 a c x*G3 b e x=exp (-(a*b/(a+b))*d2 c e)*G3 (a+b) (fun d => (a*c d+b*e d)/(a+b)) x := by
  simp only [G3,S3,ga,d2,s3,← exp_add]; congr 1; field_simp; /-> ⊢ (a * (-(x.ofLp 0 - c 0) ^ 2 + -(x.ofLp 1 - c 1) ^ 2 + -(x.ofLp 2 - c 2) ^ 2) + b * (-(x.ofLp 0 - e 0) ^ 2 + -(x.ofLp 1 - e 1) ^ 2 + -(x.ofLp 2 - e 2) ^ 2)) * (a + b) = -(a * b * ((c 0 - e 0) ^ 2 + (c 1 - e 1) ^ 2 + (c 2 - e 2) ^ 2)) + (-(x.ofLp 0 * (a + b) - (a * c 0 + b * e 0)) ^ 2 + -(x.ofLp 1 * (a + b) - (a * c 1 + b * e 1)) ^ 2 + -(x.ofLp 2 * (a + b) - (a * c 2 + b * e 2)) ^ 2) -/ ring
lemma G3_int (a c) : ∫x,G3 a c x=√(π/a)^3 := by
  have k c : ∫x,ga a c x=√(π/a) := (integral_sub_right_eq_self (fun x => exp (-a*x^2)) c).trans (integral_gaussian a)
  rw [G3,S3_int,k,k,k]; /-> ⊢ √(π / a) * √(π / a) * √(π / a) = √(π / a) ^ 3 -/ ring
lemma G3_ip {a b:ℝ} (h:a+b≠0) (c e) : ∫x,G3 a c x*G3 b e x=exp (-(a*b/(a+b))*d2 c e)*√(π/(a+b))^3 := by
  simp only [G3_mul h,integral_const_mul,G3_int]
lemma gem {A β:ℝ} (hA:0 < A) (h:2*β < A) (c) : ∫y:Config 2,exp (β*‖y 0-y 1‖^2)*(G3 A c (y 0)*G3 A c (y 1))=√(π^2/(A*(A-2*β)))^3 := by
  have p : 0 < A+ -β := by linarith
  have q := sub_pos.2 h
  --> q : 0 < A - 2 * β
  have e : A+A* -β/(A+ -β)=A*(A-2*β)/(A+ -β) := by field_simp; /-> ⊢ A + -β + -β = A - β * 2 -/ ring
  let F (z:Space×Space) := exp (β*‖z.1-z.2‖^2)*(G3 A c z.1*G3 A c z.2)
  have k x : ∫y,F (x,y)=G3 A c x*G3 (A* -β/(A+ -β)) c x*√(π/(A+ -β))^3 := by
    rw [G3_d2 (_/_),mul_assoc,← G3_ip p.ne',← integral_const_mul]; ic y; rw [G3_co,norm_sub_rev,neg_neg]; simp only [F]; /-> y : Space  ⊢ rexp (β * ‖x - y‖ ^ 2) * (G3 A c x * G3 A c y) = G3 A c x * (G3 A c y * rexp (β * ‖x - y‖ ^ 2)) -/ ring
  have t : ∫x,∫y,F (x,y)=√(π^2/(A*(A-2*β)))^3 := by
    simp only [k]; rw [integral_mul_const,G3_ip (by rw [e]; positivity),e]; simp only [d2,sub_self,s3]; norm_num only [mul_zero,exp_zero,one_mul]
    --> ⊢ √(π / (A * (A - 2 * β) / (A + -β))) ^ 3 * √(π / (A + -β)) ^ 3 = √(π ^ 2 / (A * (A - 2 * β))) ^ 3
    rw [← mul_pow,← sqrt_mul (by positivity)]; congr 2; /-> ⊢ π / (A * (A - 2 * β) / (A + -β)) * (π / (A + -β)) = π ^ 2 / (A * (A - 2 * β)) -/ field_simp
  have F0 z : 0 ≤ F z := by simp only [F,G3_n]; /-> ⊢ 0 ≤ rexp (β * ‖z.1 - z.2‖ ^ 2) * (rexp (-A * ‖z.1 - pt c‖ ^ 2) * rexp (-A * ‖z.2 - pt c‖ ^ 2)) -/ positivity
  have i : Integrable F (volume.prod volume) := (integrable_prod_iff (by simp only [F,G3_n]; exact Continuous.aestronglyMeasurable (by fun_prop))).2
    ⟨.of_forall fun x => .of_integral_ne_zero (by rw [k,G3_n,G3_n]; positivity),.of_integral_ne_zero (by simp only [norm_of_nonneg (F0 _),t]; /-> ⊢ √(π ^ 2 / (A * (A - 2 * β))) ^ 3 ≠ 0 -/ positivity)⟩
  rw [← t,← integral_prod _ i]; /-> ⊢ … = ∫ (z : Space × Space), F z ∂volume.prod volume -/ exact (volume_preserving_finTwoArrow Space).integral_comp' F
def Pf (n:ℕ) (d β:Ve) (r:ℝ) := ∑ m ∈ range (n), d m*exp (β m*r^2)
lemma Pf_mono {n d β} (h:∀m < n,0 ≤ d m*β m) {r s:ℝ} (h0:0 ≤ r) (k:r ≤ s) : Pf n d β r ≤ Pf n d β s := by
  sl m hm; have := h m hm; have q := pow_le_pow_left₀ h0 k 2
  --> m : ℕ;  hm : m < n;  this : 0 ≤ d m * β m;  q : r ^ 2 ≤ s ^ 2
  --> ⊢ d m * rexp (β m * r ^ 2) ≤ d m * rexp (β m * s ^ 2)
  rcases mul_nonneg_iff.1 this with ⟨a,b⟩|⟨a,b⟩
  --> a : 0 ≤ d m;  b : 0 ≤ β m
  · exact mul_le_mul_of_nonneg_left (exp_le_exp.2 (by nlinarith)) a
  --> a : d m ≤ 0;  b : β m ≤ 0
  · exact mul_le_mul_of_nonpos_left (exp_le_exp.2 (by nlinarith)) a
lemma Pf_slow {n d β} (h:∀m < n,0 ≤ d m*β m) (p:0 < Pf n d β 0) : Slow fun x:Space => 1/Pf n d β ‖x‖ :=
  .of_bounded (by unfold Pf; fun_prop) (1/Pf n d β 0) fun x => by
    --> ⊢ |1 / Pf n d β ‖x‖| ≤ 1 / Pf n d β 0
    have := Pf_mono h le_rfl (norm_nonneg x); rw [abs_of_pos (one_div_pos.2 (by linarith))]; /-> this : Pf n d β 0 ≤ Pf n d β ‖x‖  ⊢ 1 / Pf n d β ‖x‖ ≤ 1 / Pf n d β 0 -/ exact one_div_le_one_div_of_le p this
def PG (n:ℕ) (d β:Ve) (a b D:ℝ) := exp (-(a*b/(a+b))*D)^2*∑ m ∈ range (n), d m*√(π^2/((a+b)*(a+b-2*β m)))^3
lemma pair2 {n d β} (h:∀m < n,0 ≤ d m*β m) (p:0 < Pf n d β 0) {K} {a ν U:Ve} {c:Ma} {f:ℕ → (Space → ℝ)} (ha:∀k < K,0 < a k∧0 < U k∧∀m < n,β m < a k)
    (hf:∀k < K,∀x,|f k x| ≤ ν k*G3 (a k) (c k) x)
    (hp:psd K fun k l => dg (fun k => 1/U k) k l-ν k^2*ν l^2*PG n d β (a k) (a l) (d2 (c k) (c l))) (F:Config 2 → ℝ) (hF:Test F) :
    ∑ k ∈ range (K), U k*(∫y,f k (y 0)*f k (y 1)*F y)^2 ≤ ∫y,1/Pf n d β ‖y 0-y 1‖*F y^2 := by
  let w k (y:Config 2) := ν k^2*(G3 (a k) (c k) (y 0)*G3 (a k) (c k) (y 1))
  have wr k (hk:k∈range K) : Integrable fun y => w k y* |F y| := by
    have := G3_rapid (ha k (mem_range.1 hk)).1 (c k)
    --> this : Rapid (G3 (a k) (c k))
    exact (((this.pair this).const_mul _).mul_slow hF.rapid.slow.abs).integrable
  have g k (hk:k∈range K) l (hl:l∈range K) : Integrable (fun y => Pf n d β ‖y 0-y 1‖*(w k y*w l y))∧∫y,Pf n d β ‖y 0-y 1‖*(w k y*w l y)=ν k^2*ν l^2*PG n d β (a k) (a l) (d2 (c k) (c l)) := by
    rw [mem_range] at hk hl
    --> hk : k < K;  hl : l < K
    have A := add_pos (ha k hk).1 (ha l hl).1
    --> A : 0 < a k + a l
    have B m (hm:m∈range n) : 2*β m < a k+a l := by rw [mem_range] at hm; /-> hm : m < n -/ linarith [(ha k hk).2.2 m hm,(ha l hl).2.2 m hm]
    obtain ⟨e,he⟩ : ∃e,∀x,G3 (a k) (c k) x*G3 (a l) (c l) x=exp (-(a k*a l/(a k+a l))*d2 (c k) (c l))*G3 (a k+a l) e x := ⟨_,G3_mul A.ne' _ _⟩
    have E y : Pf n d β ‖y 0-y 1‖*(w k y*w l y)=∑ m ∈ range (n), (ν k^2*ν l^2*exp (-(a k*a l/(a k+a l))*d2 (c k) (c l))^2*d m)*(exp (β m*‖y 0-y 1‖^2)*(G3 (a k+a l) e (y 0)*G3 (a k+a l) e (y 1))) := by
      rw [show w k y*w l y=ν k^2*ν l^2*(G3 (a k) (c k) (y 0)*G3 (a l) (c l) (y 0))*(G3 (a k) (c k) (y 1)*G3 (a l) (c l) (y 1)) by simp only [w]; ring,he,he,Pf,sum_mul]; sc m hm; /-> m : ℕ;  hm : m < n  ⊢ d m * rexp (β m * ‖y 0 - y 1‖ ^ 2) * (ν k ^ 2 * ν l ^ 2 * (… * G3 (a k + a l) e (y 0)) * (rexp (-(a k * a l / (a k + a l)) * d2 (c k) (c l)) * G3 (a k + a l) e (y 1))) = ν k ^ 2 * ν l ^ 2 * rexp (-(a k * a l / (a k + a l)) * d2 (c k) (c l)) ^ 2 * d m * … -/ ring
    have I m hm := Integrable.of_integral_ne_zero ((gem A (B m hm) e).trans_ne (by have := sub_pos.2 (B m hm); /-> m : ℕ;  hm : m ∈ range n;  this : 0 < a k + a l - 2 * β m  ⊢ √(π ^ 2 / ((a k + a l) * (a k + a l - 2 * β m))) ^ 3 ≠ 0 -/ positivity))
    --> I : ∀ m ∈ range n, Integrable (fun a_1 => rexp (β m * ‖a_1 0 - a_1 1‖ ^ 2) * (G3 (a k + a l) e (a_1 0) * G3 (a k + a l) e (a_1 1))) volume
    simp only [E]; refine ⟨integrable_finsetSum _ fun m hm => (I m hm).const_mul _,?_⟩
    --> ⊢ ∫ (y : Config 2), ∑ m ∈ range n, ν k ^ 2 * ν l ^ 2 * rexp (-(a k * a l / (a k + a l)) * d2 (c k) (c l)) ^ 2 * d m * (rexp (β m * ‖y 0 - y 1‖ ^ 2) * (G3 (a k + a l) e (y 0) * G3 (a k + a l) e (y 1))) = …
    rw [integral_finsetSum _ fun m hm => (I m hm).const_mul _,PG]; dist; sc m hm; rw [integral_const_mul,gem A (B m (mem_range.2 hm))]; /-> m : ℕ;  hm : m < n  ⊢ … * √(π ^ 2 / ((a k + a l) * (a k + a l - 2 * β m))) ^ 3 = ν k ^ 2 * ν l ^ 2 * (rexp (-(a k * a l / (a k + a l)) * d2 (c k) (c l)) ^ 2 * (d m * √(π ^ 2 / ((a k + a l) * (a k + a l - 2 * β m))) ^ 3)) -/ ring
  trans ∑ k ∈ range (K), U k*(∫y,w k y* |F y|)^2
  --> ⊢ … ≤ ∑ k ∈ range K, U k * (∫ (y : Config 2), w k y * |F y|) ^ 2
  · sl k hk; refine mul_le_mul_of_nonneg_left ?_ (ha k hk).2.1.le
    --> k : ℕ;  hk : k < K
    --> ⊢ (∫ (y : Config 2), f k (y 0) * f k (y 1) * F y) ^ 2 ≤ (∫ (y : Config 2), w k y * |F y|) ^ 2
    rw [← sq_abs]; refine pow_le_pow_left₀ (abs_nonneg _) (norm_integral_le_of_norm_le (f:=fun y => f k (y 0)*f k (y 1)*F y) (wr k (mem_range.2 hk)) (.of_forall fun y => ?_)) 2
    --> y : Config 2  ⊢ ‖f k (y 0) * f k (y 1) * F y‖ ≤ w k y * |F y|
    simp only [norm_eq_abs,abs_mul,w]; refine mul_le_mul_of_nonneg_right ?_ (abs_nonneg _)
    --> ⊢ |f k (y 0)| * |f k (y 1)| ≤ ν k ^ 2 * (G3 (a k) (c k) (y 0) * G3 (a k) (c k) (y 1))
    linarith [mul_le_mul (hf k hk (y 0)) (hf k hk (y 1)) (abs_nonneg _) ((abs_nonneg _).trans (hf k hk (y 0)))]
  --> ⊢ ∑ k ∈ range K, U k * (∫ (y : Config 2), w k y * |F y|) ^ 2 ≤ …
  clear_value w
  obtain ⟨t,ht⟩ : ∃t:Ve,∀k,t k=U k*∫y,w k y* |F y| := ⟨_,fun _ => rfl⟩
  have h1 := quad_le hp t
  --> h1 : quad K (fun i j => ν i ^ 2 * ν j ^ 2 * PG n d β (a i) (a j) (d2 (c i) (c j))) t ≤ quad K (dg fun k => 1 / U k) t
  have i1 := integrable_finsetSum _ fun k hk => (wr k hk).const_mul (t k)
  --> i1 : Integrable (fun a => ∑ i ∈ range K, t i * (w i a * |F a|)) volume
  have i2 k hk l hl := ((g k hk l hl).1.const_mul (t k)).mul_const (t l)
  --> i2 : ∀ k ∈ range K, ∀ l ∈ range K, Integrable (fun x => t k * (Pf n d β ‖x 0 - x 1‖ * (w k x * w l x)) * t l) volume
  have i3 := integrable_finsetSum _ fun k hk => integrable_finsetSum _ (i2 k hk)
  --> i3 : Integrable (fun a => ∑ i ∈ range K, ∑ i_1 ∈ range K, t i * (Pf n d β ‖a 0 - a 1‖ * (w i a * w i_1 a)) * t i_1) volume
  have i4 : Integrable fun y:Config 2 => 1/Pf n d β ‖y 0-y 1‖*F y^2 := ((hF.rapid.pow 2).slow_mul ((Pf_slow h p).comp (A:=fun y:Config 2 => y 0-y 1) (by fun_prop))).integrable
  have h2 := integral_mono (i1.const_mul 2) (i3.add i4) fun y => by
    --> y : Config 2
    --> ⊢ 2 * ∑ i ∈ range K, t i * (w i y * |F y|) ≤ ((fun a => ∑ i ∈ range K, ∑ i_1 ∈ range K, t i * (Pf n d β ‖a 0 - a 1‖ * (w i a * w i_1 a)) * t i_1) + fun y => 1 / Pf n d β ‖y 0 - y 1‖ * F y ^ 2) y
    have := young (p.trans_le (Pf_mono h le_rfl (norm_nonneg (y 0-y 1)))) (∑ k ∈ range (K), t k*w k y) (-|F y|)
    --> this : 0 ≤ Pf n d β ‖y 0 - y 1‖ * (∑ k ∈ range K, t k * w k y) ^ 2 + (2 * ∑ k ∈ range K, t k * w k y) * -|F y| + (-|F y|) ^ 2 / Pf n d β ‖y 0 - y 1‖
    have e1 : (∑ k ∈ range (K), ∑ l ∈ range (K), t k*(Pf n d β ‖y 0-y 1‖*(w k y*w l y))*t l)=Pf n d β ‖y 0-y 1‖*(∑ k ∈ range (K), t k*w k y)^2 := by rw [sq,sum_mul_sum]; dist; sc k hk; sc l hl; /-> k : ℕ;  hk : k < K;  l : ℕ;  hl : l < K  ⊢ t k * (Pf n d β ‖y 0 - y 1‖ * (w k y * w l y)) * t l = Pf n d β ‖y 0 - y 1‖ * (t k * w k y * (t l * w l y)) -/ ring
    rw [Pi.add_apply,e1]; simp only [← mul_assoc,← sum_mul]; rw [neg_sq,sq_abs] at this; /-> this : 0 ≤ … + F y ^ 2 / Pf n d β ‖y 0 - y 1‖  ⊢ (2 * ∑ i ∈ range K, t i * w i y) * |F y| ≤ Pf n d β ‖y 0 - y 1‖ * (∑ k ∈ range K, t k * w k y) ^ 2 + 1 / Pf n d β ‖y 0 - y 1‖ * F y ^ 2 -/ linear_combination this
  --> h2 : ∫ (x : Config 2), 2 * ∑ i ∈ range K, t i * (w i x * |F x|) ≤ ∫ (x : Config 2), ((fun a => ∑ i ∈ range K, ∑ i_1 ∈ range K, t i * (Pf n d β ‖a 0 - a 1‖ * (w i a * w i_1 a)) * t i_1) + fun y => 1 / Pf n d β ‖y 0 - y 1‖ * F y ^ 2) x
  rw [integral_add' i3 i4,integral_const_mul,integral_finsetSum _ fun k hk => (wr k hk).const_mul (t k),integral_finsetSum _ fun k hk => integrable_finsetSum _ (i2 k hk)] at h2
  --> h2 : 2 * ∑ i ∈ range K, ∫ (a : Config 2), t i * (w i a * |F a|) ≤ (∑ i ∈ range K, ∫ (a : Config 2), …) + ∫ (a : Config 2), 1 / Pf n d β ‖a 0 - a 1‖ * F a ^ 2
  have e1 : (∑ k ∈ range (K), ∫y,∑ l ∈ range (K), t k*(Pf n d β ‖y 0-y 1‖*(w k y*w l y))*t l)=quad K (fun k l => ν k^2*ν l^2*PG n d β (a k) (a l) (d2 (c k) (c l))) t :=
    sum_congr rfl fun k hk => (integral_finsetSum _ (i2 k hk)).trans (sum_congr rfl fun l hl => by rw [integral_mul_const,integral_const_mul,(g k hk l hl).2])
  have e2 : (∑ k ∈ range (K), ∫y,t k*(w k y* |F y|))=∑ k ∈ range (K), U k*(∫y,w k y* |F y|)^2 := by sc k hk; rw [integral_const_mul,ht]; /-> k : ℕ;  hk : k < K  ⊢ (U k * ∫ (y : Config 2), w k y * |F y|) * ∫ (a : Config 2), w k a * |F a| = … -/ ring
  have e3 : quad K (dg fun k => 1/U k) t=∑ k ∈ range (K), U k*(∫y,w k y* |F y|)^2 := by rw [quad_dg]; sc k hk; rw [ht]; generalize (∫y,w k y* |F y|)=z; /-> k : ℕ;  hk : k < K;  z : ℝ  ⊢ 1 / U k * (U k * z) ^ 2 = U k * z ^ 2 -/ field_simp
  linarith
def RG (a b b' D:ℝ) := √(a/(b*b'*(1/b+1/b'-1/a)))^3*exp (-D/(1/b+1/b'-1/a))
lemma feat {a:ℝ} (ha:0 < a) : ∃φ:ℝ → Ve → (Space → ℝ),(∀b c,Rapid (φ b c))∧∀b b' c e,0 < b → b < 2*a → 0 < b' → b'<2*a → ip (φ b c) (φ b' e)=RG a b b' (d2 c e) := by
  refine ⟨fun b c x => if 0 < 1/b-1/(2*a) then √(√(a/π)/(b*(1/b-1/(2*a))))^3*G3 (1/(1/b-1/(2*a))) c x else 0,fun b c => ?_,fun b b' c e h1 h2 h3 h4 => ?_⟩
  --> b : ℝ;  c : Ve
  --> ⊢ Rapid ((fun b c x => if 0 < 1 / b - 1 / (2 * a) then √(√(a / π) / (b * (1 / b - 1 / (2 * a)))) ^ 3 * G3 (1 / (1 / b - 1 / (2 * a))) c x else 0) b c)
  · dsimp only; split_ifs with h; /-> h : 0 < 1 / b - 1 / (2 * a)  ⊢ Rapid fun x => √(√(a / π) / (b * (1 / b - 1 / (2 * a)))) ^ 3 * G3 (1 / (1 / b - 1 / (2 * a))) c x -/ exacts [(G3_rapid (one_div_pos.2 h) c).const_mul _,.zero]
  --> b b' : ℝ;  c e : Ve;  h1 : 0 < b;  h2 : b < 2 * a;  h3 : 0 < b';  h4 : b' < 2 * a
  --> ⊢ ip ((fun b c x => if 0 < 1 / b - 1 / (2 * a) then √(√(a / π) / (b * (1 / b - 1 / (2 * a)))) ^ 3 * G3 (1 / (1 / b - 1 / (2 * a))) c x else 0) b c) ((fun b c x => if 0 < 1 / b - 1 / (2 * a) then √(√(a / π) / (b * (1 / b - 1 / (2 * a)))) ^ 3 * G3 (1 / (1 / b - 1 / (2 * a))) c x else 0) b' e) = RG a b b' (d2 c e)
  have p := sub_pos.2 (one_div_lt_one_div_of_lt h1 h2); have q := sub_pos.2 (one_div_lt_one_div_of_lt h3 h4)
  --> p : 0 < 1 / b - 1 / (2 * a);  q : 0 < 1 / b' - 1 / (2 * a)
  simp only [RG,ip,if_pos p,if_pos q]
  --> ⊢ ∫ (x : Space), … * (√(√(a / π) / (b' * (1 / b' - 1 / (2 * a)))) ^ 3 * G3 (1 / (1 / b' - 1 / (2 * a))) e x) = √(a / (b * b' * (1 / b + 1 / b' - 1 / a))) ^ 3 * rexp (-d2 c e / (1 / b + 1 / b' - 1 / a))
  rw [show 1/b+1/b'-1/a=(1/b-1/(2*a))+(1/b'-1/(2*a)) by ring]
  --> ⊢ … = √(a / (b * b' * (1 / b - 1 / (2 * a) + (1 / b' - 1 / (2 * a))))) ^ 3 * rexp (-d2 c e / (1 / b - 1 / (2 * a) + (1 / b' - 1 / (2 * a))))
  generalize 1/b-1/(2*a)=s at *; generalize 1/b'-1/(2*a)=t at *
  --> s : ℝ;  p : 0 < s;  t : ℝ;  q : 0 < t
  --> ⊢ ∫ (x : Space), √(√(a / π) / (b * s)) ^ 3 * G3 (1 / s) c x * (√(√(a / π) / (b' * t)) ^ 3 * G3 (1 / t) e x) = √(a / (b * b' * (s + t))) ^ 3 * rexp (-d2 c e / (s + t))
  simp only [mul_mul_mul_comm _ (G3 _ _ _),integral_const_mul]
  --> ⊢ √(√(a / π) / (b * s)) ^ 3 * √(√(a / π) / (b' * t)) ^ 3 * ∫ (a : Space), G3 (1 / s) c a * G3 (1 / t) e a = …
  rw [G3_ip (by positivity),mul_comm (exp _),← mul_assoc,← mul_pow,← mul_pow,← sqrt_mul (by positivity),← sqrt_mul (by positivity),div_mul_div_comm,mul_self_sqrt (by positivity)]
  --> ⊢ √(a / π / (b * s * (b' * t)) * (π / (1 / s + 1 / t))) ^ 3 * rexp (-(1 / s * (1 / t) / (1 / s + 1 / t)) * d2 c e) = …
  congr 2; congr 1; field_simp; ring; field_simp; /-> ⊢ -(d2 c e * (s + t)) = -((t + s) * d2 c e) -/ ring
lemma RG_e {a b:ℝ} (ha:0 < a) (hb:0 < b) (D) : RG a a b D=exp (-b*D) := by
  rw [RG,add_sub_cancel_left,show a/(a*b*(1/b))=1 by field_simp]; simp; /-> ⊢ D * b = b * D -/ ring
lemma d2_comm (c e) : d2 c e=d2 e c := by unfold d2; sc d hd; ring
def FG (n:ℕ) (a:ℝ) (L z:Ma) : (Space → ℝ) := S3 fun d t => ∑ l ∈ range (n), L d l*ga a (z d l) t
def FF (n:ℕ) (a:ℝ) (L z L' z':Ve) := ∑ l ∈ range (n), ∑ k ∈ range (n), L l*L' k*ga a (z l) (z' k)
lemma FG_sum (n a L z x) : FG n a L z x=∑ m ∈ range (tot (fun _ => n)), sp (fun _ => n) L m*G3 a (fun d => z d (ix (fun _ => n) d m)) x := by
  refine (sum_sp (fun _ => n) fun d l => L d l*ga a (z d l) (co x d)).symm.trans ?_
  --> ⊢ ∑ m ∈ range (tot fun x => n), sp (fun x => n) (fun d l => L d l * ga a (z d l) (co x d)) m = …
  sc m hm; simp [sp,G3,S3,co]; /-> m : ℕ;  hm : m < tot fun x => n  ⊢ (long) -/ ring
lemma scale {a:ℝ} (ha:0 < a) (n) {ι:Type} (s:Finset ι) (b w:ι → ℝ) (c:ι → Ve) (hb:∀k∈s,0 < b k∧b k < 2*a) (A:ℕ) (L z:ℕ → Ma)
    (hp:psd A fun i j => dl i j-FF n a (L i 0) (z i 0) (L j 0) (z j 0)*FF n a (L i 1) (z i 1) (L j 1) (z j 1)*FF n a (L i 2) (z i 2) (L j 2) (z j 2)) :
    ∃m:Ve,∀N (x:Config N) (f:Fin N → ℝ),2*(∑ i,f i*∑ k∈s,w k*G3 (b k) (c k) (x i))-(∑ k∈s,∑ l∈s,w k*w l*RG a (b k) (b l) (d2 (c k) (c l)))+(∑ α ∈ range (A), (∑ i,f i*FG n a (L α) (z α) (x i)-m α)^2) ≤ ∑ i,∑ j,f i*f j*exp (-a*‖x i-x j‖^2) := by
  obtain ⟨φ,r,g⟩ := feat ha
  --> φ : ℝ → Ve → Space → ℝ;  r : ∀ (b : ℝ) (c : Ve), Rapid (φ b c)
  --> g : ∀ (b b' : ℝ) (c e : Ve), 0 < b → b < 2 * a → 0 < b' → b' < 2 * a → ip (φ b c) (φ b' e) = RG a b b' (d2 c e)
  have g1 b c e (h:0 < b∧b < 2*a) : ip (φ a c) (φ b e)=exp (-b*d2 c e) := by rw [g _ _ _ _ ha (by linarith) h.1 h.2,RG_e ha h.1]
  have g0 c e := g1 a c e ⟨ha,by linarith⟩
  --> g0 : ∀ (c e : Ve), ip (φ a c) (φ a e) = rexp (-a * d2 c e)
  have rs {κ:Type} (s:Finset κ) (w b:κ → ℝ) (c:κ → Ve) : Rapid fun y => ∑ k∈s,w k*φ (b k) (c k) y := .sum _ fun _ _ => (r _ _).const_mul _
  have bi {κ μ:Type} (s:Finset κ) (w b:κ → ℝ) (c:κ → Ve) (s':Finset μ) (w' b':μ → ℝ) (c':μ → Ve) : ip (fun y => ∑ k∈s,w k*φ (b k) (c k) y) (fun y => ∑ k∈s',w' k*φ (b' k) (c' k) y)=∑ k∈s,w k*∑ l∈s',w' l*ip (φ (b k) (c k)) (φ (b' l) (c' l)) := by
    rw [ip_sum _ _ (fun _ => r _ _) (rs _ _ _ _).slow]; sc k hk; rw [ip_comm,ip_sum _ _ (fun _ => r _ _) (r _ _).slow]; /-> k : κ;  hk : k ∈ s  ⊢ w k * ∑ i ∈ s', w' i * ip (φ (b' i) (c' i)) (φ (b k) (c k)) = … -/ simp only [ip_comm _ (φ (b k) (c k))]
  let ζ α y := ∑ m ∈ range (tot (fun _ => n)), sp (fun _ => n) (L α) m*φ a (fun d => z α d (ix (fun _ => n) d m)) y
  let σ y := ∑ k∈s,w k*φ (b k) (c k) y
  refine ⟨fun α => ip σ (ζ α),fun N x f => ?_⟩
  --> N : ℕ;  x : Config N;  f : Fin N → ℝ
  --> ⊢ … + ∑ α ∈ range A, (∑ i, f i * FG n a (L α) (z α) (x i) - (fun α => ip σ (ζ α)) α) ^ 2 ≤ …
  let ρ y := ∑ i,f i*φ a (co (x i)) y
  have rζ α : Rapid (ζ α) := rs _ _ _ _
  have rσ : Rapid σ := rs _ _ _ _
  have rρ : Rapid ρ := rs _ _ _ _
  have e0 i j : ∫y,ζ i y*ζ j y=FF n a (L i 0) (z i 0) (L j 0) (z j 0)*FF n a (L i 1) (z i 1) (L j 1) (z j 1)*FF n a (L i 2) (z i 2) (L j 2) (z j 2) := by
    refine (bi _ _ _ _ _ _ _ _).trans (.trans ?_ (sum_sp (fun _ => n) fun d l => ∑ k ∈ range (n), L i d l*L j d k*ga a (z i d l) (z j d k)))
    --> ⊢ ∑ k ∈ range (tot fun x => n), sp (fun x => n) (L i) k * ∑ l ∈ range (tot fun x => n), sp (fun x => n) (L j) l * ip (φ a fun d => z i d (ix (fun x => n) d k)) (φ a fun d => z j d (ix (fun x => n) d l)) = ∑ m ∈ range (tot fun x => n), sp (fun x => n) (fun d l => ∑ k ∈ range n, L i d l * L j d k * ga a (z i d l) (z j d k)) m
    sc m hm; refine .trans ?_ (sum_sp (fun _ => n) fun d k => L i d (ix (fun _ => n) d m)*L j d k*ga a (z i d (ix (fun _ => n) d m)) (z j d k))
    --> m : ℕ;  hm : m < tot fun x => n
    --> ⊢ sp (fun x => n) (L i) m * ∑ l ∈ range (tot fun x => n), sp (fun x => n) (L j) l * ip (φ a fun d => z i d (ix (fun x => n) d m)) … = ∑ m_1 ∈ range (tot fun x => n), sp (fun x => n) (fun d k => L i d (ix (fun x => n) d m) * L j d k * ga a (z i d (ix (fun x => n) d m)) (z j d k)) m_1
    rw [mul_sum]; sc k hk; rw [g0,d2_comm]; simp only [sp,ga,d2,s3,mul_add,exp_add]; /-> k : ℕ;  hk : k < tot fun x => n  ⊢ (long) -/ ring
  have e1 α : ∑ i,f i*FG n a (L α) (z α) (x i)=ip ρ (ζ α) := by
    simp only [ρ,ζ]; rw [bi]; /-> ⊢ ∑ i, f i * FG n a (L α) (z α) (x i) = ∑ k, f k * ∑ l ∈ range (tot fun x => n), sp (fun x => n) (L α) l * ip (φ a (co (x k))) (φ a fun d => z α d (ix (fun x => n) d l)) -/ simp only [g0,FG_sum,G3_d2,d2_comm (co _)]
  have e2 : ∑ i,f i*∑ k∈s,w k*G3 (b k) (c k) (x i)=ip ρ σ := by
    simp only [ρ,σ]; rw [bi]; sc i hi; congr 1; sc k hk; /-> i : Fin N;  hi : i ∈ univ;  k : ι;  hk : k ∈ s  ⊢ w k * G3 (b k) (c k) (x i) = w k * ip (φ a (co (x i))) (φ (b k) (c k)) -/ rw [g1 _ _ _ (hb k hk),G3_d2,d2_comm]
  have e3 : ∑ k∈s,∑ l∈s,w k*w l*RG a (b k) (b l) (d2 (c k) (c l))=ip σ σ := by
    simp only [σ]; rw [bi]; dist; sc k hk; sc l hl; rw [g _ _ _ _ (hb k hk).1 (hb k hk).2 (hb l hl).1 (hb l hl).2]; /-> k : ι;  hk : k ∈ s;  l : ι;  hl : l ∈ s  ⊢ w k * w l * RG a (b k) (b l) (d2 (c k) (c l)) = w k * (w l * RG a (b k) (b l) (d2 (c k) (c l))) -/ ring
  have e4 : ∑ i,∑ j,f i*f j*exp (-a*‖x i-x j‖^2)=ip ρ ρ := by
    simp only [ρ]; rw [bi]; dist; sc i hi; sc j hj; rw [g0,← G3_co,G3_d2,d2_comm]; /-> i : Fin N;  hi : i ∈ univ;  j : Fin N;  hj : j ∈ univ  ⊢ f i * f j * rexp (-a * d2 (co (x i)) (co (x j))) = f i * (f j * rexp (-a * d2 (co (x i)) (co (x j)))) -/ ring
  simp only [e1,e2,e3,e4]; clear_value ρ σ ζ
  --> ⊢ 2 * ip ρ σ - ip σ σ + ∑ x ∈ range A, (ip ρ (ζ x) - ip σ (ζ x)) ^ 2 ≤ ip ρ ρ
  have := bessel_of_gram_le (range A) (fun α _ => (rζ α).memLp) (fun t => by simp only [e0]; exact (quad_le hp t).trans_eq (by simp [quad_dl,dot,sq])) (rρ.sub rσ).memLp
  --> this : ∑ i ∈ range A, (∫ (x : Space), ζ i x * (ρ x - σ x)) ^ 2 ≤ ∫ (x : Space), (ρ x - σ x) ^ 2
  have k α : ∫y,ζ α y*(ρ y-σ y)=ip ρ (ζ α)-ip σ (ζ α) := by simp only [ip,mul_comm (ζ α _),sub_mul]; /-> ⊢ ∫ (y : Space), ρ y * ζ α y - σ y * ζ α y = (∫ (x : Space), ρ x * ζ α x) - ∫ (x : Space), σ x * ζ α x -/ isp
  have k2 y : (ρ y-σ y)^2=ρ y*ρ y-2*(ρ y*σ y)+σ y*σ y := by ring
  simp only [k,k2] at this; isp at this; simp only [ip] at this ⊢; /-> this : ∑ x ∈ range A, ((∫ (x_1 : Space), ρ x_1 * ζ x x_1) - ∫ (x_1 : Space), σ x_1 * ζ x x_1) ^ 2 ≤ ((∫ (a : Space), ρ a * ρ a) - 2 * ∫ (a : Space), ρ a * σ a) + ∫ (a : Space), σ a * σ a  ⊢ ((2 * ∫ (x : Space), ρ x * σ x) - ∫ (x : Space), σ x * σ x) + ∑ x ∈ range A, ((∫ (x_1 : Space), ρ x_1 * ζ x x_1) - ∫ (x_1 : Space), σ x_1 * ζ x x_1) ^ 2 ≤ ∫ (x : Space), ρ x * ρ x -/ linarith
lemma tri {N} (F:Fin N → Fin N → ℝ) (h:∀i j,F i j=F j i) : ∑ i,∑ j,F i j=2*(∑ i,∑ j∈Iio i,F i j)+∑ i,F i i := by
  have : ∑ i,∑ j,F i j=∑ i,∑ j,((if j < i then F i j else 0)+(if i < j then F j i else 0)+if i=j then F i j else 0) := by sc i hi; sc j hj; have := h i j; grind
  rw [this]; simp only [sum_add_distrib]; rw [sum_comm (f:=fun i j => if i < j then F j i else 0)]; simp [← sum_filter,filter_gt_eq_Iio]; ring
def ms (i:ℕ) (h:ℝ) := 0.001*(exp (h*i)-1)
lemma ms_nn (i) {h} (p:0 < h) : 0 ≤ ms i h := mul_nonneg (by norm_num) (sub_nonneg.2 (one_le_exp (by positivity)))
def Kf (n:ℕ) (c a:Ve) (r:ℝ) := ∑ s ∈ range (n), c s*exp (-a s*r^2)
lemma Kf_anti {n c a} (h:∀s < n,0 ≤ c s∧0 < a s) {r t:ℝ} (h0:0 ≤ r) (k:r ≤ t) : Kf n c a t ≤ Kf n c a r := by
  sl s hs; /-> s : ℕ;  hs : s < n  ⊢ c s * rexp (-a s * t ^ 2) ≤ c s * rexp (-a s * r ^ 2) -/ exact mul_le_mul_of_nonneg_left (exp_le_exp.2 (by nlinarith [(h s hs).2,pow_le_pow_left₀ h0 k 2])) (h s hs).1
lemma pw {n c a} (h:∀s < n,0 ≤ c s∧0 < a s) {m d β} (hd:∀k < m,0 ≤ d k*β k) (p:0 < Pf m d β 0) {M} {t C:ℝ} (ht:0 < t) (hM:0 < M)
    (ck:∀i < M,Kf n c a (ms i t)+1/Pf m d β (ms i t) ≤ 1/ms (i+1) t) (hC:C=∑ k ∈ range (m), if 0 < β k then d k*β k else 0) (C0:0 < C) (tl:(∑ s ∈ range (n), c s/a s)+1/C ≤ ms M t) {r:ℝ} (hr:0 < r) :
    Kf n c a r+1/Pf m d β r ≤ 1/r := by
  rcases le_total r (ms M t) with e|e
  --> e : r ≤ ms M t
  · obtain ⟨i,hi,l,u⟩ := exists_mesh_cell (ms · t) hM (x:=r) ⟨by simp [ms,hr.le],e⟩
    --> i : ℕ;  hi : i < M;  l : ms i t ≤ r;  u : r ≤ ms (i + 1) t
    have z := ms_nn i ht
    --> z : 0 ≤ ms i t
    linarith [ck i hi,Kf_anti h z l,one_div_le_one_div_of_le hr u,one_div_le_one_div_of_le (p.trans_le (Pf_mono hd le_rfl z)) (Pf_mono hd z l)]
  --> e : ms M t ≤ r
  have h1 : Kf n c a r ≤ (∑ s ∈ range (n), c s/a s)/r^2 := by
    rw [sum_div]; sl s hs; have := (h s hs).2
    --> s : ℕ;  hs : s < n;  this : 0 < a s  ⊢ c s * rexp (-a s * r ^ 2) ≤ c s / a s / r ^ 2
    rw [div_div,neg_mul,exp_neg]; /-> ⊢ c s * (rexp (a s * r ^ 2))⁻¹ ≤ c s / (a s * r ^ 2) -/ exact div_le_div_of_nonneg_left (h s hs).1 (by positivity) (by linarith [add_one_le_exp (a s*r^2)])
  have h2 : Pf m d β 0+C*r^2 ≤ Pf m d β r := by
    rw [hC,Pf,sum_mul,← sum_add_distrib]; sl k hk; have := hd k hk; split_ifs with q
    --> k : ℕ;  hk : k < m;  this : 0 ≤ d k * β k;  q : 0 < β k
    --> ⊢ d k * rexp (β k * 0 ^ 2) + d k * β k * r ^ 2 ≤ d k * rexp (β k * r ^ 2)
    · have : 0 ≤ d k := by nlinarith
      simp; /-> ⊢ d k + d k * β k * r ^ 2 ≤ d k * rexp (β k * r ^ 2) -/ nlinarith [add_one_le_exp (β k*r^2)]
    --> k : ℕ;  hk : k < m;  this : 0 ≤ d k * β k;  q : ¬0 < β k
    --> ⊢ d k * rexp (β k * 0 ^ 2) + 0 * r ^ 2 ≤ d k * rexp (β k * r ^ 2)
    · simpa [Pf] using Pf_mono (n:=1) (d:=fun _ => d k) (β:=fun _ => β k) (fun _ _ => this) le_rfl hr.le
  refine (add_le_add h1 (one_div_le_one_div_of_le (by positivity) (show C*r^2 ≤ _ by linarith))).trans ?_
  --> ⊢ (∑ s ∈ range n, c s / a s) / r ^ 2 + 1 / (C * r ^ 2) ≤ 1 / r
  rw [← div_div,← add_div,div_le_div_iff₀ (by positivity) hr]; /-> ⊢ (∑ s ∈ range n, c s / a s + 1 / C) * r ≤ 1 * r ^ 2 -/ nlinarith
def Vu (Z b κ θ l h:ℝ) := let p := 1.5*κ+b*h-b*κ*l^2+Z/(2*θ)*(1-2*κ*l+κ^2*h^2)
  (if l < 0.00001 then b*h else (1-exp (-b*h^2))/l)+max (exp (-b*l^2)*p) (exp (-b*h^2)*p)
lemma nw {n c a} (h:∀s < n,0 ≤ c s∧0 < a s) {Z b κ θ k t:ℝ} {M} (pZ:0 < Z) (pb:0 < b) (pk:1 ≤ κ) (pθ:0 < θ) (ht:0 < t) (hM:0 < M)
    (ck:∀i < M,Z*Vu Z b κ θ (ms i t) (ms (i+1) t) ≤ k+Kf n c a (ms (i+1) t)) (h1:1 ≤ ms M t) (tl:Z*(1/ms M t+2*(1.5*κ+Z/(2*θ)*κ^2)/b^2/ms M t^2) ≤ k) {r:ℝ} (hr:0 < r) :
    Z*((1-exp (-b*r^2))/r+exp (-b*r^2)*(1.5*κ+b*r-b*κ*r^2+Z/(2*θ)*(1-2*κ*r+κ^2*r^2))) ≤ k+Kf n c a r := by
  have k0 : 0 < κ := by linarith
  rcases le_total r (ms M t) with e|e
  --> e : r ≤ ms M t
  · obtain ⟨i,hi,l,u⟩ := exists_mesh_cell (ms · t) hM (x:=r) ⟨by simp [ms,hr.le],e⟩
    --> i : ℕ;  hi : i < M;  l : ms i t ≤ r;  u : r ≤ ms (i + 1) t
    have z := ms_nn i ht
    --> z : 0 ≤ ms i t
    refine le_trans (mul_le_mul_of_nonneg_left ?_ pZ.le) ((ck i hi).trans (by linarith [Kf_anti h hr.le u]))
    --> ⊢ (1 - rexp (-b * r ^ 2)) / r + … ≤ Vu Z b κ θ (ms i t) (ms (i + 1) t)
    generalize ms i t=x at *; generalize ms (i+1) t=y at *
    --> x : ℝ;  l : x ≤ r;  z : 0 ≤ x;  y : ℝ;  u : r ≤ y  ⊢ … ≤ Vu Z b κ θ x y
    have e1 : exp (-b*r^2) ≤ exp (-b*x^2) := by simp only [neg_mul]; /-> ⊢ rexp (-(b * r ^ 2)) ≤ rexp (-(b * x ^ 2)) -/ gcongr
    have e2 : exp (-b*y^2) ≤ exp (-b*r^2) := by simp only [neg_mul]; /-> ⊢ rexp (-(b * y ^ 2)) ≤ rexp (-(b * r ^ 2)) -/ gcongr
    refine add_le_add ?_ ?_
    --> ⊢ (1 - rexp (-b * r ^ 2)) / r ≤ if x < 1e-5 then b * y else (1 - rexp (-b * y ^ 2)) / x
    · split_ifs with q
      --> q : x < 1e-5  ⊢ (1 - rexp (-b * r ^ 2)) / r ≤ b * y
      · rw [div_le_iff₀ hr]; /-> ⊢ 1 - rexp (-b * r ^ 2) ≤ b * y * r -/ nlinarith [add_one_le_exp (-b*r^2),mul_le_mul_of_nonneg_left u (mul_pos pb hr).le]
      --> q : ¬x < 1e-5  ⊢ (1 - rexp (-b * r ^ 2)) / r ≤ (1 - rexp (-b * y ^ 2)) / x
      · exact div_le_div₀ (sub_nonneg.2 (exp_le_one_iff.2 (by nlinarith [sq_nonneg y]))) (by linarith) (by linarith) l
    --> ⊢ … ≤ max (rexp (-b * x ^ 2) * (1.5 * κ + b * y - b * κ * x ^ 2 + Z / (2 * θ) * (1 - 2 * κ * x + κ ^ 2 * y ^ 2))) (rexp (-b * y ^ 2) * (1.5 * κ + b * y - b * κ * x ^ 2 + Z / (2 * θ) * (1 - 2 * κ * x + κ ^ 2 * y ^ 2)))
    · trans exp (-b*r^2)*(1.5*κ+b*y-b*κ*x^2+Z/(2*θ)*(1-2*κ*x+κ^2*y^2)); /-> ⊢ … ≤ rexp (-b * r ^ 2) * … -/ gcongr
      --> ⊢ rexp (-b * r ^ 2) * … ≤ max (rexp (-b * x ^ 2) * …) (rexp (-b * y ^ 2) * (1.5 * κ + b * y - b * κ * x ^ 2 + Z / (2 * θ) * (1 - 2 * κ * x + κ ^ 2 * y ^ 2)))
      generalize 1.5*κ+b*y-b*κ*x^2+Z/(2*θ)*(1-2*κ*x+κ^2*y^2)=p
      --> p : ℝ  ⊢ rexp (-b * r ^ 2) * p ≤ max (rexp (-b * x ^ 2) * p) (rexp (-b * y ^ 2) * p)
      rcases le_total 0 p with q|q; /-> q : 0 ≤ p -/ exacts [le_max_of_le_left (mul_le_mul_of_nonneg_right e1 q),le_max_of_le_right (mul_le_mul_of_nonpos_right e2 q)]
  --> e : ms M t ≤ r
  refine le_add_of_le_of_nonneg (le_trans (mul_le_mul_of_nonneg_left (add_le_add ?_ ?_) pZ.le) tl) (sum_nonneg fun s hs => mul_nonneg (h s (mem_range.1 hs)).1 (exp_pos _).le)
  --> ⊢ (1 - rexp (-b * r ^ 2)) / r ≤ 1 / ms M t
  · exact div_le_div₀ zero_le_one (by linarith [exp_pos (-b*r^2)]) (by linarith) e
  --> ⊢ … ≤ 2 * (1.5 * κ + Z / (2 * θ) * κ ^ 2) / b ^ 2 / ms M t ^ 2
  have r1 := h1.trans e; have kr : 1 ≤ κ*r := by nlinarith
  --> r1 : 1 ≤ r
  have q : 0 < Z/(2*θ) := by positivity
  generalize Z/(2*θ)=z at *
  --> z : ℝ;  tl : Z * (1 / ms M t + 2 * (1.5 * κ + z * κ ^ 2) / b ^ 2 / ms M t ^ 2) ≤ k;  q : 0 < z
  --> ⊢ rexp (-b * r ^ 2) * (1.5 * κ + b * r - b * κ * r ^ 2 + z * (1 - 2 * κ * r + κ ^ 2 * r ^ 2)) ≤ 2 * (1.5 * κ + z * κ ^ 2) / b ^ 2 / ms M t ^ 2
  have r2 : 1 ≤ r^2 := by nlinarith
  calc _ ≤ exp (-b*r^2)*((1.5*κ+z*κ^2)*r^2) := mul_le_mul_of_nonneg_left (by nlinarith [mul_le_mul_of_nonneg_left kr (mul_pos pb hr).le]) (exp_pos _).le
    _ ≤ ((b*r^2)^2/2)⁻¹*((1.5*κ+z*κ^2)*r^2) := by rw [neg_mul,exp_neg]; gcongr; /-> ⊢ (b * r ^ 2) ^ 2 / 2 ≤ rexp (b * r ^ 2) -/ simpa using pow_div_factorial_le_exp (b*r^2) (by positivity) 2
    _=2*(1.5*κ+z*κ^2)/b^2/r^2 := by field_simp
    _ ≤ _ := by gcongr
lemma nuc {Z b κ θ:ℝ} (pb:0 < b) (pθ:0 < θ) (c:Ve) {V u:(Space → ℝ)} (sV:Slow V) (hu:Test u)
    (h:∀x,∀r>0,‖x-pt c‖=r → Z*((1-exp (-b*r^2))/r+exp (-b*r^2)*(1.5*κ+b*r-b*κ*r^2+Z/(2*θ)*(1-2*κ*r+κ^2*r^2))) ≤ V x) :
    ∫x,Z/‖x-pt c‖*u x^2 ≤ (∫x,V x*u x^2)+θ/2*∫x,G3 b c x*gradSq u x := by
  have g := G3_slow pb.le c
  --> g : Slow (G3 b c)
  have := barta_radial hu (pt c) Set.countable_empty (g:=fun r => Z*(1-κ*r)*exp (-b*r^2)) (g':=fun r => Z*(-κ-2*b*r*(1-κ*r))*exp (-b*r^2)) (w:=fun x => θ*G3 b c x) (V:=fun x => 2*(Z/‖x-pt c‖-V x)) (by fun_prop)
    (fun r _ _ => (((((hasDerivAt_id' r).const_mul κ).const_sub 1).const_mul Z).mul ((hasDerivAt_pow 2 r).const_mul (-b)).exp).congr_deriv (by simp; ring)) (by simp only [← G3_n]; fun_prop) (by simp only [← G3_n]; fun_prop) (by fun_prop) (by fun_prop)
    fun x r hr e => by
      --> x : Space;  r : ℝ;  hr : r > 0;  e : ‖x - pt c‖ = r
      --> ⊢ 0 ≤ θ * G3 b c x ∧ (θ * G3 b c x = 0 → Z * (1 - κ * r) * rexp (-b * r ^ 2) = 0) ∧ 2 * (Z / ‖x - pt c‖ - V x) ≤ Z * (-κ - 2 * b * r * (1 - κ * r)) * rexp (-b * r ^ 2) + 2 * (Z * (1 - κ * r) * rexp (-b * r ^ 2)) / r - (Z * (1 - κ * r) * rexp (-b * r ^ 2)) ^ 2 / (θ * G3 b c x)
      have := h x r hr e; rw [G3_n,e]; have p := exp_pos (-b*r^2); generalize exp (-b*r^2)=E at *
      --> E : ℝ
      --> this : Z * ((1 - E) / r + E * (1.5 * κ + b * r - b * κ * r ^ 2 + Z / (2 * θ) * (1 - 2 * κ * r + κ ^ 2 * r ^ 2))) ≤ V x
      --> p : 0 < E
      --> ⊢ 0 ≤ θ * E ∧ (θ * E = 0 → Z * (1 - κ * r) * E = 0) ∧ 2 * (Z / r - V x) ≤ Z * (-κ - 2 * b * r * (1 - κ * r)) * E + 2 * (Z * (1 - κ * r) * E) / r - (Z * (1 - κ * r) * E) ^ 2 / (θ * E)
      refine ⟨by positivity,fun k => absurd k (by positivity),le_trans (b:=2*(Z/r-Z*((1-E)/r+E*(1.5*κ+b*r-b*κ*r^2+Z/(2*θ)*(1-2*κ*r+κ^2*r^2))))) (by linarith) (le_of_eq ?_)⟩
      --> ⊢ 2 * (Z / r - Z * ((1 - E) / r + E * (1.5 * κ + b * r - b * κ * r ^ 2 + Z / (2 * θ) * (1 - 2 * κ * r + κ ^ 2 * r ^ 2)))) = …
      field_simp; /-> ⊢ Z * (2 * θ - (2 * (1 - E) * θ + r * E * (2 * (1.5 * κ + r * b - r ^ 2 * κ * b) * θ + Z * (1 - 2 * r * κ + r ^ 2 * κ ^ 2)))) = Z * E * (θ * (r * (-κ - 2 * r * b * (1 - r * κ)) + 2 * (1 - r * κ)) - Z * r * (1 - r * κ) ^ 2) -/ ring
  --> this : ∫ (x : Space), 2 * (Z / ‖x - pt c‖ - V x) * u x ^ 2 ≤ ∫ (x : Space), θ * G3 b c x * gradSq u x
  simp only [mul_assoc,sub_mul] at this; isp at this; /-> this : 2 * ((∫ (a : Space), Z / ‖a - pt c‖ * u a ^ 2) - ∫ (a : Space), V a * u a ^ 2) ≤ θ * ∫ (a : Space), G3 b c a * gradSq u a -/ linarith

end W
end
end

-- Module Cf
section
noncomputable section
open Finset QM Real
open Numerics hiding erf
set_option maxHeartbeats 1000000
namespace W
lemma reg_iff (x:Space) : x∈region↔-0.1835 ≤ x 2∧3.442*x 1+2.01*x 2 ≤ 5.831116∧-3.442*x 1+2.01*x 2 ≤ 5.831116 := by
  simp only [region,voronoi,nuclei,Set.mem_setOf_eq,List.forall_mem_cons,← sq_le_sq₀ (norm_nonneg _) (norm_nonneg _),EuclideanSpace.real_norm_sq_eq,Fin.sum_univ_three]
  simp; /-> ⊢ (x.ofLp 2 - 0.925) ^ 2 ≤ (x.ofLp 2 + 1.292) ^ 2 ∧ x.ofLp 0 ^ 2 + x.ofLp 1 ^ 2 + (x.ofLp 2 - 0.925) ^ 2 ≤ x.ofLp 0 ^ 2 + (x.ofLp 1 - 1.721) ^ 2 + (x.ofLp 2 - 1.93) ^ 2 ∧ x.ofLp 0 ^ 2 + x.ofLp 1 ^ 2 + (x.ofLp 2 - 0.925) ^ 2 ≤ x.ofLp 0 ^ 2 + (x.ofLp 1 + 1.721) ^ 2 + (x.ofLp 2 - 1.93) ^ 2 ↔ -0.1835 ≤ x.ofLp 2 ∧ … ∧ 2.01 * x.ofLp 2 ≤ 3.442 * x.ofLp 1 + 5.831116 -/ constructor <;> rintro ⟨a,b,c⟩ <;> refine ⟨?_,?_,?_⟩ <;> linarith
def chi : (Space → ℝ) := region.indicator fun _ => 1
@[fun_prop] lemma chi_slow : Slow chi := (Slow.const 1).indicator (by
  --> ⊢ MeasurableSet region
  rw [show region={x|_} from Set.ext reg_iff]; /-> ⊢ MeasurableSet {x | -0.1835 ≤ x.ofLp 2 ∧ 3.442 * x.ofLp 1 + 2.01 * x.ofLp 2 ≤ 5.831116 ∧ -3.442 * x.ofLp 1 + 2.01 * x.ofLp 2 ≤ 5.831116} -/ exact measurableSet_setOf.2 (by fun_prop))
lemma chi_c (x) : (chi x=1∧x∈region)∨(chi x=0∧x∉region) := by by_cases h:x∈region <;> simp [chi,h]
lemma conf {T:ℝ → ℝ} (sT:Slow T) (T0:∀t,0 ≤ T t) {u:(Space → ℝ)} (hu:Test u) {h k A:ℝ} (h1:π/6 < h) (h2:h < π/2) (hk:k=(3*h-π/2)/3.124) (hA:A=k^2*(sin h/cos h-sin (π/2-2*h)/cos (π/2-2*h))^2/2) :
    ∫x,T (x 0)*((A+2*k^2)*chi x-A)*u x^2 ≤ (∫x,T (x 0)*gradSq u x)/2 := by
  simp only [← tan_eq_sin_div_cos] at hA
  --> hA : A = k ^ 2 * (tan h - tan (π / 2 - 2 * h)) ^ 2 / 2
  obtain ⟨l,hl⟩ : ∃l,l=π/2-2*h := ⟨_,rfl⟩
  rw [← hl] at hA
  --> hA : A = k ^ 2 * (tan h - tan l) ^ 2 / 2
  have lh : l < h := by linarith
  have k0 : 0 < k := by rw [hk]; /-> ⊢ 0 < (3 * h - π / 2) / 3.124 -/ apply div_pos <;> linarith
  have hk' : 3.124*k=3*h-π/2 := by rw [hk]; /-> ⊢ 3.124 * ((3 * h - π / 2) / 3.124) = 3 * h - π / 2 -/ ring
  have mem (a:ℝ) : max l (min h a)∈Set.Ioo (-(π/2)) (π/2) := ⟨by grind,by grind⟩
  have cn a := (cos_pos_of_mem_Ioo (mem a)).ne'
  --> cn : ∀ (a : ℝ), cos (max l (min h a)) ≠ 0
  let f (a:ℝ) := tan (max l (min h a))
  have fb a : tan l ≤ f a∧f a ≤ tan h := ⟨strictMonoOn_tan.monotoneOn ⟨by linarith,by linarith⟩ (mem a) (by grind),strictMonoOn_tan.monotoneOn (mem a) ⟨by linarith,h2⟩ (by grind)⟩
  have fc : Continuous f := continuousOn_tan.comp_continuous (by fun_prop) cn
  have fs : Slow f := .of_bounded fc.measurable _ fun a => abs_le_max_abs_abs (fb a).1 (fb a).2
  have fd a (a1:a≠l) (a2:a≠h) : HasDerivAt f (iv l h a*(1+f a^2)) a := by
    have p := sub_pos.2 lh
    --> p : 0 < h - l
    have : HasDerivAt (fun a => max l (min h a)) (iv l h a) a := by
      simpa [ramp,p.ne'] using ((ramp_d lh a1 a2).mul_const (h-l)).add_const l
    refine ((hasDerivAt_tan (cn a)).comp a this).congr_deriv ?_
    --> ⊢ 1 / cos (max l (min h a)) ^ 2 * iv l h a = iv l h a * (1 + f a ^ 2)
    rw [← inv_one_add_tan_sq (cn a)]; /-> ⊢ 1 / (1 + tan (max l (min h a)) ^ 2)⁻¹ * iv l h a = iv l h a * (1 + f a ^ 2) -/ simp [f,mul_comm]
  have fi a b c (ha:a < h) (hb:b < h) (hc:c < h) (e:a+b+c=π/2) : iv l h a=1∧iv l h b=1∧iv l h c=1∧f a*f b+f b*f c+f a*f c=1 := by
    refine ⟨if_pos ⟨by linarith,ha⟩,if_pos ⟨by linarith,hb⟩,if_pos ⟨by linarith,hc⟩,?_⟩
    --> ⊢ f a * f b + f b * f c + f a * f c = 1
    have m z (p:l ≤ z) (q:z < h) : max l (min h z)=z := by rw [min_eq_right q.le,max_eq_right p]
    have x := cn a; have y := cn b; have z := cn c
    --> x : cos (max l (min h a)) ≠ 0;  y : cos (max l (min h b)) ≠ 0;  z : cos (max l (min h c)) ≠ 0
    simp only [f,m a (by linarith) ha,m b (by linarith) hb,m c (by linarith) hc,tan_eq_sin_div_cos] at x y z ⊢
    --> x : cos a ≠ 0;  y : cos b ≠ 0;  z : cos c ≠ 0
    --> ⊢ sin a / cos a * (sin b / cos b) + sin b / cos b * (sin c / cos c) + sin a / cos a * (sin c / cos c) = 1
    have := congrArg cos e; simp only [cos_add,sin_add,cos_pi_div_two] at this; field_simp; /-> this : (cos a * cos b - sin a * sin b) * cos c - (sin a * cos b + cos a * sin b) * sin c = 0  ⊢ sin b * (sin a * cos c + cos a * sin c) + sin a * cos b * sin c = cos a * cos b * cos c -/ linarith
  clear_value f
  have st := slow_co sT 0
  --> st : Slow fun x => T (x.ofLp 0)
  let L (p q b:ℝ) (x:Space) := h+k*(p*x 1+q*x 2-b)
  let Z (p q b:ℝ) (x:Space) := T (x 0)*f (L p q b x)*(2*u x*(p*pd (unit 1) u x+q*pd (unit 2) u x))+T (x 0)*(iv l h (L p q b x)*(1+f (L p q b x)^2)*k)*u x^2
  have bp p q b (n:p^2+q^2=1) : Integrable (Z p q b)∧∫x,Z p q b x=0 := by
    have sL : Slow (L p q b) := by simp only [L]; /-> ⊢ Slow fun x => h + k * (p * x.ofLp 1 + q * x.ofLp 2 - b) -/ fun_prop
    have s1 := st.mul (fs.comp_real sL)
    --> s1 : Slow fun x => T (x.ofLp 0) * f (L p q b x)
    have s2 := st.mul ((((iv_slow l h).comp_real sL).mul ((Slow.const 1).add ((fs.comp_real sL).pow 2))).mul (.const k))
    --> s2 : Slow fun x => T (x.ofLp 0) * (iv l h (L p q b x) * (1 + f (L p q b x) ^ 2) * k)
    have wd : WeakDeriv (p•unit 1+q•unit 2) _ _ := .of_lines s1.weight s2.weight (.of_forall fun x => by
      --> x : Space  ⊢ (long)
      have a (s:ℝ) : (x+s•(p•unit 1+q•unit 2)) 0=x 0 := by simp [unit]
      have c (s:ℝ) : L p q b (x+s•(p•unit 1+q•unit 2))=L p q b x+s*k := by simp [L,unit]; /-> ⊢ h + k * (p * (x.ofLp 1 + s * p) + q * (x.ofLp 2 + s * q) - b) = h + k * (p * x.ofLp 1 + q * x.ofLp 2 - b) + s * k -/ linear_combination k*s*n
      simp only [a,c]; generalize L p q b x=z
      --> z : ℝ
      --> ⊢ (Continuous fun t => T (x.ofLp 0) * f (z + t * k)) ∧ {t | ¬HasDerivAt (fun t => T (x.ofLp 0) * f (z + t * k)) (T (x.ofLp 0) * (iv l h (z + t * k) * (1 + f (z + t * k) ^ 2) * k)) t}.Countable
      refine ⟨by fun_prop,(Set.toFinite {(l-z)/k,(h-z)/k}).countable.mono fun s hs => ?_⟩
      --> s : ℝ
      --> hs : s ∈ {t | ¬HasDerivAt (fun t => T (x.ofLp 0) * f (z + t * k)) (T (x.ofLp 0) * (iv l h (z + t * k) * (1 + f (z + t * k) ^ 2) * k)) t}
      --> ⊢ s ∈ {(l - z) / k, (h - z) / k}
      by_contra e; simp [eq_div_iff k0.ne'] at e
      --> e : ¬s * k = l - z ∧ ¬s * k = h - z  ⊢ False
      exact hs (((fd (z+s*k) (fun _ => e.1 (by linarith)) (fun _ => e.2 (by linarith))).comp s ((hasDerivAt_mul_const k).const_add z)).const_mul _))
    --> wd : WeakDeriv (p • unit 1 + q • unit 2) (fun x => T (x.ofLp 0) * f (L p q b x)) fun x => T (x.ofLp 0) * (iv l h (L p q b x) * (1 + f (L p q b x) ^ 2) * k)
    have := wd.by_parts _ (hu.pow 2)
    --> this : ∫ (x : Space), T (x.ofLp 0) * f (L p q b x) * pd (p • unit 1 + q • unit 2) (fun x => u x ^ 2) x = -∫ (x : Space), T (x.ofLp 0) * (iv l h (L p q b x) * (1 + f (L p q b x) ^ 2) * k) * u x ^ 2
    have e x : pd (p•unit 1+q•unit 2) (fun x => u x^2) x=2*u x*(p*pd (unit 1) u x+q*pd (unit 2) u x) := by
      simp only [sq]; rw [pd_mul hu.differentiableAt hu.differentiableAt]; simp [pd]; /-> ⊢ (p * (fderiv ℝ u x) (unit 1) + q * (fderiv ℝ u x) (unit 2)) * u x + u x * (p * (fderiv ℝ u x) (unit 1) + q * (fderiv ℝ u x) (unit 2)) = 2 * u x * (p * (fderiv ℝ u x) (unit 1) + q * (fderiv ℝ u x) (unit 2)) -/ ring
    have i1 := (((hu.pow 2).pd (p•unit 1+q•unit 2)).rapid.slow_mul s1).integrable; have i2 := ((hu.pow 2).rapid.slow_mul s2).integrable
    --> i1 : Integrable (fun x => T (x.ofLp 0) * f (L p q b x) * pd (p • unit 1 + q • unit 2) (fun x => u x ^ 2) x) volume
    --> i2 : Integrable (fun x => T (x.ofLp 0) * (iv l h (L p q b x) * (1 + f (L p q b x) ^ 2) * k) * u x ^ 2) volume
    simp only [e] at this i1
    --> this : ∫ (x : Space), T (x.ofLp 0) * f (L p q b x) * (2 * u x * (p * pd (unit 1) u x + q * pd (unit 2) u x)) = …
    --> i1 : Integrable (fun x => T (x.ofLp 0) * f (L p q b x) * (2 * u x * (p * pd (unit 1) u x + q * pd (unit 2) u x))) volume
    exact ⟨i1.add i2,(integral_add i1 i2).trans (by linarith)⟩
  obtain ⟨r,r2,r0⟩ : ∃r:ℝ,r^2=3/4∧0 < r := ⟨√(3/4),sq_sqrt (by norm_num),by positivity⟩
  have r1 : r < 0.8661 := by nlinarith only [r2,r0]
  obtain ⟨i0,z0⟩ := bp 0 (-1) 0.184 (by norm_num); obtain ⟨i1,z1⟩ := bp r (1/2) 1.47 (by linarith); obtain ⟨i2,z2⟩ := bp (-r) (1/2) 1.47 (by linarith)
  --> i0 : Integrable (Z 0 (-1) 0.184) volume;  z0 : ∫ (x : Space), Z 0 (-1) 0.184 x = 0
  --> i1 : Integrable (Z r (1 / 2) 1.47) volume;  z1 : ∫ (x : Space), Z r (1 / 2) 1.47 x = 0
  --> i2 : Integrable (Z (-r) (1 / 2) 1.47) volume;  z2 : ∫ (x : Space), Z (-r) (1 / 2) 1.47 x = 0
  have i3 := (hu.gradSq.rapid.slow_mul st).integrable.div_const 2
  --> i3 : Integrable (fun x => T (x.ofLp 0) * gradSq u x / 2) volume
  have i4 := ((i0.add i1).add i2).const_mul (k/2)
  --> i4 : Integrable (fun x => k / 2 * (Z 0 (-1) 0.184 + Z r (1 / 2) 1.47 + Z (-r) (1 / 2) 1.47) x) volume
  refine (integral_mono ((hu.pow 2).rapid.slow_mul (st.mul (by fun_prop))).integrable (i3.add i4) fun x => ?_).trans_eq (by rw [integral_add' i3 i4,integral_const_mul,integral_add' (i0.add i1) i2,integral_add' i0 i1,z0,z1,z2,integral_div]; /-> ⊢ (∫ (a : Space), T (a.ofLp 0) * gradSq u a) / 2 + k / 2 * (0 + 0 + 0) = … -/ ring)
  --> x : Space
  --> ⊢ … ≤ ((fun x => T (x.ofLp 0) * gradSq u x / 2) + fun x => k / 2 * (Z 0 (-1) 0.184 + Z r (1 / 2) 1.47 + Z (-r) (1 / 2) 1.47) x) x
  simp only [Pi.add_apply,Z,gradSq,Fin.sum_univ_three]
  have ins (hx:x∈region) := fi (L 0 (-1) 0.184 x) (L r (1/2) 1.47 x) (L (-r) (1/2) 1.47 x)
    (add_lt_of_neg_right _ (mul_neg_of_pos_of_neg k0 (by linarith [((reg_iff x).1 hx).1])))
    (add_lt_of_neg_right _ (mul_neg_of_pos_of_neg k0 (by obtain ⟨a,b,c⟩ := (reg_iff x).1 hx; /-> hx : x ∈ region;  a : -0.1835 ≤ x.ofLp 2;  b : 3.442 * x.ofLp 1 + 2.01 * x.ofLp 2 ≤ 5.831116;  c : -3.442 * x.ofLp 1 + 2.01 * x.ofLp 2 ≤ 5.831116  ⊢ r * x.ofLp 1 + 1 / 2 * x.ofLp 2 - 1.47 < 0 -/ rcases le_total 0 (x 1) with e|e <;> nlinarith only [a,b,c,e,r0,r1])))
    (add_lt_of_neg_right _ (mul_neg_of_pos_of_neg k0 (by obtain ⟨a,b,c⟩ := (reg_iff x).1 hx; rcases le_total 0 (x 1) with e|e <;> nlinarith only [a,b,c,e,r0,r1]))) (by simp only [L]; /-> hx : x ∈ region  ⊢ h + k * (0 * x.ofLp 1 + -1 * x.ofLp 2 - 0.184) + (h + k * (r * x.ofLp 1 + 1 / 2 * x.ofLp 2 - 1.47)) + (h + k * (-r * x.ofLp 1 + 1 / 2 * x.ofLp 2 - 1.47)) = π / 2 -/ linarith)
  --> ins : x ∈ region → iv l h (L 0 (-1) 0.184 x) = 1 ∧ iv l h (L r (1 / 2) 1.47 x) = 1 ∧ iv l h (L (-r) (1 / 2) 1.47 x) = 1 ∧ f (L 0 (-1) 0.184 x) * f (L r (1 / 2) 1.47 x) + f (L r (1 / 2) 1.47 x) * f (L (-r) (1 / 2) 1.47 x) + f (L 0 (-1) 0.184 x) * f (L (-r) (1 / 2) 1.47 x) = 1
  --> ⊢ (long)
  generalize L 0 (-1) 0.184 x=a at *; generalize L r (1/2) 1.47 x=b at *; generalize L (-r) (1/2) 1.47 x=c at *
  --> a b c : ℝ
  --> ins : x ∈ region → iv l h a = 1 ∧ iv l h b = 1 ∧ iv l h c = 1 ∧ f a * f b + f b * f c + f a * f c = 1
  --> ⊢ (long)
  have key : (A+2*k^2)*chi x-A ≤ k^2/2*(iv l h a*(1+f a^2)+iv l h b*(1+f b^2)+iv l h c*(1+f c^2)-(r^2*(f b-f c)^2+(f b/2+f c/2-f a)^2)) := by
    rw [r2]; rcases chi_c x with ⟨e,hx⟩|⟨e,-⟩ <;> rw [e]
    --> e : chi x = 1;  hx : x ∈ region
    --> ⊢ (A + 2 * k ^ 2) * 1 - A ≤ k ^ 2 / 2 * (… - (3 / 4 * (f b - f c) ^ 2 + (f b / 2 + f c / 2 - f a) ^ 2))
    · obtain ⟨p,q,s,t⟩ := ins hx; rw [p,q,s]; /-> p : iv l h a = 1;  q : iv l h b = 1;  s : iv l h c = 1;  t : f a * f b + f b * f c + f a * f c = 1  ⊢ (A + 2 * k ^ 2) * 1 - A ≤ k ^ 2 / 2 * (1 * (1 + f a ^ 2) + 1 * (1 + f b ^ 2) + 1 * (1 + f c ^ 2) - …) -/ linear_combination (-k^2/2)*t
    --> e : chi x = 0
    --> ⊢ (A + 2 * k ^ 2) * 0 - A ≤ k ^ 2 / 2 * (… - (3 / 4 * (f b - f c) ^ 2 + (f b / 2 + f c / 2 - f a) ^ 2))
    have p z : 0 ≤ iv l h z*(1+f z^2) := mul_nonneg (iv_nn _ _ _) (by positivity)
    have w y z : (f y-f z)^2 ≤ (tan h-tan l)^2 := sq_le_sq' (by linarith [(fb y).1,(fb z).2]) (by linarith [(fb y).2,(fb z).1])
    have : 3/4*(f b-f c)^2+(f b/2+f c/2-f a)^2 ≤ (tan h-tan l)^2 := by
      rcases le_total (f a) (f b) with x|x <;> rcases le_total (f b) (f c) with y|y <;> rcases le_total (f a) (f c) with z|z <;> nlinarith only [x,y,z,w a b,w b c,w a c]
    rw [hA]; /-> ⊢ (k ^ 2 * (tan h - tan l) ^ 2 / 2 + 2 * k ^ 2) * 0 - k ^ 2 * (tan h - tan l) ^ 2 / 2 ≤ … -/ linear_combination k^2/2*(this+p a+p b+p c)
  have t := T0 (x 0)
  --> t : 0 ≤ T (x.ofLp 0)  ⊢ (long)
  linear_combination T (x 0)*(u x^2*key+(sq_nonneg (pd (unit 0) u x)+sq_nonneg (pd (unit 1) u x+k*r*(f b-f c)*u x)+sq_nonneg (pd (unit 2) u x+k*(f b/2+f c/2-f a)*u x))/2)

end W
end
end

-- Module Co
def Co.Facts : Prop :=
  (∀ «j» : ℕ, «j» < (Numerics.«c_nT») → (((0 : ℝ) ≤ (Numerics.«c_cn» «j»)) ∧ ((0 : ℝ) < (Numerics.«c_ta» «j»)))) ∧
  ((Numerics.«c_JT») ≤ (Numerics.«c_nT»)) ∧
  (∀ «s» : ℕ, «s» < (Numerics.«c_nK») → (((0 : ℝ) ≤ (Numerics.«c_CK» «s»)) ∧ ((0 : ℝ) < (Numerics.«c_AK» «s»)))) ∧
  … (the rest restates the numerics in Lean)
section
noncomputable section
open Finset QM Real
open Numerics hiding erf
set_option maxHeartbeats 1000000
namespace W
lemma nuc_eq : nuclei=nucleiOf 4 c_Z c_X := by
  simp [nucleiOf,nuclei,List.range_succ,c_Z,c_X]
def Vn (x:Space) : ℝ := ∑ A ∈ range (4), c_Z A/‖x-pt (c_X A)‖
@[fun_prop] lemma Vn_w : Weight Vn := by unfold Vn; fun_prop
lemma Vn_rf (σ x) : Vn (Rf σ x)=Vn x := by
  simp only [Vn,sum_range_succ,sum_range_zero,EuclideanSpace.norm_eq,Fin.sum_univ_three,norm_eq_abs,sq_abs]
  have : sx σ 2=1 := by simp [sx]
  rcases Bs.sx_c σ 0 with a|⟨a,-⟩ <;> rcases Bs.sx_c σ 1 with b|⟨b,-⟩ <;> simp [pt,c_X,c_Z,a,b,this] <;> ring_nf
lemma chi_rf (σ x) : chi (Rf σ x)=chi x := by
  have : sx σ 2=1 := by simp [sx]
  have : Rf σ x∈region↔x∈region := by rw [reg_iff,reg_iff]; /-> ⊢ -0.1835 ≤ (Rf σ x).ofLp 2 ∧ 3.442 * (Rf σ x).ofLp 1 + 2.01 * (Rf σ x).ofLp 2 ≤ 5.831116 ∧ -3.442 * (Rf σ x).ofLp 1 + 2.01 * (Rf σ x).ofLp 2 ≤ 5.831116 ↔ -0.1835 ≤ x.ofLp 2 ∧ 3.442 * x.ofLp 1 + 2.01 * x.ofLp 2 ≤ 5.831116 ∧ -3.442 * x.ofLp 1 + 2.01 * x.ofLp 2 ≤ 5.831116 -/ rcases Bs.sx_c σ 1 with b|⟨b,-⟩ <;> simp [b,this] <;> tauto
  have := chi_c x; have := chi_c (Rf σ x); /-> this✝ : chi x = 1 ∧ x ∈ region ∨ chi x = 0 ∧ x ∉ region;  this : chi (Rf σ x) = 1 ∧ Rf σ x ∈ region ∨ chi (Rf σ x) = 0 ∧ Rf σ x ∉ region -/ grind
def GT (j:ℕ) : (Space → ℝ) := G3 (c_ta j) (c_tc j)
def Vb (x:Space) := (∑ A ∈ range (4), c_k A)+∑ j ∈ range (c_nT), (if c_nu j < 4 then c_cn j else 0)*GT j x
lemma gs {n N:ℕ} {C U G:Ma} (hW:∀i j,G i j=(∑ p ∈ range (N), C j p*C i p)-∑ k ∈ range (i), G k j*G k i/G k k) (hU:∀i p,U i p=(C i p-∑ k ∈ range (i), G k i/√(G k k)*U k p)/√(G i i)) (pos:∀i < n,0 < G i i) : Orth n N U := fun i hi j hj => by
  --> ⊢ ∑ a ∈ range N, U i a * U j a = dl i j
  have e (x y:Ve) : ∑ p ∈ range (N), x p*∑ q ∈ range (N), dl p q*y q=∑ p ∈ range (N), x p*y p := dot_congr (fun _ _ => rfl) fun _ => mv_dl
  have := Slater.gramSchmidt (M:=N) (n:=n) (S:=dl) (C:=C) (W:=fun j i => G i j) (fun p _ q _ => dl_sy p q) (fun i _ j _ => by rw [e]; exact hW j i) hU pos ⟨i,hi⟩ ⟨j,hj⟩
  --> this : ∑ p ∈ range N, U (↑⟨i, hi⟩) p * ∑ q ∈ range N, dl p q * U (↑⟨j, hj⟩) q = if ⟨i, hi⟩ = ⟨j, hj⟩ then 1 else 0
  rw [e] at this; /-> this : ∑ p ∈ range N, U (↑⟨i, hi⟩) p * U (↑⟨j, hj⟩) p = if ⟨i, hi⟩ = ⟨j, hj⟩ then 1 else 0 -/ simpa [dl] using this
lemma fm_add (n N E d) (v w U:Ve) : fm n N E d (fun a => v a+w a) U=fm n N E d v U+fm n N E d w U := by simp only [fm,add_mul,sum_add_distrib]
lemma fm_mul (n N E d) (c:ℝ) (w U:Ve) : fm n N E d (fun a => c*w a) U=c*fm n N E d w U := by simp only [fm,mul_assoc,mul_sum]
lemma fm_sum (n N E d J) (w:Ma) (U:Ve) : fm n N E d (fun a => ∑ j ∈ range (J), w j a) U=∑ j ∈ range (J), fm n N E d (w j) U := by simp only [fm,sum_mul]; /-> ⊢ ∑ x ∈ range (tot N), ∑ i ∈ range J, w i (ix N d x) * mv (tot N) (kr N N (on d (Qm (n d) (E d)))) U x ^ 2 = ∑ j ∈ range J, ∑ m ∈ range (tot N), w j (ix N d m) * mv (tot N) (kr N N (on d (Qm (n d) (E d)))) U m ^ 2 -/ rw [sum_comm]
lemma ix0 (n I) : ix n 0 I=I/(n 1*n 2) := by simp [ix,Nat.div_div_eq_div_mul,mul_comm]
lemma ix1 (n I) : ix n 1 I=I%(n 1*n 2)/n 2 := by simp [ix,Nat.mod_mul_left_div_self]
lemma ix2 (n I) : ix n 2 I=I%(n 1*n 2)%n 2 := by simp [ix]
lemma sum2 (n) (F:ℕ → ℕ → ℝ → ℝ) (c:Ve) : ∑ I ∈ range (tot n), F (I/(n 1*n 2)) (I%(n 1*n 2)) (c I)=∑ i ∈ range (n 0), ∑ p ∈ range (n 1*n 2), F i p (c (i*(n 1*n 2)+p)) := by
  rw [← sum_range_div_mod,tot,mul_assoc]; /-> ⊢ ∑ I ∈ range (n 0 * (n 1 * n 2)), … = ∑ p ∈ range (n 0 * (n 1 * n 2)), F (p / (n 1 * n 2)) (p % (n 1 * n 2)) (c (p / (n 1 * n 2) * (n 1 * n 2) + p % (n 1 * n 2))) -/ simp only [Nat.div_add_mod']
lemma mv3 (n M v I) : mv (tot n) (kr n n M) v I=∑ a ∈ range (n 0), M 0 (ix n 0 I) a*∑ b ∈ range (n 1), M 1 (ix n 1 I) b*∑ c ∈ range (n 2), M 2 (ix n 2 I) c*v ((a*n 1+b)*n 2+c) := by
  dist; rw [← sum3,mv]; sc m hm
  --> m : ℕ;  hm : m < tot n
  --> ⊢ kr n n M I m * v m = M 0 (ix n 0 I) (ix n 0 m) * (M 1 (ix n 1 I) (ix n 1 m) * (M 2 (ix n 2 I) (ix n 2 m) * v ((ix n 0 m * n 1 + ix n 1 m) * n 2 + ix n 2 m)))
  rw [show (ix n 0 m*n 1+ix n 1 m)*n 2+ix n 2 m=m by simp [ix,Nat.div_add_mod'],kr]; /-> ⊢ M 0 (ix n 0 I) (ix n 0 m) * M 1 (ix n 1 I) (ix n 1 m) * M 2 (ix n 2 I) (ix n 2 m) * v m = M 0 (ix n 0 I) (ix n 0 m) * (M 1 (ix n 1 I) (ix n 1 m) * (M 2 (ix n 2 I) (ix n 2 m) * v m)) -/ ring
lemma step2 {n N:ℕ} {E N2 V:Ma} {ω:Ve} (h:∀a < N,0 < ω a) (hN:∀p < n,∀q < n,N2 p q=∑ a ∈ range (N), E p a*(1/ω a)*E q a) (U:Ve) :
    quad n (fun p q => 2*V q p-∑ k ∈ range (n), V p k*∑ l ∈ range (n), N2 k l*V q l) (mv N E U) ≤ ∑ a ∈ range (N), ω a*U a^2 := by
  have e : (fun p q => ∑ k ∈ range (n), V p k*∑ l ∈ range (n), N2 k l*V q l)=lf n (fun k p => V p k) N2 := by ext p q; /-> p q : ℕ  ⊢ ∑ k ∈ range n, V p k * ∑ l ∈ range n, N2 k l * V q l = lf n (fun k p => V p k) N2 p q -/ simp only [lf,mul_sum,mul_assoc]
  rw [quad_sub,quad_mul,e,quad_lf,quad_congr hN,quad_gram,quad_dot,dot_comm,← dot_tv,dot,mul_sum,← sum_sub_distrib]
  --> ⊢ ∑ x ∈ range N, (2 * (tv n E (mv n (fun p q => V q p) (mv N E U)) x * U x) - 1 / ω x * tv n E (mv n (fun k p => V p k) (mv N E U)) x ^ 2) ≤ ∑ a ∈ range N, ω a * U a ^ 2
  sl a ha; generalize tv n E _ a=z; /-> a : ℕ;  ha : a < N;  z : ℝ  ⊢ 2 * (z * U a) - 1 / ω a * z ^ 2 ≤ ω a * U a ^ 2 -/ linear_combination young (h a ha) (U a) (-z)
lemma step3 {n N:ℕ → ℕ} {E:ℕ → Ma} (O:Orth (n 0) (N 0) (E 0)) {Y:Ma} {ω:Ve} (h:∀a,0 < ω a)
    (k:∀U,quad (n 1*n 2) Y (mv (N 1*N 2) (fun p q => E 1 (p/n 2) (q/N 2)*E 2 (p%n 2) (q%N 2)) U) ≤ ∑ a ∈ range (N 1*N 2), ω a*U a^2) (U:Ve) :
    quad (tot n) (fun I J => dl (I/(n 1*n 2)) (J/(n 1*n 2))*Y (I%(n 1*n 2)) (J%(n 1*n 2))) (mv (tot N) (kr n N E) U) ≤ ∑ m ∈ range (tot N), ω (m%(N 1*N 2))*U m^2 := by
  let V i q := mv (N 0) (E 0) (fun a => U (a*(N 1*N 2)+q)) i
  have e I : mv (tot N) (kr n N E) U I=mv (N 1*N 2) (fun p q => E 1 (p/n 2) (q/N 2)*E 2 (p%n 2) (q%N 2)) (V (I/(n 1*n 2))) (I%(n 1*n 2)) := by
    simp only [mv,kr,ix0,ix1,ix2,V]; rw [sum2 N fun a q z => E 0 (I/(n 1*n 2)) a*E 1 (I%(n 1*n 2)/n 2) (q/N 2)*E 2 (I%(n 1*n 2)%n 2) (q%N 2)*z,sum_comm]; dist; sc q hq; sc a ha; /-> q : ℕ;  hq : q < N 1 * N 2;  a : ℕ;  ha : a < N 0  ⊢ E 0 (I / (n 1 * n 2)) a * E 1 (I % (n 1 * n 2) / n 2) (q / N 2) * E 2 (I % (n 1 * n 2) % n 2) (q % N 2) * U (a * (N 1 * N 2) + q) = E 1 (I % (n 1 * n 2) / n 2) (q / N 2) * E 2 (I % (n 1 * n 2) % n 2) (q % N 2) * (E 0 (I / (n 1 * n 2)) a * U (a * (N 1 * N 2) + q)) -/ ring
  have k := fun i => k (V i)
  --> k : ∀ (i : ℕ), quad (n 1 * n 2) Y (mv (N 1 * N 2) … (V i)) ≤ ∑ a ∈ range (N 1 * N 2), ω a * V i a ^ 2
  simp only [quad,e] at k ⊢; generalize mv (N 1*N 2) _=c at k ⊢
  --> c : Ve → Ve
  --> k : ∀ (i : ℕ), ∑ i_1 ∈ range (n 1 * n 2), ∑ j ∈ range (n 1 * n 2), c (V i) i_1 * Y i_1 j * c (V i) j ≤ …
  --> ⊢ ∑ x ∈ range (tot n), ∑ x_1 ∈ range (tot n), c (V (x / (n 1 * n 2))) (x % (n 1 * n 2)) * (dl (x / (n 1 * n 2)) (x_1 / (n 1 * n 2)) * Y (x % (n 1 * n 2)) (x_1 % (n 1 * n 2))) * c (V (x_1 / (n 1 * n 2))) (x_1 % (n 1 * n 2)) ≤ …
  refine le_trans (le_of_eq ?_) ((sum_le_sum (s:=range (n 0)) fun i _ => k i).trans ?_)
  --> ⊢ … = ∑ i ∈ range (n 0), ∑ i_1 ∈ range (n 1 * n 2), ∑ j ∈ range (n 1 * n 2), c (V i) i_1 * Y i_1 j * c (V i) j
  · rw [← sum_range_div_mod (n 0),tot,mul_assoc]; sc I hI
    --> I : ℕ;  hI : I < n 0 * (n 1 * n 2)
    --> ⊢ ∑ x ∈ range (n 0 * (n 1 * n 2)), c (V (I / (n 1 * n 2))) (I % (n 1 * n 2)) * (dl (I / (n 1 * n 2)) (x / (n 1 * n 2)) * Y (I % (n 1 * n 2)) (x % (n 1 * n 2))) * … = ∑ j ∈ range (n 1 * n 2), c (V (I / (n 1 * n 2))) (I % (n 1 * n 2)) * Y (I % (n 1 * n 2)) j * c (V (I / (n 1 * n 2))) j
    rw [sum_range_div_mod (n 0) _ fun j q => c (V (I/(n 1*n 2))) (I%(n 1*n 2))*(dl (I/(n 1*n 2)) j*Y (I%(n 1*n 2)) q)*c (V j) q]
    --> ⊢ ∑ i ∈ range (n 0), ∑ j ∈ range (n 1 * n 2), … * (dl (I / (n 1 * n 2)) i * Y (I % (n 1 * n 2)) j) * c (V i) j = …
    have : I/(n 1*n 2) < n 0 := Nat.div_lt_of_lt_mul (by linarith)
    simp [dl,this]
  --> ⊢ ∑ i ∈ range (n 0), ∑ a ∈ range (N 1 * N 2), ω a * V i a ^ 2 ≤ …
  rw [sum2 N fun _ q z => ω q*z^2,sum_comm,sum_comm (s:=range (N 0))]; sl q hq; simp only [← mul_sum,sq]
  --> q : ℕ;  hq : q < N 1 * N 2
  --> ⊢ ω q * ∑ i ∈ range (n 0), V i q * V i q ≤ ω q * ∑ i ∈ range (N 0), U (i * (N 1 * N 2) + q) * U (i * (N 1 * N 2) + q)
  exact mul_le_mul_of_nonneg_left (sub_nonneg.1 ((dot_nn _ _).trans_eq (O.rr _))) (h q).le
lemma tri2 (n) (A:Ma) : ∑ i ∈ range (n), ∑ j ∈ range (n), A i j=∑ i ∈ range (n), ∑ j ∈ range (n), if i < j then 0 else if i=j then A i j else A i j+A j i := by
  have : (∑ i ∈ range (n), ∑ j ∈ range (n), if i < j then 0 else if i=j then A i j else A i j+A j i)=∑ i ∈ range (n), ∑ j ∈ range (n), (A i j+((if j < i then A j i else 0)-if i < j then A i j else 0)) := by sc i hi; sc j hj; /-> i : ℕ;  hi : i < n;  j : ℕ;  hj : j < n  ⊢ (if i < j then 0 else …) = A i j + … -/ grind
  simp only [this,sum_add_distrib,sum_sub_distrib]; rw [sum_comm (f:=fun i j => if j < i then A j i else 0)]; /-> ⊢ ∑ i ∈ range n, ∑ j ∈ range n, A i j = ∑ i ∈ range n, ∑ j ∈ range n, A i j + ((∑ y ∈ range n, ∑ x ∈ range n, if y < x then A y x else 0) - ∑ x ∈ range n, ∑ x_1 ∈ range n, if x < x_1 then A x x_1 else 0) -/ ring
lemma quad_tri {A:Ma} (h:Sy A) (n x) : quad n (fun i j => if i < j then 0 else if i=j then A i j else 2*A i j) x=quad n A x := by
  unfold quad; symm; rw [tri2]; sc i hi; sc j hj; dsimp only; rw [h j i]; /-> i : ℕ;  hi : i < n;  j : ℕ;  hj : j < n  ⊢ (if i < j then 0 else if i = j then x i * A i j * x j else x i * A i j * x j + x j * A i j * x i) = (x i * …) * x j -/ split_ifs <;> ring
lemma rnd (n) (a b a' b' c:Ve) : dot n a' c*dot n b' c-(√(∑ i ∈ range (n), a' i^2)*√(∑ i ∈ range (n), (b i-b' i)^2)+√(∑ i ∈ range (n), (a i-a' i)^2)*√(∑ i ∈ range (n), b i^2))*dot n c c ≤ dot n a c*dot n b c := by
  have k (x:Ve) : |dot n x c| ≤ √(∑ i ∈ range (n), x i^2)*√(dot n c c) := by
    rw [← sqrt_mul (by positivity)]; refine abs_le_sqrt ((sum_mul_sq_le_sq_mul_sq _ _ _).trans_eq ?_); /-> ⊢ (∑ i ∈ range n, x i ^ 2) * ∑ i ∈ range n, c i ^ 2 = (∑ i ∈ range n, x i ^ 2) * dot n c c -/ simp only [dot,sq]
  have m (x y:Ve) : -(√(∑ i ∈ range (n), x i^2)*√(∑ i ∈ range (n), y i^2)*dot n c c) ≤ dot n x c*dot n y c := neg_le_of_abs_le (by
    --> x y : Ve
    --> ⊢ |dot n x c * dot n y c| ≤ √(∑ i ∈ range n, x i ^ 2) * √(∑ i ∈ range n, y i ^ 2) * dot n c c
    rw [abs_mul]; refine (mul_le_mul (k x) (k y) (abs_nonneg _) (by positivity)).trans_eq ?_
    --> ⊢ √(∑ i ∈ range n, x i ^ 2) * √(dot n c c) * (√(∑ i ∈ range n, y i ^ 2) * √(dot n c c)) = …
    rw [mul_mul_mul_comm,mul_self_sqrt (dot_nn _ _)])
  have p := m a' fun i => b i-b' i; have q := m (fun i => a i-a' i) b
  --> p : -(√(∑ i ∈ range n, a' i ^ 2) * √(∑ i ∈ range n, (b i - b' i) ^ 2) * dot n c c) ≤ dot n a' c * dot n (fun i => b i - b' i) c
  --> q : -(√(∑ i ∈ range n, (a i - a' i) ^ 2) * √(∑ i ∈ range n, b i ^ 2) * dot n c c) ≤ dot n (fun i => a i - a' i) c * dot n b c
  rw [dot_sub] at p q; /-> p : … ≤ dot n a' c * (dot n b c - dot n b' c);  q : … ≤ (dot n a c - dot n a' c) * dot n b c -/ linarith
lemma sum_cat (a b) (f:Ve) (g h:Ve) (p:∀t < a,f t=g t) (q:∀t,f (a+t)=h t) : ∑ t ∈ range (a+b), f t=(∑ t ∈ range (a), g t)+∑ t ∈ range (b), h t := by
  rw [sum_range_add]; simp only [q]; congr 1; sc t ht; /-> t : ℕ;  ht : t < a  ⊢ f t = g t -/ exact p t ht
lemma G3_out {a r:ℝ} (ha:0 ≤ a) (hr:0 ≤ r) {l h c:Ve} (k:∀d < 3,l d+r ≤ c d∧c d+r ≤ h d) {x:Space} (o:¬∀k:Fin 3,l k ≤ x k∧x k < h k) : G3 a c x ≤ exp (-a*r^2) := by
  obtain ⟨d,hd⟩ := not_forall.1 o; have := k d d.2
  --> d : Fin 3;  hd : ¬(l ↑d ≤ x.ofLp d ∧ x.ofLp d < h ↑d);  this : l ↑d + r ≤ c ↑d ∧ c ↑d + r ≤ h ↑d
  refine (G3_le ha c x d).trans (exp_le_exp.2 (mul_le_mul_of_nonpos_left ?_ (by linarith)))
  --> ⊢ r ^ 2 ≤ (x.ofLp d - c ↑d) ^ 2
  rw [← sq_abs (x d-_)]; refine pow_le_pow_left₀ hr ?_ 2; /-> ⊢ r ≤ |x.ofLp d - c ↑d| -/ grind
lemma dv {i n:ℕ} (h:i < n*4) : i/4 < n := by omega
lemma iv_sum {l h:ℝ} (n) {f:ℕ → ℝ → ℝ} (c:∀i,Continuous (f i)) : ∫x,iv l h x*∑ i ∈ range (n), f i x=∑ i ∈ range (n), ∫x,iv l h x*f i x := by
  simp only [mul_sum]; /-> ⊢ ∫ (x : ℝ), ∑ i ∈ range n, iv l h x * f i x = ∑ i ∈ range n, ∫ (x : ℝ), iv l h x * f i x -/ exact integral_finsetSum _ fun i _ => iv_ig _ _ (c i)
lemma iv_mul {l h:ℝ} (c:ℝ) (f:ℝ → ℝ) : ∫x,iv l h x*(c*f x)=c*∫x,iv l h x*f x := by rw [← integral_const_mul]; ic x; /-> x : ℝ  ⊢ iv l h x * (c * f x) = c * (iv l h x * f x) -/ ring
variable (C:Co.Facts)
include C
lemma GT_s {j} (h:j∈range c_nT) : Slow (GT j) := G3_slow ((C.1) j (mem_range.1 h)).2.le _
lemma GB_s {A} (h:A∈range 4) : Slow (G3 (c_B A) (c_X A)) := G3_slow ((C.2.2.2.2.2.2.2.2.1) A (mem_range.1 h)).2.1.le _
lemma Vb_s : Slow Vb := (Slow.const _).add (.sum _ fun _ h => (GT_s C h).const_mul _)
lemma nucs {u:(Space → ℝ)} (hu:Test u) : ∫x,Vn x*u x^2 ≤ (∫x,Vb x*u x^2)+∫x,(∑ A ∈ range (4), c_Th A*G3 (c_B A) (c_X A) x)/2*gradSq u x := by
  let V A x := c_k A+∑ j ∈ range (c_nT), (if c_nu j=A then c_cn j else 0)*GT j x
  have sV A : Slow (V A) := (Slow.const _).add (.sum _ fun _ h => (GT_s C h).const_mul _)
  have e x : Vb x=∑ A ∈ range (4), V A x := by simp only [V,sum_add_distrib]; rw [sum_comm]; /-> ⊢ Vb x = ∑ x ∈ range 4, c_k x + ∑ y ∈ range c_nT, ∑ x_1 ∈ range 4, (if c_nu y = x_1 then c_cn y else 0) * GT y x -/ simp [Vb]
  simp only [e,Vn,sum_div,sum_mul]
  --> ⊢ ∫ (x : Space), ∑ i ∈ range 4, c_Z i / ‖x - pt (c_X i)‖ * u x ^ 2 ≤ (∫ (x : Space), ∑ i ∈ range 4, V i x * u x ^ 2) + ∫ (x : Space), ∑ i ∈ range 4, c_Th i * G3 (c_B i) (c_X i) x / 2 * gradSq u x
  rw [integral_finsetSum _ fun _ _ => by fun_prop,integral_finsetSum _ fun A _ => ((hu.pow 2).rapid.slow_mul (sV A)).integrable,integral_finsetSum _ fun A h => (hu.gradSq.rapid.slow_mul (((GB_s C h).const_mul _).div_const _)).integrable,← sum_add_distrib]
  --> ⊢ ∑ i ∈ range 4, ∫ (a : Space), c_Z i / ‖a - pt (c_X i)‖ * u a ^ 2 ≤ ∑ x ∈ range 4, ((∫ (a : Space), V x a * u a ^ 2) + ∫ (a : Space), c_Th x * G3 (c_B x) (c_X x) a / 2 * gradSq u a)
  sl A hA; obtain ⟨a,b,c,d,f,g⟩ := (C.2.2.2.2.2.2.2.2.1) A hA; have m := (C.2.2.2.2.2.1) A (by omega)
  --> A : ℕ;  hA : A < 4;  a : 0 < c_Z A;  b : 0 < c_B A;  c : 1 ≤ c_K A;  d : 0 < c_Th A
  --> f : 1 ≤ c_ms (c_M A) (c_h A)
  --> g : c_Z A * (1 / c_ms (c_M A) (c_h A) + 2 * (1.5 * c_K A + c_Z A / (2 * c_Th A) * c_K A ^ 2) / c_B A ^ 2 / c_ms (c_M A) (c_h A) ^ 2) ≤ c_k A
  --> m : 0 < c_h A ∧ 0 < c_M A
  --> ⊢ ∫ (a : Space), c_Z A / ‖a - pt (c_X A)‖ * u a ^ 2 ≤ (∫ (a : Space), V A a * u a ^ 2) + ∫ (a : Space), c_Th A * G3 (c_B A) (c_X A) a / 2 * gradSq u a
  refine (nuc (κ:=c_K A) b d _ (sV A) hu fun x r hr k => ?_).trans_eq (by rw [← integral_const_mul]; congr 1; ic x; /-> x : Space  ⊢ c_Th A / 2 * (G3 (c_B A) (c_X A) x * gradSq u x) = c_Th A * G3 (c_B A) (c_X A) x / 2 * gradSq u x -/ ring)
  --> x : Space;  r : ℝ;  hr : r > 0;  k : ‖x - pt (c_X A)‖ = r
  --> ⊢ c_Z A * ((1 - rexp (-c_B A * r ^ 2)) / r + rexp (-c_B A * r ^ 2) * (1.5 * c_K A + c_B A * r - c_B A * c_K A * r ^ 2 + c_Z A / (2 * c_Th A) * (1 - 2 * c_K A * r + c_K A ^ 2 * r ^ 2))) ≤ V A x
  refine (nw (n:=c_nT) (c:=fun j => if c_nu j=A then c_cn j else 0) (a:=c_ta) (fun j hj => ⟨ite_nonneg ((C.1) j hj).1 le_rfl,((C.1) j hj).2⟩) a b c d m.1 m.2 (fun i hi => ?_) f g hr).trans_eq ?_
  --> i : ℕ;  hi : i < c_M A
  --> ⊢ c_Z A * Vu (c_Z A) (c_B A) (c_K A) (c_Th A) (ms i (c_h A)) (ms (i + 1) (c_h A)) ≤ c_k A + Kf c_nT (fun j => if c_nu j = A then c_cn j else 0) c_ta (ms (i + 1) (c_h A))
  · simp only [Kf,ite_mul,zero_mul]; /-> ⊢ … ≤ c_k A + ∑ x ∈ range c_nT, if c_nu x = A then c_cn x * rexp (-c_ta x * ms (i + 1) (c_h A) ^ 2) else 0 -/ exact (C.2.2.2.2.2.2.2.2.2.1) A hA i hi
  --> ⊢ c_k A + Kf c_nT (fun j => if c_nu j = A then c_cn j else 0) c_ta r = V A x
  simp only [V,Kf]; congr 1; sc j hj; split_ifs with q
  --> j : ℕ;  hj : j < c_nT;  q : c_nu j = A  ⊢ c_cn j * rexp (-c_ta j * r ^ 2) = c_cn j * GT j x
  · rw [GT,show c_tc j=c_X A by ext d; simp [c_tc,q,hA],G3_n,k]
  --> j : ℕ;  hj : j < c_nT;  q : ¬c_nu j = A  ⊢ 0 * rexp (-c_ta j * r ^ 2) = 0 * GT j x
  · simp

end W
end
end

-- Module LN
def LN.Facts : Prop :=
  (∀ «d» : ℕ, «d» < (3 : ℕ) → (∀ «a» : ℕ, «a» < (Numerics.«L_N» «d») → ((Numerics.«L_t» «d» «a») < (Numerics.«L_t» «d» («a» + (1 : ℕ)))))) ∧
  (∀ «d» : ℕ, «d» < (3 : ℕ) → ((0 : ℕ) < (Numerics.«L_N» «d»))) ∧
  (∀ «d» : ℕ, «d» < (3 : ℕ) → (∀ «i» : ℕ, «i» < (Numerics.«L_n» «d») … (the rest restates the numerics in Lean)
section
noncomputable section
open Finset QM Real
open Numerics hiding erf
set_option maxHeartbeats 1000000
namespace W
lemma L_R_e : L_R=L_Rf := by
  funext d; unfold L_R; by_cases a:d=0; subst a; rfl; by_cases b:d=1; subst b; rfl; by_cases c:d=2; subst c; rfl; /-> d : ℕ;  a : ¬d = 0;  b : ¬d = 1;  c : ¬d = 2  ⊢ (fun f k a => if d = 0 then L_RT0 f k a else if d = 1 then L_RT1 f k a else if d = 2 then L_RT2 f k a else L_Rf d f k a) = L_Rf d -/ simp only [a,b,c,if_false]
lemma L_G_e : L_G=L_Gf := by
  funext d; unfold L_G; by_cases a:d=0; subst a; rfl; by_cases b:d=1; subst b; rfl; by_cases c:d=2; subst c; rfl; /-> d : ℕ;  a : ¬d = 0;  b : ¬d = 1;  c : ¬d = 2  ⊢ (fun f k l => if d = 0 then L_GT0 f k l else if d = 1 then L_GT1 f k l else if d = 2 then L_GT2 f k l else L_Gf d f k l) = L_Gf d -/ simp only [a,b,c,if_false]
lemma L_K1_e : L_K1=L_K1f := by
  funext d; unfold L_K1; by_cases a:d=0; subst a; rfl; by_cases b:d=1; subst b; rfl; by_cases c:d=2; subst c; rfl; /-> d : ℕ;  a : ¬d = 0;  b : ¬d = 1;  c : ¬d = 2  ⊢ (fun a b => if d = 0 then L_K1T0 a b else if d = 1 then L_K1T1 a b else if d = 2 then L_K1T2 a b else L_K1f d a b) = L_K1f d -/ simp only [a,b,c,if_false]
lemma L_GF_e : L_GF=L_GFf := by
  funext d; unfold L_GF; by_cases a:d=0; subst a; rfl; by_cases b:d=1; subst b; rfl; by_cases c:d=2; subst c; rfl; /-> d : ℕ;  a : ¬d = 0;  b : ¬d = 1;  c : ¬d = 2  ⊢ (fun o x p y => if d = 0 then L_GFT0 o x p y else if d = 1 then L_GFT1 o x p y else if d = 2 then L_GFT2 o x p y else L_GFf d o x p y) = L_GFf d -/ simp only [a,b,c,if_false]
lemma L_GR_e : L_GR=L_GRf := by
  funext d; unfold L_GR; by_cases a:d=0; subst a; rfl; by_cases b:d=1; subst b; rfl; by_cases c:d=2; subst c; rfl; /-> d : ℕ;  a : ¬d = 0;  b : ¬d = 1;  c : ¬d = 2  ⊢ (fun o x p y => if d = 0 then L_GRT0 o x p y else if d = 1 then L_GRT1 o x p y else if d = 2 then L_GRT2 o x p y else L_GRf d o x p y) = L_GRf d -/ simp only [a,b,c,if_false]
lemma L_GX_e : L_GX=L_GXf := by
  funext d; unfold L_GX; by_cases a:d=0; subst a; rfl; by_cases b:d=1; subst b; rfl; by_cases c:d=2; subst c; rfl; /-> d : ℕ;  a : ¬d = 0;  b : ¬d = 1;  c : ¬d = 2  ⊢ (fun j m k => if d = 0 then L_GXT0 j m k else if d = 1 then L_GXT1 j m k else if d = 2 then L_GXT2 j m k else L_GXf d j m k) = L_GXf d -/ simp only [a,b,c,if_false]

end W
end
end

-- Module LA
section
noncomputable section
open Finset QM Real
open Numerics hiding erf
set_option maxHeartbeats 1000000
namespace W
def L_B (F:LN.Facts) : Bs where
  N := L_N
  t := L_t
  mo := (F.1)
  n := L_n
  E := L_E
  par := L_par
  O d hd := gs (C:=L_Er d) (G:=L_GW d) (fun i j => by rw [L_GW]) (fun i p => by rw [L_E]) ((F.2.2.1) d hd)
  ts := (F.2.2.2.1)
  es d hd k := by
    --> ⊢ k < L_n d → ∀ a < L_N d, L_E d k (L_N d - 1 - a) = (-1) ^ L_par d k * L_E d k a
    induction k using Nat.strong_induction_on with | _ k ih =>
    --> ih : ∀ m < k, m < L_n d → ∀ a < L_N d, L_E d m (L_N d - 1 - a) = (-1) ^ L_par d m * L_E d m a
    intro hk a ha
    --> hk : k < L_n d;  a : ℕ;  ha : a < L_N d
    rw [L_E,L_E.eq_1 d k a,(F.2.2.2.2.1) d hd k hk a ha,← mul_div_assoc,mul_sub,mul_sum]; congr 2; sc j hj
    --> j : ℕ;  hj : j < k
    --> ⊢ L_GW d j k / √(L_GW d j j) * L_E d j (L_N d - 1 - a) = (-1) ^ L_par d k * (L_GW d j k / √(L_GW d j j) * L_E d j a)
    rw [ih j hj (by omega) a ha]; /-> ⊢ L_GW d j k / √(L_GW d j j) * ((-1) ^ L_par d j * L_E d j a) = … -/ rcases (F.2.2.2.2.2.1) d hd k hk j hj with e|e <;> rw [e] <;> ring
def L_gj (j:ℕ) : Ma := fun d => L_g d (L_fa j d)
def L_Gj (j:ℕ) : ℕ → Ma := fun d => L_G d (L_fa j d)
def L_K (d:ℕ) := KM (L_N d) (L_t d) (L_kw d)
def L_Dm (z d:ℕ) := DM (L_n d) (L_N d) (L_E d) (L_Om z d) (L_Oe z d)
def L_K2 (d:ℕ) : Ma := fun a b => L_K d a b-L_Dm 1 d a b
def L_cc (U:Ve) := mv (tot L_N) (kr L_n L_N L_E) U
def L_sl (U:Ve) (j:ℕ) := L_net j*(quad (tot L_N) (kr L_N L_N fun d => dg (L_gj j d)) U-quad (tot L_n) (kr L_n L_n (L_Gj j)) (L_cc U))
def L_Ql (c:Ve) := (∑ d ∈ range (3), quad (tot L_n) (kr L_n L_n (on d (L_A d))) c)+(∑ j ∈ range (c_nT), L_net j*quad (tot L_n) (kr L_n L_n (L_Gj j)) c)+∑ r ∈ range (L_nR), dot (tot L_n) (L_yv r) c^2
def L_YY : Ma := fun I J => dl (I/L_Q) (J/L_Q)*L_Y (I%L_Q) (J%L_Q)
lemma L_D_eq {z d a b} (ha:a<L_N d) (hb:b<L_N d) : L_D z d a b=L_Dm z d a b := (DM_eq _ ha hb).symm
lemma L_K_eq {d a b} (ha:a<L_N d) (hb:b<L_N d) : L_K1 d a b=L_K2 d a b := by
  rw [L_K1_e,L_K1f,L_D_eq ha hb,L_K2,L_K,KM,lf_dg]; refine congrArg₂ (·-·) ?_ rfl; split_ifs with e
  --> e : a + 1 < b ∨ b + 1 < a
  --> ⊢ 0 = ∑ k ∈ range (L_N d - 1), Dv (L_t d) k a * (L_kw d k / (hh (L_t d) k + hh (L_t d) (k + 1))) * Dv (L_t d) k b
  · refine (sum_eq_zero fun l _ => ?_).symm
    --> l : ℕ;  x✝ : l ∈ range (L_N d - 1)
    --> ⊢ Dv (L_t d) l a * (L_kw d l / (hh (L_t d) l + hh (L_t d) (l + 1))) * Dv (L_t d) l b = 0
    have : (l+1≠a∧l≠a)∨(l+1≠b∧l≠b) := by omega
    rcases this with h|h <;> simp [Dv,dl,h]
  --> e : ¬(a + 1 < b ∨ b + 1 < a)
  --> ⊢ ∑ l ∈ range (L_N d - 1), L_Dv d l a * (L_kw d l / (L_h d l + L_h d (l + 1))) * L_Dv d l b = ∑ k ∈ range (L_N d - 1), Dv (L_t d) k a * (L_kw d k / (hh (L_t d) k + hh (L_t d) (k + 1))) * Dv (L_t d) k b
  · rfl
lemma L_A_sy (d) : Sy (L_A d) := fun i j => by simp only [L_A,max_comm,min_comm]
lemma L_K2_sy (d) : Sy (L_K2 d) := ((dg_sy _).lf _ _).sub DM_sy
lemma L_GG0 {j} (h:j < 3) : L_GG j=on j (L_A j) := by ext d k l; simp only [L_GG,if_pos h,on]; /-> d k l : ℕ  ⊢ (if d = j then L_A j k l else c_dl k l) = (if d = j then L_A j else dl) k l -/ split_ifs <;> rfl
lemma L_GG1 (j) : L_GG (3+j)=L_Gj j := by ext d k l; /-> d k l : ℕ  ⊢ L_GG (3 + j) d k l = L_Gj j d k l -/ simp [L_GG,L_Gj]
variable (C:Co.Facts) (F:LN.Facts)
include C F
lemma L_gj_eq {j d} (hj:j < c_nT) (hd:d < 3) : L_gj j d=(L_B F).gb (L_ng j) (c_ta j) (c_tc j) d := by
  obtain ⟨-,a,b,c⟩ := (F.2.2.2.2.2.2.2.2.1) j hj d hd
  --> a : L_ng (L_fj d (L_fa j d)) = L_ng j;  b : c_ta (L_fj d (L_fa j d)) = c_ta j
  --> c : c_nu (L_fj d (L_fa j d)) = c_nu j ∧ c_nu j < 4 ∨ d = 2 ∧ c_nu j / 2 = 1 ∧ c_nu (L_fj d (L_fa j d)) / 2 = 1 ∨ c_tc (L_fj d (L_fa j d)) d = c_tc j d
  have : c_tc (L_fj d (L_fa j d)) d=c_tc j d := by
    rcases c with ⟨p,q⟩|⟨rfl,p,q⟩|p
    --> p : c_nu (L_fj d (L_fa j d)) = c_nu j;  q : c_nu j < 4
    · simp [c_tc,p,q]
    --> hd : 2 < 3;  a : L_ng (L_fj 2 (L_fa j 2)) = L_ng j;  b : c_ta (L_fj 2 (L_fa j 2)) = c_ta j
    --> p : c_nu j / 2 = 1;  q : c_nu (L_fj 2 (L_fa j 2)) / 2 = 1  ⊢ c_tc (L_fj 2 (L_fa j 2)) 2 = c_tc j 2
    · have k A (h:A/2=1) : A < 4∧A≠0∧A≠1 := by omega
      simp [c_tc,c_X,k _ p,k _ q]
    --> p : c_tc (L_fj d (L_fa j d)) d = c_tc j d
    · exact p
  ext i; rw [L_gj,L_g,a,b,this]; /-> i : ℕ  ⊢ c_gB (L_ng j) (c_ta j) (c_tc j d) (L_t d i) (L_t d (i + 1)) = (L_B F).gb (L_ng j) (c_ta j) (c_tc j) d i -/ rfl
lemma L_sgn {j} (hj:j < c_nT) : L_tau j* |L_net j|=L_net j := by
  have := (F.2.2.2.2.2.2.2.1) j hj; unfold L_tau at *; split_ifs at this ⊢; rw [abs_of_nonpos (by linarith)]; ring; rw [abs_of_nonneg (by linarith)]; /-> h✝ : ¬L_ng j = 1;  this : 0 ≤ 1 * L_net j  ⊢ 1 * L_net j = L_net j -/ ring
lemma L_sand {j} (hj:j < c_nT) (d) (hd:d < 3) : Sand (L_n d) (L_N d) (L_E d) (L_tau j) (L_gj j d) (L_Gj j d) (L_m d (L_fa j d)) (L_om d (L_fa j d)) (L_ep d (L_fa j d)) := by
  obtain ⟨l,e,-⟩ := (F.2.2.2.2.2.2.2.2.1) j hj d hd
  --> l : L_fa j d < L_nF d;  e : L_ng (L_fj d (L_fa j d)) = L_ng j
  obtain ⟨a,b,c,p,q⟩ := (F.2.2.2.2.2.2.2.2.2.1) d hd _ l
  --> a : 0 ≤ L_ep d (L_fa j d);  b : 0 ≤ L_m d (L_fa j d)
  --> c : ∀ a < L_N d, 0 ≤ L_om d (L_fa j d) a ∧ 0 < L_om d (L_fa j d) a + L_tau (L_fj d (L_fa j d)) * L_g d (L_fa j d) a
  --> p : psd (L_n d) fun k l => L_G d (L_fa j d) k l
  --> q : psd (L_n d) fun k l => L_m d (L_fa j d) * c_dl k l - L_G d (L_fa j d) k l
  rw [show L_tau j=L_tau (L_fj d (L_fa j d)) by simp only [L_tau,e]]
  --> ⊢ Sand (L_n d) (L_N d) (L_E d) (L_tau (L_fj d (L_fa j d))) (L_gj j d) (L_Gj j d) (L_m d (L_fa j d)) (L_om d (L_fa j d)) (L_ep d (L_fa j d))
  refine sand (R:=L_R d (L_fa j d)) ((L_B F).O d hd) (L_V d (L_fa j d)) (by unfold L_tau; split_ifs <;> simp) a b (fun i hi => ?_) (fun k a => by rw [L_R_e]; rfl) (fun k l => by rw [L_Gj,L_G_e]; rfl) p q
  --> i : ℕ;  hi : i < (L_B F).N d
  --> ⊢ 0 ≤ L_gj j d i ∧ L_gj j d i ≤ 1 ∧ 0 ≤ L_om d (L_fa j d) i ∧ 0 < L_om d (L_fa j d) i + L_tau (L_fj d (L_fa j d)) * L_gj j d i
  have : 0 ≤ L_gj j d i∧L_gj j d i ≤ 1 := by rw [L_gj_eq C F hj hd]; /-> ⊢ 0 ≤ (L_B F).gb (L_ng j) (c_ta j) (c_tc j) d i ∧ (L_B F).gb (L_ng j) (c_ta j) (c_tc j) d i ≤ 1 -/ exact gB0 ((C.1) j hj).2 ((F.1) d hd i hi) _ _
  exact ⟨this.1,this.2,c i hi⟩
lemma L_terms (U:Ve) (J) (f:ℕ → ℕ) (h:∀j < J,f j < c_nT) : 0 ≤ (∑ j ∈ range (J), L_sl U (f j))+∑ d ∈ range (3), (fm L_n L_N L_E d (fun a => ∑ j ∈ range (J), L_cw (f j) d*L_om d (L_fa (f j) d) a) U+(∑ j ∈ range (J), L_cw (f j) d*L_ep d (L_fa (f j) d))*dot (tot L_N) U U) := by
  simp only [s3,fm_sum,fm_mul,sum_mul,← sum_add_distrib]; refine sum_nonneg fun j hj => ?_
  --> j : ℕ;  hj : j ∈ range J
  --> ⊢ 0 ≤ L_sl U (f j) + (L_cw (f j) 0 * fm L_n L_N L_E 0 (L_om 0 (L_fa (f j) 0)) U + L_cw (f j) 0 * L_ep 0 (L_fa (f j) 0) * dot (tot L_N) U U + (L_cw (f j) 1 * fm L_n L_N L_E 1 (L_om 1 (L_fa (f j) 1)) U + L_cw (f j) 1 * L_ep 1 (L_fa (f j) 1) * dot (tot L_N) U U) + (L_cw (f j) 2 * fm L_n L_N L_E 2 (L_om 2 (L_fa (f j) 2)) U + L_cw (f j) 2 * L_ep 2 (L_fa (f j) 2) * dot (tot L_N) U U))
  have hj := h j (mem_range.1 hj); generalize f j=i at *
  --> i : ℕ;  hj : i < c_nT
  --> ⊢ 0 ≤ L_sl U i + (L_cw i 0 * fm L_n L_N L_E 0 (L_om 0 (L_fa i 0)) U + L_cw i 0 * L_ep 0 (L_fa i 0) * dot (tot L_N) U U + (L_cw i 1 * fm L_n L_N L_E 1 (L_om 1 (L_fa i 1)) U + L_cw i 1 * L_ep 1 (L_fa i 1) * dot (tot L_N) U U) + (L_cw i 2 * fm L_n L_N L_E 2 (L_om 2 (L_fa i 2)) U + L_cw i 2 * L_ep 2 (L_fa i 2) * dot (tot L_N) U U))
  refine (mul_nonneg (abs_nonneg (L_net i)) (sand3 (L_sand C F hj) U)).trans_eq ?_
  --> ⊢ |L_net i| * (L_tau i * (quad (tot L_N) (kr L_N L_N fun d => dg (L_gj i d)) U - quad (tot L_n) (kr L_n L_n (L_Gj i)) (mv (tot L_N) (kr L_n L_N L_E) U)) + ∑ d ∈ range 3, cw (fun d => L_m d (L_fa i d)) d * (fm L_n L_N L_E d (L_om d (L_fa i d)) U + L_ep d (L_fa i d) * dot (tot L_N) U U)) = …
  simp only [L_sl,L_cw,s3,L_cc]; have := L_sgn C F hj; generalize |L_net i|=z at *; rw [← this]; simp [cw]; /-> z : ℝ;  this : L_tau i * z = L_net i  ⊢ (long) -/ ring
lemma L_disc (U:Ve) : L_Ql (L_cc U)+L_e0*(dot (tot L_N) U U-dot (tot L_n) (L_cc U) (L_cc U))-0.1875*dot (tot L_N) U U ≤ (∑ d ∈ range (3), quad (tot L_N) (kr L_N L_N (on d (L_K d))) U)+∑ j ∈ range (c_nT), L_net j*quad (tot L_N) (kr L_N L_N fun d => dg (L_gj j d)) U := by
  have O : ∀d < 3,Orth (L_n d) (L_N d) (L_E d) := (L_B F).O
  have jt := (C.2.1)
  --> jt : c_JT ≤ c_nT
  let Op (j:ℕ) : ℕ → Ma := if j < 3 then on j (L_K2 j) else fun d => dg (L_gj (j-3) d)
  have spl U : (∑ j ∈ range (3+c_JT), L_cj j*(quad (tot L_N) (kr L_N L_N (Op j)) U-quad (tot L_n) (kr L_n L_n (L_GG j)) (mv (tot L_N) (kr L_n L_N L_E) U)))=(∑ d ∈ range (3), (quad (tot L_N) (kr L_N L_N (on d (L_K2 d))) U-quad (tot L_n) (kr L_n L_n (on d (L_A d))) (L_cc U)))+∑ j ∈ range (c_JT), L_sl U j :=
    sum_cat _ _ _ _ _ (fun j h => by simp [L_cj,Op,h,L_GG0 h,L_cc]) fun j => by simp [L_cj,Op,L_GG1,L_sl,L_cc]
  have f2 d o x p y : L_F2 d o x p y=dot (L_N d) (L_OX d o x) (L_OX d p y) := by
    simp only [L_F2,L_GF_e,L_GFf]; split_ifs; omega; exact dot_comm _ _ _; /-> h✝ : ¬o < p  ⊢ ∑ a ∈ range (L_N d), L_OX d o x a * L_OX d p y a = dot (L_N d) (L_OX d o x) (L_OX d p y) -/ rfl
  have r2 d o x p y : L_R2 d o x p y=∑ a ∈ range (L_N d), L_OR d o x a/L_ox d a*L_OR d p y a := by
    simp only [L_R2,L_GR_e,L_GRf,L_OQ]; split_ifs; omega; sr; /-> h✝ : ¬o < p  ⊢ … = ∑ a ∈ range (L_N d), L_OR d o x a / L_ox d a * L_OR d p y a -/ rfl
  have en := enrich O (w:=L_ox) (F.2.2.2.2.2.2.2.2.2.2.2.2.2.1) (3+c_JT) L_nX L_nR L_cj Op L_GG (fun m d => L_OX d 1 (L_xx m d)) L_CX L_y L_S ?_ ?_ ?_ (fun j m d => L_OX d (L_oi j d) (L_xx m d)) ?_ ?_ ?_ (F.2.2.2.2.2.2.2.2.2.2.2.2.2.2.2.2.2.1) U
  --> en : ∑ r ∈ range L_nR, dot (tot L_n) (fun I => ∑ m ∈ range L_nX, L_CX m r * L_y m I) (mv (tot L_N) (kr L_n L_N L_E) U) ^ 2 ≤ ∑ d ∈ range 3, fm L_n L_N L_E d (L_ox d) U + ∑ j ∈ range (3 + c_JT), L_cj j * (quad (tot L_N) (kr L_N L_N (Op j)) U - quad (tot L_n) (kr L_n L_n (L_GG j)) (mv (tot L_N) (kr L_n L_N L_E) U))
  · rw [spl] at en; change (∑ r ∈ range (L_nR), dot (tot L_n) (L_yv r) (L_cc U)^2) ≤ _ at en
    --> en : ∑ r ∈ range L_nR, dot (tot L_n) (L_yv r) (L_cc U) ^ 2 ≤ … + (∑ d ∈ range 3, (quad (tot L_N) (kr L_N L_N (on d (L_K2 d))) U - quad (tot L_n) (kr L_n L_n (on d (L_A d))) (L_cc U)) + ∑ j ∈ range c_JT, L_sl U j)
    have t := L_terms C F U (c_nT-c_JT) (c_JT+·) (by omega)
    --> t : 0 ≤ ∑ j ∈ range (c_nT - c_JT), L_sl U (c_JT + j) + ∑ d ∈ range 3, (fm L_n L_N L_E d (fun a => ∑ j ∈ range (c_nT - c_JT), L_cw (c_JT + j) d * L_om d (L_fa (c_JT + j) d) a) U + (∑ j ∈ range (c_nT - c_JT), L_cw (c_JT + j) d * L_ep d (L_fa (c_JT + j) d)) * dot (tot L_N) U U)
    have r := mul_le_mul_of_nonneg_left (rho3 O U) (F.2.2.2.2.2.2.2.2.2.2.2.2.2.2.1).2.1
    --> r : L_e0 * (dot (tot L_N) U U - dot (tot L_n) (mv (tot L_N) (kr L_n L_N L_E) U) (mv (tot L_N) (kr L_n L_N L_E) U)) ≤ L_e0 * ∑ d ∈ range 3, fm L_n L_N L_E d (fun x => 1) U
    have k d (hd:d < 3) : quad (tot L_N) (kr L_N L_N (on d (L_K2 d))) U=quad (tot L_N) (kr L_N L_N (on d (L_K d))) U-(fm L_n L_N L_E d (fun a => ∑ j ∈ range (c_nT-c_JT), L_cw (c_JT+j) d*L_om d (L_fa (c_JT+j) d) a) U+L_e0*fm L_n L_N L_E d (fun _ => 1) U+fm L_n L_N L_E d (L_ox d) U+((∑ j ∈ range (c_nT-c_JT), L_cw (c_JT+j) d*L_ep d (L_fa (c_JT+j) d))-0.0625)*dot (tot L_N) U U) := by
      unfold L_K2; rw [on_sub hd,L_Dm,on_DM hd,← fm_mul,← fm_add,← fm_add]; /-> ⊢ … - (fm L_n L_N L_E d (L_Om 1 d) U + L_Oe 1 d * dot (tot L_N) U U) = quad (tot L_N) (kr L_N L_N (on d (L_K d))) U - (fm L_n L_N L_E d (fun a => … + L_e0 * 1 + L_ox d a) U + …) -/ rfl
    --> k : ∀ d < 3, quad (tot L_N) (kr L_N L_N (on d (L_K2 d))) U = quad (tot L_N) (kr L_N L_N (on d (L_K d))) U - (fm L_n L_N L_E d (fun a => ∑ j ∈ range (c_nT - c_JT), L_cw (c_JT + j) d * L_om d (L_fa (c_JT + j) d) a) U + L_e0 * fm L_n L_N L_E d (fun x => 1) U + fm L_n L_N L_E d (L_ox d) U + (∑ j ∈ range (c_nT - c_JT), L_cw (c_JT + j) d * L_ep d (L_fa (c_JT + j) d) - 625e-4) * dot (tot L_N) U U)
    have s := sum_range_add (L_sl U) c_JT (c_nT-c_JT); rw [Nat.add_sub_cancel' jt] at s
    --> s : ∑ x ∈ range c_nT, L_sl U x = ∑ x ∈ range c_JT, L_sl U x + ∑ x ∈ range (c_nT - c_JT), L_sl U (c_JT + x)
    conv_lhs at s => simp only [L_sl,mul_sub,sum_sub_distrib]
    --> s : ∑ x ∈ range c_nT, L_net x * quad (tot L_N) (kr L_N L_N fun d => dg (L_gj x d)) U - ∑ x ∈ range c_nT, L_net x * quad (tot L_n) (kr L_n L_n (L_Gj x)) (L_cc U) = …
    rw [← L_cc] at r; simp only [s3,L_Ql,k 0 l0,k 1 l1,k 2 l2] at en t r ⊢; /-> r : L_e0 * (dot (tot L_N) U U - dot (tot L_n) (L_cc U) (L_cc U)) ≤ L_e0 * (fm L_n L_N L_E 0 (fun x => 1) U + fm L_n L_N L_E 1 (fun x => 1) U + fm L_n L_N L_E 2 (fun x => 1) U)  ⊢ (long) -/ linarith
  --> ⊢ ∀ j < 3 + c_JT, ∀ d < 3, Sy (Op j d)
  · intro j _ d _; simp only [Op]; split_ifs; /-> j : ℕ;  a✝¹ : j < 3 + c_JT;  d : ℕ;  a✝ : d < 3;  h✝ : j < 3  ⊢ Sy (on j (L_K2 j) d) -/ exacts [on_sy (L_K2_sy j) _ _,dg_sy _]
  --> ⊢ ∀ j < 3 + c_JT, ∀ d < 3, Sy (L_GG j d)
  · intro j hj d hd; by_cases h:j < 3; rw [L_GG0 h]; /-> j : ℕ;  hj : j < 3 + c_JT;  d : ℕ;  hd : d < 3;  h : j < 3  ⊢ Sy (on j (L_A j) d) -/ exact on_sy (L_A_sy j) _ _
    --> j : ℕ;  hj : j < 3 + c_JT;  d : ℕ;  hd : d < 3;  h : ¬j < 3
    obtain ⟨i,rfl⟩ := Nat.exists_eq_add_of_le (not_lt.1 h); rw [L_GG1]; /-> i : ℕ;  hj : 3 + i < 3 + c_JT;  h : ¬3 + i < 3  ⊢ Sy (L_Gj i d) -/ exact (L_sand C F (by omega) d hd).sy
  --> ⊢ ∀ (U : ℕ → ℝ), 0 ≤ ∑ j ∈ range (3 + c_JT), L_cj j * (quad (tot L_N) (kr L_N L_N (Op j)) U - quad (tot L_n) (kr L_n L_n (L_GG j)) (mv (tot L_N) (kr L_n L_N L_E) U))
  · intro U; rw [spl,add_comm]; refine (L_terms C F U c_JT (·) (by omega)).trans (add_le_add le_rfl ?_)
    --> U : ℕ → ℝ
    --> ⊢ ∑ d ∈ range 3, (fm L_n L_N L_E d (fun a => ∑ j ∈ range c_JT, L_cw j d * L_om d (L_fa j d) a) U + (∑ j ∈ range c_JT, L_cw j d * L_ep d (L_fa j d)) * dot (tot L_N) U U) ≤ ∑ d ∈ range 3, (quad (tot L_N) (kr L_N L_N (on d (L_K2 d))) U - quad (tot L_n) (kr L_n L_n (on d (L_A d))) (L_cc U))
    sl d hd
    --> d : ℕ;  hd : d < 3
    --> ⊢ fm L_n L_N L_E d (fun a => ∑ j ∈ range c_JT, L_cw j d * L_om d (L_fa j d) a) U + (∑ j ∈ range c_JT, L_cw j d * L_ep d (L_fa j d)) * dot (tot L_N) U U ≤ quad (tot L_N) (kr L_N L_N (on d (L_K2 d))) U - quad (tot L_n) (kr L_n L_n (on d (L_A d))) (L_cc U)
    have := kin3 O hd (K:=fun a b => L_K2 d a b-L_Dm 0 d a b) ⟨(F.2.2.2.2.2.2.2.2.2.2.1) d hd,L_A_sy d⟩ ⟨psd_congr ((F.2.2.2.2.2.2.2.2.2.2.2.1) d hd) fun a ha b hb => by
      --> a : ℕ;  ha : a < L_N d;  b : ℕ;  hb : b < L_N d
      --> ⊢ L_K1 d a b - L_D 0 d a b - ∑ k ∈ range (L_n d), L_E d k a * L_AE d b k = L_K2 d a b - L_Dm 0 d a b - lf (L_n d) (L_E d) (fun k l => L_A d k l) a b
      rw [L_K_eq ha hb,L_D_eq ha hb]; simp only [L_AE,lf,mul_sum,mul_assoc],((L_K2_sy d).sub DM_sy).sub ((L_A_sy d).lf _ _)⟩ U
    --> this : quad (tot L_n) (kr L_n L_n (on d fun k l => L_A d k l)) (mv (tot L_N) (kr L_n L_N L_E) U) ≤ quad (tot L_N) (kr L_N L_N (on d fun a b => L_K2 d a b - L_Dm 0 d a b)) U
    rw [on_sub hd,L_Dm,on_DM hd] at this; /-> this : … ≤ quad (tot L_N) (kr L_N L_N (on d (L_K2 d))) U - (fm L_n L_N L_E d (L_Om 0 d) U + L_Oe 0 d * dot (tot L_N) U U) -/ exact le_sub_comm.1 this
  --> ⊢ ∀ j < 3 + c_JT, ∀ (m d : ℕ), d < 3 → ∀ a < L_N d, L_OX d (L_oi j d) (L_xx m d) a = mv (L_N d) (Op j d) (L_OX d 1 (L_xx m d)) a
  · intro j _ m d hd a ha
    --> j : ℕ;  a✝ : j < 3 + c_JT;  m d : ℕ;  hd : d < 3;  a : ℕ;  ha : a < L_N d
    have x : L_xx m d<L_nx d := Nat.mod_lt _ ((F.2.2.2.2.2.2.2.2.2.2.2.2.2.2.2.2.1) d hd)
    by_cases h:j < 3
    --> h : j < 3
    · by_cases e:d=j
      --> e : d = j
      · subst e; simp [Op,h,on,L_oi,L_OX,ha,x,mv]; sc b hb; /-> a✝ : d < 3 + c_JT;  h : d < 3;  b : ℕ;  hb : b < L_N d  ⊢ L_K1 d a b * L_x d (L_xx m d) b = L_K2 d a b * L_x d (L_xx m d) b -/ rw [L_K_eq ha hb]
      --> e : ¬d = j
      · simp [Op,h,on,L_oi,e,mv_dl ha]
    --> h : ¬j < 3
    · simp [Op,h,L_oi,mv_dg ha,L_OX,L_gj]
  --> ⊢ ∀ (m I : ℕ), L_y m I = ∑ j ∈ range (3 + c_JT), L_cj j * (sp L_n (fun d => mv (L_N d) (L_E d) (L_OX d (L_oi j d) (L_xx m d))) I - sp L_n (fun d => mv (L_n d) (L_GG j d) (mv (L_N d) (L_E d) (L_OX d 1 (L_xx m d)))) I)
  · intro m I; rw [L_y,L_GX_e]; /-> m I : ℕ  ⊢ ∑ j ∈ range (3 + c_JT), L_cj j * (L_OC 0 (L_oi j 0) (L_xx m 0) (L_ix 0 I) * L_OC 1 (L_oi j 1) (L_xx m 1) (L_ix 1 I) * L_OC 2 (L_oi j 2) (L_xx m 2) (L_ix 2 I) - L_GXf 0 j m (L_ix 0 I) * L_GXf 1 j m (L_ix 1 I) * L_GXf 2 j m (L_ix 2 I)) = … -/ rfl
  · intro m k; simp only [L_S,L_s1,L_s2,L_lw,L_lf,f2,r2,L_GX_e,dot_sp]; /-> m k : ℕ  ⊢ (long) -/ rfl
lemma L_step {u:(Space → ℝ)} (hu:Test u) : quad (tot L_n) L_YY ((L_B F).cf u) ≤ ∫x,(L_B F).bx x*((L_es+L_s*chi x)*u x^2) := by
  obtain ⟨s1,s2,s3⟩ := (F.2.2.2.2.2.2.2.2.2.2.2.2.2.2.2.2.2.2.1)
  --> s1 : 0 < L_es;  s2 : 0 < L_es + L_s;  s3 : ∀ c < L_N 2, L_lo c ≤ L_hi c ∧ L_hi c ≤ L_N 1
  have O : ∀d < 3,Orth (L_n d) (L_N d) (L_E d) := (L_B F).O
  have p q : 0<L_es+L_mk (q/L_N 2) (q%L_N 2) := by unfold L_mk; /-> ⊢ 0 < L_es + if L_lo (q % L_N 2) ≤ q / L_N 2 ∧ q / L_N 2 < L_hi (q % L_N 2) then L_s else 0 -/ split_ifs <;> linarith
  refine (step3 (n:=L_n) (N:=L_N) (E:=L_E) (O 0 l0) (Y:=L_Y) p (step2 (N2:=L_N2) (V:=L_Wd) (fun a _ => p a) fun i hi j hj => ?_) ((L_B F).U u)).trans ?_
  --> i : ℕ;  hi : i < L_n 1 * L_n 2;  j : ℕ;  hj : j < L_n 1 * L_n 2
  --> ⊢ L_N2 i j = ∑ a ∈ range (L_N 1 * L_N 2), L_E 1 (i / L_n 2) (a / L_N 2) * L_E 2 (i % L_n 2) (a % L_N 2) * (1 / (L_es + L_mk (a / L_N 2) (a % L_N 2))) * (L_E 1 (j / L_n 2) (a / L_N 2) * L_E 2 (j % L_n 2) (a % L_N 2))
  · have cu b j k : L_cu b j k=∑ a ∈ range (b), L_E 1 j a*L_E 1 k a := by 
      induction b with
      --> ⊢ L_cu 0 j k = ∑ a ∈ range 0, L_E 1 j a * L_E 1 k a
      | zero => rw [L_cu]; /-> ⊢ (if 0 = 0 then 0 else L_cu (0 - 1) j k + L_E 1 j (0 - 1) * L_E 1 k (0 - 1)) = … -/ simp
      --> ih : L_cu b j k = ∑ a ∈ range b, L_E 1 j a * L_E 1 k a
      --> ⊢ L_cu (b + 1) j k = ∑ a ∈ range (b + 1), L_E 1 j a * L_E 1 k a
      | succ b ih => rw [L_cu]; /-> ⊢ (if b + 1 = 0 then 0 else L_cu (b + 1 - 1) j k + L_E 1 j (b + 1 - 1) * L_E 1 k (b + 1 - 1)) = … -/ simp [sum_range_succ,ih]
    have n2 : 0<L_n 2 := Nat.pos_of_ne_zero fun e => by simp [e] at hi
    rw [sum_range_div_mod _ _ fun b c => L_E 1 (i/L_n 2) b*L_E 2 (i%L_n 2) c*(1/(L_es+L_mk b c))*(L_E 1 (j/L_n 2) b*L_E 2 (j%L_n 2) c),sum_comm,L_N2,show c_dl=dl from rfl,← O 2 l2 _ (Nat.mod_lt _ n2) _ (Nat.mod_lt _ n2),mul_sum,sum_div,mul_sum,← sum_add_distrib]
    --> ⊢ ∑ x ∈ range (L_N 2), (dl (i / L_n 2) (j / L_n 2) * (L_E 2 (i % L_n 2) x * L_E 2 (j % L_n 2) x) / L_es + (1 / (L_es + L_s) - 1 / L_es) * if L_lo x = L_hi x then 0 else L_cy (i / L_n 2) (j / L_n 2) x * L_cz (i % L_n 2) (j % L_n 2) x) = ∑ y ∈ range (L_N 2), ∑ x ∈ range (L_N 1), L_E 1 (i / L_n 2) x * L_E 2 (i % L_n 2) y * (1 / (L_es + L_mk x y)) * (L_E 1 (j / L_n 2) x * L_E 2 (j % L_n 2) y)
    sc c hc; obtain ⟨a,b⟩ := s3 c hc
    --> c : ℕ;  hc : c < L_N 2;  a : L_lo c ≤ L_hi c;  b : L_hi c ≤ L_N 1
    --> ⊢ (dl (i / L_n 2) (j / L_n 2) * (L_E 2 (i % L_n 2) c * L_E 2 (j % L_n 2) c) / L_es + (1 / (L_es + L_s) - 1 / L_es) * if L_lo c = L_hi c then 0 else L_cy (i / L_n 2) (j / L_n 2) c * L_cz (i % L_n 2) (j % L_n 2) c) = ∑ x ∈ range (L_N 1), L_E 1 (i / L_n 2) x * L_E 2 (i % L_n 2) c * (1 / (L_es + L_mk x c)) * (L_E 1 (j / L_n 2) x * L_E 2 (j % L_n 2) c)
    rw [ite_eq_right_iff.2 (fun e => by simp [L_cy,e]),L_cy,cu,cu,← sum_Ico_eq_sub _ a,show Ico (L_lo c) (L_hi c)=(range (L_N 1)).filter fun b => L_lo c ≤ b∧b<L_hi c by ext; simp; omega,sum_filter,← O 1 l1 _ ((Nat.div_lt_iff_lt_mul n2).2 hi) _ ((Nat.div_lt_iff_lt_mul n2).2 hj)]
    --> ⊢ (∑ a ∈ range (L_N 1), L_E 1 (i / L_n 2) a * L_E 1 (j / L_n 2) a) * … / L_es + (1 / (L_es + L_s) - 1 / L_es) * ((∑ a ∈ range (L_N 1), if L_lo c ≤ a ∧ a < L_hi c then L_E 1 (i / L_n 2) a * L_E 1 (j / L_n 2) a else 0) * L_cz (i % L_n 2) (j % L_n 2) c) = …
    dist; sc b hb; unfold L_mk L_cz; /-> b : ℕ;  hb : b < L_N 1  ⊢ L_E 1 (i / L_n 2) b * L_E 1 (j / L_n 2) b * … / L_es + (1 / (L_es + L_s) - 1 / L_es) * ((if L_lo c ≤ b ∧ b < L_hi c then L_E 1 (i / L_n 2) b * L_E 1 (j / L_n 2) b else 0) * (L_E 2 (i % L_n 2) c * L_E 2 (j % L_n 2) c)) = L_E 1 (i / L_n 2) b * L_E 2 (i % L_n 2) c * (1 / (L_es + if L_lo c ≤ b ∧ b < L_hi c then L_s else 0)) * (L_E 1 (j / L_n 2) b * L_E 2 (j % L_n 2) c) -/ split_ifs <;> ring
  --> ⊢ ∑ m ∈ range (tot L_N), (L_es + L_mk (m % (L_N 1 * L_N 2) / L_N 2) (m % (L_N 1 * L_N 2) % L_N 2)) * (L_B F).U u m ^ 2 ≤ …
  have su := hu.rapid.slow
  --> su : Slow u
  rw [Gr.sum_int _ (by fun_prop)]; refine sum_le_sum fun m hm => ?_; rw [mem_range] at hm
  --> m : ℕ;  hm : m < tot L_N  ⊢ … ≤ ∫ (x : Space), (L_B F).cl m x * ((L_es + L_s * chi x) * u x ^ 2)
  refine (mul_le_mul_of_nonneg_left ((L_B F).jen hm su) (p _).le).trans ?_
  --> ⊢ … * ∫ (x : Space), (L_B F).cl m x * u x ^ 2 ≤ …
  rw [← integral_const_mul,← ix1,← ix2]; simp only [mul_left_comm _ (Gr.cl _ _ _)]
  --> ⊢ ∫ (a : Space), (L_B F).cl m a * ((L_es + L_mk (ix L_N 1 m) (ix L_N 2 m)) * u a ^ 2) ≤ …
  refine (L_B F).cl_le hm (by fun_prop) (by fun_prop) fun x hx => mul_le_mul_of_nonneg_right ?_ (sq_nonneg _)
  --> x : Space
  --> hx : ∀ (k : Fin 3), (L_B F).t (↑k) (ix (L_B F).N (↑k) m) ≤ x.ofLp k ∧ x.ofLp k < (L_B F).t (↑k) (ix (L_B F).N (↑k) m + 1)
  --> ⊢ L_es + L_mk (ix L_N 1 m) (ix L_N 2 m) ≤ L_es + L_s * chi x
  obtain ⟨y1,y2⟩ : L_t 1 (ix L_N 1 m) ≤ x 1∧x 1<L_t 1 (ix L_N 1 m+1) := hx 1
  obtain ⟨z1,z2⟩ : L_t 2 (ix L_N 2 m) ≤ x 2∧x 2<L_t 2 (ix L_N 2 m+1) := hx 2
  obtain ⟨a,b⟩ := (F.2.2.2.2.2.2.2.2.2.2.2.2.2.2.2.2.2.2.2.1) _ (ix_lt (n:=L_N) hm l1) _ (ix_lt (n:=L_N) hm l2)
  --> a : L_mk (ix L_N 1 m) (ix L_N 2 m) ≤ L_s ∨ L_t 2 (ix L_N 2 m + 1) ≤ -0.1835 ∨ 5.831116 < 3.442 * L_t 1 (ix L_N 1 m) + 2.01 * L_t 2 (ix L_N 2 m) ∨ 5.831116 < -3.442 * L_t 1 (ix L_N 1 m + 1) + 2.01 * L_t 2 (ix L_N 2 m)
  --> b : L_mk (ix L_N 1 m) (ix L_N 2 m) ≤ 0 ∨ -0.1835 ≤ L_t 2 (ix L_N 2 m) ∧ 3.442 * L_t 1 (ix L_N 1 m + 1) + 2.01 * L_t 2 (ix L_N 2 m + 1) ≤ 5.831116 ∧ -3.442 * L_t 1 (ix L_N 1 m) + 2.01 * L_t 2 (ix L_N 2 m + 1) ≤ 5.831116
  rcases chi_c x with ⟨e,r⟩|⟨e,r⟩ <;> rw [e] <;> rw [reg_iff] at r
  --> e : chi x = 1
  --> r : -0.1835 ≤ x.ofLp 2 ∧ 3.442 * x.ofLp 1 + 2.01 * x.ofLp 2 ≤ 5.831116 ∧ -3.442 * x.ofLp 1 + 2.01 * x.ofLp 2 ≤ 5.831116
  --> ⊢ L_es + L_mk (ix L_N 1 m) (ix L_N 2 m) ≤ L_es + L_s * 1
  · obtain ⟨_,_,_⟩ := r; /-> left✝¹ : -0.1835 ≤ x.ofLp 2;  left✝ : 3.442 * x.ofLp 1 + 2.01 * x.ofLp 2 ≤ 5.831116;  right✝ : -3.442 * x.ofLp 1 + 2.01 * x.ofLp 2 ≤ 5.831116 -/ rcases a with a|a|a|a <;> linarith
  --> e : chi x = 0
  --> r : ¬(-0.1835 ≤ x.ofLp 2 ∧ 3.442 * x.ofLp 1 + 2.01 * x.ofLp 2 ≤ 5.831116 ∧ -3.442 * x.ofLp 1 + 2.01 * x.ofLp 2 ≤ 5.831116)
  --> ⊢ L_es + L_mk (ix L_N 1 m) (ix L_N 2 m) ≤ L_es + L_s * 0
  · rcases b with b|⟨_,_,_⟩; linarith; /-> left✝¹ : -0.1835 ≤ L_t 2 (ix L_N 2 m);  left✝ : 3.442 * L_t 1 (ix L_N 1 m + 1) + 2.01 * L_t 2 (ix L_N 2 m + 1) ≤ 5.831116;  right✝ : -3.442 * L_t 1 (ix L_N 1 m) + 2.01 * L_t 2 (ix L_N 2 m + 1) ≤ 5.831116 -/ exact (r ⟨by linarith,by linarith,by linarith⟩).elim
def L_fS (s:ℕ) (x:Space) : ℝ := if c_box s=1 then (L_B F).bx x else 1
def L_Vh (x:Space) : ℝ := ∑ s ∈ range (c_nK), c_CK s*(L_fS F s x*((∑ j ∈ range (c_nT), L_ww s j*GT j x)-1/2))
lemma L_Vh_s : Slow (L_Vh F) := .sum _ fun s _ => ((Slow.ite (L_B F).bx_r.slow (.const 1)).mul ((Slow.sum _ fun _ h => (GT_s C h).const_mul _).sub (.const _))).const_mul _
lemma L_loc {u:(Space → ℝ)} (hu:Test u) : L_Ql ((L_B F).cf u)+quad (tot L_n) L_YY ((L_B F).cf u)+L_e0*(L_B F).rh u u-(L_es+L_e+0.1875)*(∫x,(L_B F).bx x*u x^2)+L_E1*(∫x,u x^2) ≤ (∫x,gradSq u x)/2+∫x,(L_Vh F x-Vn x+L_s*chi x)*u x^2 := by
  obtain ⟨t0,-,t1⟩ := (F.2.2.2.2.2.2.2.2.2.2.2.2.2.2.1); obtain ⟨x1,x2,m0,m1,x3,x4⟩ := (F.2.2.2.2.2.2.2.2.2.2.2.2.2.2.2.2.2.2.2.2.1)
  --> t0 : 0 ≤ L_th;  t1 : L_th + ∑ A ∈ range 4, c_Th A ≤ 1;  x1 : π / 6 < L_ch;  x2 : L_ch < π / 2
  --> m0 : 0 ≤ L_mu;  m1 : L_mu + ∑ A ∈ range 4, c_Th A * rexp (-c_B A * 1 ^ 2) ≤ 1
  --> x3 : L_e ≤ L_X0 - L_mu * L_cA;  x4 : L_e ≤ L_X0 + L_s + L_mu * (2 * L_ck ^ 2)
  have T0 A (h:A∈range 4) := ((C.2.2.2.2.2.2.2.2.1) A (mem_range.1 h)).2.2.2.1.le
  --> T0 : ∀ A ∈ range 4, 0 ≤ c_Th A
  have B0 A (h:A∈range 4) := ((C.2.2.2.2.2.2.2.2.1) A (mem_range.1 h)).2.1.le
  --> B0 : ∀ A ∈ range 4, 0 ≤ c_B A
  have h1 := L_disc C F ((L_B F).U u)
  --> h1 : L_Ql (L_cc ((L_B F).U u)) + L_e0 * (dot (tot L_N) ((L_B F).U u) ((L_B F).U u) - dot (tot L_n) (L_cc ((L_B F).U u)) (L_cc ((L_B F).U u))) - 0.1875 * dot (tot L_N) ((L_B F).U u) ((L_B F).U u) ≤ ∑ d ∈ range 3, quad (tot L_N) (kr L_N L_N (on d (L_K d))) ((L_B F).U u) + ∑ j ∈ range c_nT, L_net j * quad (tot L_N) (kr L_N L_N fun d => dg (L_gj j d)) ((L_B F).U u)
  have h2 := (L_B F).pot hu c_nT c_ta L_net c_tc L_ng L_e0 L_th t0 (fun j h => ((C.1) j h).2) (fun j h => L_sgn C F h) (F.2.2.2.2.2.2.2.2.2.2.2.2.2.2.2.1)
  --> h2 : ∑ j ∈ range c_nT, L_net j * quad (tot (L_B F).N) (kr (L_B F).N (L_B F).N fun d => dg ((L_B F).gb (L_ng j) (c_ta j) (c_tc j) d)) ((L_B F).U u) + L_e0 * ((∫ (x : Space), (L_B F).bx x * u x ^ 2) - dot (tot (L_B F).N) ((L_B F).U u) ((L_B F).U u)) ≤ (∑ j ∈ range c_nT, L_net j * ∫ (x : Space), (L_B F).bx x * (G3 (c_ta j) (c_tc j) x * u x ^ 2)) + L_th / 2 * ∫ (x : Space), (L_B F).bx x * gradSq u x
  let V (d:ℕ) (t:ℝ) := 1-L_th-∑ A ∈ range (4), c_Th A*ga (c_B A) (c_X A d) t
  have sV d : Slow (V d) := (Slow.const _).sub (.sum _ fun A h => (ga_slow (B0 A h) _).const_mul _)
  have h3 (d:Fin 3) : quad (tot L_N) (kr L_N L_N (on d (L_K d))) ((L_B F).U u) ≤ _ := (L_B F).kin hu d ((F.2.1) d d.2) (w:=L_kw d) (sV d)
    (fun t => by have := sum_le_sum fun A h => mul_le_of_le_one_right (T0 A h) (ga_le (B0 A h) (c_X A d) t); simp only [V]; linarith) ((F.2.2.2.2.2.2.2.2.2.2.2.2.1) d d.2)
    fun l _ t a b => sub_le_sub_left (sum_le_sum fun A h => mul_le_mul_of_nonneg_left (ga_M (B0 A h) a b _) (T0 A h)) _
  --> h3 : ∀ (d : Fin 3), quad (tot L_N) (kr L_N L_N (on (↑d) (L_K ↑d))) ((L_B F).U u) ≤ (∫ (x : Space), (L_B F).bx x * V (↑d) (x.ofLp d) * pd (unit d) u x ^ 2) / 2
  have h4 := L_step C F hu
  --> h4 : quad (tot L_n) L_YY ((L_B F).cf u) ≤ ∫ (x : Space), (L_B F).bx x * ((L_es + L_s * chi x) * u x ^ 2)
  have h5 := nucs C hu
  --> h5 : ∫ (x : Space), Vn x * u x ^ 2 ≤ (∫ (x : Space), Vb x * u x ^ 2) + ∫ (x : Space), (∑ A ∈ range 4, c_Th A * G3 (c_B A) (c_X A) x) / 2 * gradSq u x
  let T (t:ℝ) := L_mu*(1-iv (L_t 0 0) (L_t 0 (L_N 0)) t)
  have sT : Slow T := by simp only [T]; /-> ⊢ Slow fun t => L_mu * (1 - iv (L_t 0 0) (L_t 0 (L_N 0)) t) -/ fun_prop
  have h6 := conf sT (fun t => mul_nonneg m0 (sub_nonneg.2 (iv_le _ _ _))) hu x1 x2 (k:=L_ck) (A:=L_cA) rfl rfl
  --> h6 : ∫ (x : Space), T (x.ofLp 0) * ((L_cA + 2 * L_ck ^ 2) * chi x - L_cA) * u x ^ 2 ≤ (∫ (x : Space), T (x.ofLp 0) * gradSq u x) / 2
  have h7 := (L_B F).UU hu.rapid
  --> h7 : dot (tot (L_B F).N) ((L_B F).U u) ((L_B F).U u) ≤ ∫ (x : Space), (L_B F).bx x * u x ^ 2
  rw [sum_congr rfl (g:=fun j => L_net j*quad (tot L_N) (kr L_N L_N fun d => dg (L_gj j d)) ((L_B F).U u)) fun j hj => ?x] at h2
  case x => exact congrArg _ (kr_congr (n:=L_N) (fun d hd _ _ _ _ => by rw [L_gj_eq C F (mem_range.1 hj) hd]) _)
  --> h2 : ∑ j ∈ range c_nT, L_net j * quad (tot L_N) (kr L_N L_N fun d => dg (L_gj j d)) ((L_B F).U u) + … ≤ …
  have sN : Slow fun x => ∑ j ∈ range (c_nT), L_net j*GT j x := .sum _ fun _ h => (GT_s C h).const_mul _
  have sG : Slow fun x => ∑ A ∈ range (4), c_Th A*G3 (c_B A) (c_X A) x := .sum _ fun _ h => (GB_s C h).const_mul _
  have e2 : (∑ j ∈ range (c_nT), L_net j*∫x,(L_B F).bx x*(G3 (c_ta j) (c_tc j) x*u x^2))=∫x,(L_B F).bx x*(∑ j ∈ range (c_nT), L_net j*GT j x)*u x^2 := by
    simp only [← integral_const_mul]; rw [← integral_finsetSum]; ic x; dist; unfold GT; sc j hj; /-> x : Space;  j : ℕ;  hj : j < c_nT  ⊢ L_net j * ((L_B F).bx x * (G3 (c_ta j) (c_tc j) x * u x ^ 2)) = (L_B F).bx x * (L_net j * G3 (c_ta j) (c_tc j) x) * u x ^ 2 -/ ring
    --> ⊢ ∀ i ∈ range c_nT, Integrable (fun a => L_net i * ((L_B F).bx a * (G3 (c_ta i) (c_tc i) a * u a ^ 2))) volume
    exact fun j h => ((L_B F).bx_r.mul_slow ((GT_s C h).mul (hu.pow 2).rapid.slow)).integrable.const_mul _
  rw [e2] at h2
  --> h2 : … ≤ (∫ (x : Space), ((L_B F).bx x * ∑ j ∈ range c_nT, L_net j * GT j x) * u x ^ 2) + …
  have key x : (L_B F).bx x*(∑ j ∈ range (c_nT), L_net j*GT j x)*u x^2+L_th/2*((L_B F).bx x*gradSq u x)+(∑ d:Fin 3,(L_B F).bx x*V d (x d)*pd (unit d) u x^2)/2+(L_B F).bx x*((L_es+L_s*chi x)*u x^2)-(L_es+L_e)*((L_B F).bx x*u x^2)+L_E1*u x^2+Vb x*u x^2+(∑ A ∈ range (4), c_Th A*G3 (c_B A) (c_X A) x)/2*gradSq u x+T (x 0)*gradSq u x/2 ≤ gradSq u x/2+L_Vh F x*u x^2+L_s*chi x*u x^2+T (x 0)*((L_cA+2*L_ck^2)*chi x-L_cA)*u x^2 := by
    have g0 : 0 ≤ gradSq u x := by unfold gradSq; /-> ⊢ 0 ≤ ∑ k, pd (unit k) u x ^ 2 -/ positivity
    have vb : Vb x=(∑ A ∈ range (4), c_k A)+∑ j ∈ range (c_nT), L_cn j*GT j x := rfl
    obtain ⟨e,i⟩|⟨e,i⟩ : ((L_B F).bx x=1∧∀k:Fin 3,L_t k 0 ≤ x k∧x k<L_t k (L_N k))∨((L_B F).bx x=0∧¬∀k:Fin 3,L_t k 0 ≤ x k∧x k<L_t k (L_N k)) := cb_cases _ _ x
    · have t : T (x 0)=0 := by simp only [T,show iv (L_t 0 0) (L_t 0 (L_N 0)) (x 0)=1 from if_pos (i 0)]; /-> ⊢ L_mu * (1 - 1) = 0 -/ ring
      have v : L_Vh F x=(∑ j ∈ range (c_nT), L_net j*GT j x)+(∑ j ∈ range (c_nT), L_cn j*GT j x)-∑ s ∈ range (c_nK), c_CK s/2 := by
        simp only [L_Vh,L_fS,e,ite_self,one_mul,L_net,sub_mul,mul_sub,sum_sub_distrib,mul_sum,sum_mul,mul_assoc,mul_one_div]; rw [sum_comm]; /-> ⊢ ∑ y ∈ range c_nT, ∑ x_1 ∈ range c_nK, c_CK x_1 * (L_ww x_1 y * GT y x) - ∑ x ∈ range c_nK, c_CK x / 2 = ∑ x_1 ∈ range c_nT, ∑ x_2 ∈ range c_nK, c_CK x_2 * (L_ww x_2 x_1 * GT x_1 x) - ∑ x_1 ∈ range c_nT, L_cn x_1 * GT x_1 x + ∑ j ∈ range c_nT, L_cn j * GT j x - ∑ s ∈ range c_nK, c_CK s / 2 -/ ring
      have k : ∑ d:Fin 3,V d (x d)*pd (unit d) u x^2 ≤ (1-L_th-∑ A ∈ range (4), c_Th A*G3 (c_B A) (c_X A) x)*gradSq u x := by
        rw [gradSq,mul_sum]; /-> ⊢ … ≤ ∑ i, … * pd (unit i) u x ^ 2 -/ exact sum_le_sum fun d _ => mul_le_mul_of_nonneg_right (sub_le_sub_left (sum_le_sum fun A h => mul_le_mul_of_nonneg_left (G3_le (B0 A h) _ _ _) (T0 A h)) _) (sq_nonneg _)
      simp only [e,t,v,vb,L_E1,one_mul]; linarith only [k]
    have v : L_Vh F x=(∑ j ∈ range (c_nT), L_out j*GT j x)+(∑ j ∈ range (c_nT), L_cn j*GT j x)+((∑ s ∈ range (c_nK), if c_box s=1 then c_CK s/2 else 0)-∑ s ∈ range (c_nK), c_CK s/2) := by
      simp only [L_out,sub_mul,sum_sub_distrib,sub_add_cancel,sum_mul]; rw [sum_comm,← sum_sub_distrib,← sum_add_distrib,L_Vh]; sc s hs
      --> s : ℕ;  hs : s < c_nK
      --> ⊢ c_CK s * (L_fS F s x * (∑ j ∈ range c_nT, L_ww s j * GT j x - 1 / 2)) = ∑ x_1 ∈ range c_nT, (if c_box s = 1 then 0 else c_CK s * L_ww s x_1) * GT x_1 x + ((if c_box s = 1 then c_CK s / 2 else 0) - c_CK s / 2)
      rw [L_fS]; split_ifs; simp [e]; simp only [mul_assoc,← mul_sum]; /-> h✝ : ¬c_box s = 1  ⊢ c_CK s * (1 * …) = c_CK s * ∑ i ∈ range c_nT, L_ww s i * GT i x + (0 - c_CK s / 2) -/ ring
    have o : (∑ j ∈ range (c_nT), min 0 (L_out j)*exp (-c_ta j*L_ds j^2)) ≤ ∑ j ∈ range (c_nT), L_out j*GT j x := by
      sl j hj; /-> j : ℕ;  hj : j < c_nT  ⊢ min 0 (L_out j) * rexp (-c_ta j * L_ds j ^ 2) ≤ L_out j * GT j x -/ exact (mul_le_mul_of_nonpos_left (G3_out ((C.1) j hj).2.le ((F.2.2.2.2.2.2.2.2.2.2.2.2.2.2.2.2.2.2.2.2.2.1) j hj).1 ((F.2.2.2.2.2.2.2.2.2.2.2.2.2.2.2.2.2.2.2.2.2.1) j hj).2 i) (min_le_left _ _)).trans (mul_le_mul_of_nonneg_right (min_le_right _ _) (G3_pos _ _ _).le)
    have k := sum_le_sum fun A h => mul_le_mul_of_nonneg_left (G3_out (B0 A h) zero_le_one ((F.2.2.2.2.2.2.2.2.2.2.2.2.2.2.2.2.2.2.2.2.2.2.1) A (mem_range.1 h)) i) (T0 A h)
    --> k : ∑ i ∈ range 4, c_Th i * G3 (c_B i) (c_X i) x ≤ ∑ i ∈ range 4, c_Th i * rexp (-c_B i * 1 ^ 2)
    have tl : T (x 0) ≤ L_mu := mul_le_of_le_one_right m0 (sub_le_self _ (iv_nn _ _ _))
    have w : L_e ≤ L_X0+L_s*chi x+T (x 0)*((L_cA+2*L_ck^2)*chi x-L_cA) := by
      rcases chi_c x with ⟨c,r⟩|⟨c,-⟩ <;> rw [c]
      --> c : chi x = 1;  r : x ∈ region
      --> ⊢ L_e ≤ L_X0 + L_s * 1 + T (x.ofLp 0) * ((L_cA + 2 * L_ck ^ 2) * 1 - L_cA)
      · obtain ⟨r1,r2,r3⟩ := (reg_iff x).1 r
        --> r1 : -0.1835 ≤ x.ofLp 2;  r2 : 3.442 * x.ofLp 1 + 2.01 * x.ofLp 2 ≤ 5.831116
        --> r3 : -3.442 * x.ofLp 1 + 2.01 * x.ofLp 2 ≤ 5.831116
        have : iv (L_t 0 0) (L_t 0 (L_N 0)) (x 0)=0 := if_neg fun q => i fun k => by
          --> q : L_t 0 0 ≤ x.ofLp 0 ∧ x.ofLp 0 < L_t 0 (L_N 0);  k : Fin 3
          --> ⊢ L_t (↑k) 0 ≤ x.ofLp k ∧ x.ofLp k < L_t (↑k) (L_N ↑k)
          obtain ⟨a,b⟩ := (F.2.2.2.2.2.2.2.2.2.2.2.2.2.2.2.2.2.2.2.2.2.2.2.1) k k.2; fin_cases k; /-> k : ∑ i ∈ range 4, c_Th i * G3 (c_B i) (c_X i) x ≤ ∑ i ∈ range 4, c_Th i * rexp (-c_B i * 1 ^ 2);  a : L_t (↑((fun i => i) ⟨0, ⋯⟩)) 0 ≤ -3;  b : 3 ≤ L_t (↑((fun i => i) ⟨0, ⋯⟩)) (L_N ↑((fun i => i) ⟨0, ⋯⟩))  ⊢ L_t (↑((fun i => i) ⟨0, ⋯⟩)) 0 ≤ x.ofLp ((fun i => i) ⟨0, ⋯⟩) ∧ x.ofLp ((fun i => i) ⟨0, ⋯⟩) < L_t (↑((fun i => i) ⟨0, ⋯⟩)) (L_N ↑((fun i => i) ⟨0, ⋯⟩)) -/ exact q
          --> k : ∑ i ∈ range 4, c_Th i * G3 (c_B i) (c_X i) x ≤ ∑ i ∈ range 4, c_Th i * rexp (-c_B i * 1 ^ 2)
          --> a : L_t (↑((fun i => i) ⟨1, ⋯⟩)) 0 ≤ -3
          --> b : 3 ≤ L_t (↑((fun i => i) ⟨1, ⋯⟩)) (L_N ↑((fun i => i) ⟨1, ⋯⟩))
          --> ⊢ L_t (↑((fun i => i) ⟨1, ⋯⟩)) 0 ≤ x.ofLp ((fun i => i) ⟨1, ⋯⟩) ∧ x.ofLp ((fun i => i) ⟨1, ⋯⟩) < L_t (↑((fun i => i) ⟨1, ⋯⟩)) (L_N ↑((fun i => i) ⟨1, ⋯⟩))
          all_goals simp at a b ⊢; constructor <;> linarith only [a,b,r1,r2,r3]
        simp only [T,this]; /-> ⊢ L_e ≤ L_X0 + L_s * 1 + L_mu * (1 - 0) * ((L_cA + 2 * L_ck ^ 2) * 1 - L_cA) -/ linarith only [x4]
      --> c : chi x = 0  ⊢ L_e ≤ L_X0 + L_s * 0 + T (x.ofLp 0) * ((L_cA + 2 * L_ck ^ 2) * 0 - L_cA)
      · linarith only [x3,mul_le_mul_of_nonneg_right tl (show 0 ≤ L_cA by unfold L_cA; /-> ⊢ 0 ≤ L_ck ^ 2 * (sin L_ch / cos L_ch - sin (π / 2 - 2 * L_ch) / cos (π / 2 - 2 * L_ch)) ^ 2 / 2 -/ positivity)]
    simp only [e,v,vb,L_E1,zero_mul,sum_const_zero]; rw [L_X0] at w
    --> w : L_e ≤ (∑ j ∈ range c_nT, min 0 (L_out j) * rexp (-c_ta j * L_ds j ^ 2) + ∑ s ∈ range c_nK, if c_box s = 1 then c_CK s / 2 else 0) + L_s * chi x + …
    --> ⊢ (long)
    linear_combination u x^2*(w+o)+gradSq u x/2*(k+tl+m1)
  have e3 : ∫x,(L_Vh F x-Vn x+L_s*chi x)*u x^2=(∫x,L_Vh F x*u x^2)-(∫x,Vn x*u x^2)+∫x,L_s*chi x*u x^2 := by
    have := L_Vh_s C F; simp only [add_mul,sub_mul]; /-> this : Slow (L_Vh F)  ⊢ ∫ (x : Space), L_Vh F x * u x ^ 2 - Vn x * u x ^ 2 + L_s * chi x * u x ^ 2 = … -/ isp
  have s1 := L_Vh_s C F; have s2 := Vb_s C
  --> s1 : Slow (L_Vh F);  s2 : Slow Vb
  have h8 := sum_le_sum (s:=univ) fun d _ => h3 d
  --> h8 : ∑ i, quad (tot L_N) (kr L_N L_N (on (↑i) (L_K ↑i))) ((L_B F).U u) ≤ ∑ i, (∫ (x : Space), (L_B F).bx x * V (↑i) (x.ofLp i) * pd (unit i) u x ^ 2) / 2
  rw [← sum_range fun d => quad (tot L_N) (kr L_N L_N (on d (L_K d))) ((L_B F).U u),← sum_div] at h8
  --> h8 : ∑ i ∈ range 3, quad (tot L_N) (kr L_N L_N (on i (L_K i))) ((L_B F).U u) ≤ (∑ i, ∫ (x : Space), …) / 2
  clear_value T V
  obtain ⟨N1,hN⟩ : ∃N1:(Space → ℝ),∀x,(∑ j ∈ range (c_nT), L_net j*GT j x)=N1 x := ⟨_,fun _ => rfl⟩
  obtain ⟨G1,hG⟩ : ∃G1:(Space → ℝ),∀x,(∑ A ∈ range (4), c_Th A*G3 (c_B A) (c_X A) x)=G1 x := ⟨_,fun _ => rfl⟩
  simp only [hN,hG] at key sN sG h2 h5
  --> key : ∀ (x : Space), (L_B F).bx x * N1 x * u x ^ 2 + … + (∑ x_1, (L_B F).bx x * V (↑x_1) (x.ofLp x_1) * pd (unit x_1) u x ^ 2) / 2 + … - … + L_E1 * u x ^ 2 + Vb x * u x ^ 2 + G1 x / 2 * gradSq u x + T (x.ofLp 0) * gradSq u x / 2 ≤ …
  --> sN : Slow fun x => N1 x;  sG : Slow fun x => G1 x
  --> h2 : … ≤ (∫ (x : Space), (L_B F).bx x * N1 x * u x ^ 2) + …
  --> h5 : ∫ (x : Space), Vn x * u x ^ 2 ≤ (∫ (x : Space), Vb x * u x ^ 2) + ∫ (x : Space), G1 x / 2 * gradSq u x
  obtain ⟨V1,hV⟩ : ∃V1:Fin 3 → (Space → ℝ),∀(d:Fin 3) (x:Space),V d (x d)=V1 d x := ⟨_,fun _ _ => rfl⟩
  obtain ⟨T1,hT⟩ : ∃T1:(Space → ℝ),∀x:Space,T (x 0)=T1 x := ⟨_,fun _ => rfl⟩
  have s3 (d:Fin 3) := slow_co (sV d) d; have s4 := slow_co sT 0
  --> s3 : ∀ (d : Fin 3), Slow fun x => V (↑d) (x.ofLp d);  s4 : Slow fun x => T (x.ofLp 0)
  simp only [hV,hT] at key s3 s4 h8 h6
  --> key : ∀ (x : Space), … + (∑ x_1, (L_B F).bx x * V1 x_1 x * pd (unit x_1) u x ^ 2) / 2 + … - … + L_E1 * u x ^ 2 + Vb x * u x ^ 2 + G1 x / 2 * gradSq u x + T1 x * gradSq u x / 2 ≤ … + T1 x * … * u x ^ 2
  --> s3 : ∀ (d : Fin 3), Slow fun x => V1 d x;  s4 : Slow fun x => T1 x
  --> h8 : … ≤ (∑ x, ∫ (x_1 : Space), (L_B F).bx x_1 * V1 x x_1 * pd (unit x) u x_1 ^ 2) / 2
  --> h6 : ∫ (x : Space), T1 x * … * u x ^ 2 ≤ (∫ (x : Space), T1 x * gradSq u x) / 2
  have := integral_mono (μ:=volume) (by fun_prop) (by fun_prop) key
  isp at this
  have e4 : (L_B F).rh u u=(∫x,(L_B F).bx x*u x^2)-dot (tot L_n) ((L_B F).cf u) ((L_B F).cf u) := by simp only [sq]; /-> ⊢ (L_B F).rh u u = (∫ (x : Space), (L_B F).bx x * (u x * u x)) - dot (tot L_n) ((L_B F).cf u) ((L_B F).cf u) -/ rfl
  rw [show L_cc ((L_B F).U u)=(L_B F).cf u from rfl] at h1; rw [show (L_B F).N=L_N from rfl] at h2 h7
  --> h1 : L_Ql ((L_B F).cf u) + L_e0 * (… - dot (tot L_n) ((L_B F).cf u) ((L_B F).cf u)) - … ≤ …
  --> h7 : dot (tot L_N) ((L_B F).U u) ((L_B F).U u) ≤ ∫ (x : Space), (L_B F).bx x * u x ^ 2
  --> h2 : … + L_e0 * (… - dot (tot L_N) ((L_B F).U u) ((L_B F).U u)) ≤ …
  rw [e3,e4]; /-> ⊢ (… + L_e0 * ((∫ (x : Space), (L_B F).bx x * u x ^ 2) - dot (tot L_n) ((L_B F).cf u) ((L_B F).cf u)) - …) + L_E1 * ∫ (x : Space), u x ^ 2 ≤ (∫ (x : Space), gradSq u x) / 2 + (((∫ (x : Space), L_Vh F x * u x ^ 2) - ∫ (x : Space), Vn x * u x ^ 2) + ∫ (x : Space), L_s * chi x * u x ^ 2) -/ linarith only [this,h1,h2,h4,h5,h6,h7,h8]

end W
end
end

-- Module LB
section
noncomputable section
open Finset QM Real
open Numerics hiding erf
set_option maxHeartbeats 1000000
namespace W
def L_dt (v c:Ve) := dot (tot L_n) v c
def L_QV (c:Ve) (a:ℕ) := ∑ w ∈ range (2), ∑ i ∈ range (3), L_dt (L_VV a w i) c*L_dt (L_VB a w i) c
def L_QS (c:Ve) (k:ℕ) := ∑ w ∈ range (2), L_dt (L_SA k w) c*L_dt (L_SB k w) c
def L_f1d (a d:ℕ) (t:ℝ) := ∑ l ∈ range (14), c_FL (L_fs a+9) (L_fi a d) l*ga (c_AK (L_fs a+9)) (c_FZ (L_fs a+9) l) t
def L_g1 (k d:ℕ) (t:ℝ) := L_nu k d*ga (c_sa k) (c_sc k d) t
variable (C:Co.Facts) (F:LN.Facts)
include C F
lemma L_low (c:Ve) : quad (tot L_n) L_LM c-L_LE 1*dot (tot L_n) c c ≤ (∑ a ∈ range (L_nA), L_QV c a)+((∑ k ∈ range (c_nS), L_QS c k)+((∑ r ∈ range (L_nR), dot (tot L_n) (L_yv r) c^2)+∑ r ∈ range (L_nH), L_dt (L_Hv r) c^2)) := by
  have e : L_LM=fun I J => ∑ t ∈ range (L_nL), L_LR 0 t I*L_LR 1 t J := by
    ext I J
    --> I J : ℕ  ⊢ L_LM I J = ∑ t ∈ range L_nL, L_LR 0 t I * L_LR 1 t J
    have k : L_LD ((0*L_T+I)*L_H2) ((1*L_T+J)*L_H2)=∑ t ∈ range (L_nL), L_LN 0 I t*L_LN 1 J t := by
      rw [(F.2.2.2.2.2.2.2.2.2.2.2.2.2.2.2.2.2.2.2.2.2.2.2.2.2.2.2.2.2.2.2.2.1)]; symm
      --> ⊢ ∑ t ∈ range (L_H2 * 2), L_LN 0 I t * L_LN 1 J t = L_LD ((0 * L_T + I) * L_H2) ((1 * L_T + J) * L_H2)
      refine (sum_range_div_mod L_H2 2 fun h r => (if r=0 then L_LP ((0*L_T+I)*L_H2+h)%4294967296 else L_LP ((0*L_T+I)*L_H2+h)/4294967296)*(if r=0 then L_LP ((1*L_T+J)*L_H2+h)%4294967296 else L_LP ((1*L_T+J)*L_H2+h)/4294967296)).trans ?_
      --> ⊢ (∑ i ∈ range L_H2, ∑ j ∈ range 2, (if j = 0 then L_LP ((0 * L_T + I) * L_H2 + i) % 4294967296 else L_LP ((0 * L_T + I) * L_H2 + i) / 4294967296) * if j = 0 then L_LP ((1 * L_T + J) * L_H2 + i) % 4294967296 else L_LP ((1 * L_T + J) * L_H2 + i) / 4294967296) = …
      rw [L_LD]; sc t ht; /-> t : ℕ;  ht : t < L_H2  ⊢ (∑ j ∈ range 2, (if j = 0 then L_LP ((0 * L_T + I) * L_H2 + t) % 4294967296 else L_LP ((0 * L_T + I) * L_H2 + t) / 4294967296) * if j = 0 then L_LP ((1 * L_T + J) * L_H2 + t) % 4294967296 else L_LP ((1 * L_T + J) * L_H2 + t) / 4294967296) = L_pr (L_LP ((0 * L_T + I) * L_H2 + t)) (L_LP ((1 * L_T + J) * L_H2 + t)) -/ simp only [sum_range_succ,sum_range_zero,if_true,one_ne_zero,if_false,L_pr,zero_add]
    simp only [L_LM,k,L_LS,L_LO,L_LR]; push_cast; dist; sc t ht; /-> t : ℕ;  ht : t < L_nL  ⊢ (↑(L_LN 0 I t) * ↑(L_LN 1 J t) - ↑(L_off t) * ↑(L_LN 0 I t) - ↑(L_off t) * ↑(L_LN 1 J t) + ↑(L_off t) ^ 2) / L_oc ^ 2 = (↑(L_LN 0 I t) - ↑(L_off t)) / L_oc * ((↑(L_LN 1 J t) - ↑(L_off t)) / L_oc) -/ ring
  trans ∑ t ∈ range (L_nL), L_dt (L_L1 0 t) c*L_dt (L_L1 1 t) c
  --> ⊢ quad (tot L_n) L_LM c - L_LE 1 * dot (tot L_n) c c ≤ ∑ t ∈ range L_nL, L_dt (L_L1 0 t) c * L_dt (L_L1 1 t) c
  · rw [e,quad_sum,L_LE,mul_one,sum_mul,← sum_sub_distrib]; sl t ht; rw [quad_outer]
    --> t : ℕ;  ht : t < L_nL
    --> ⊢ (∑ i ∈ range (tot L_n), L_LR 0 t i * c i) * ∑ i ∈ range (tot L_n), L_LR 1 t i * c i - (√(∑ I ∈ range L_T, L_LR 0 t I ^ 2) * √(∑ I ∈ range L_T, (L_L 1 t I - L_LR 1 t I) ^ 2) + √(∑ I ∈ range L_T, (L_L 0 t I - L_LR 0 t I) ^ 2) * √(∑ I ∈ range L_T, L_L 1 t I ^ 2)) * dot (tot L_n) c c ≤ …
    refine (rnd (tot L_n) (L_L 0 t) (L_L 1 t) (L_LR 0 t) (L_LR 1 t) c).trans_eq ?_
    --> ⊢ dot (tot L_n) (L_L 0 t) c * dot (tot L_n) (L_L 1 t) c = L_dt (L_L1 0 t) c * L_dt (L_L1 1 t) c
    rw [show L_L 0 t=fun I => L_sc t*L_L1 0 t I from rfl,show L_L 1 t=fun I => L_L1 1 t I/L_sc t from rfl,dot_mul,dot_div,L_dt,L_dt]; have := (F.2.2.2.2.2.2.2.2.2.2.2.2.2.2.2.2.2.2.2.2.2.2.2.2.2.2.2.2.2.2.2.1) t ht; /-> this : 0 < L_sc t  ⊢ L_sc t * dot (tot L_n) (L_L1 0 t) c * (dot (tot L_n) (L_L1 1 t) c / L_sc t) = dot (tot L_n) (L_L1 0 t) c * dot (tot L_n) (L_L1 1 t) c -/ field_simp
  --> ⊢ ∑ t ∈ range L_nL, L_dt (L_L1 0 t) c * L_dt (L_L1 1 t) c ≤ …
  apply le_of_eq; simp only [L_QV,L_QS]
  --> ⊢ … = ∑ a ∈ range L_nA, ∑ w ∈ range 2, ∑ i ∈ range 3, L_dt (L_VV a w i) c * L_dt (L_VB a w i) c + (∑ k ∈ range c_nS, ∑ w ∈ range 2, L_dt (L_SA k w) c * L_dt (L_SB k w) c + …)
  rw [← sum_range_div_mod L_nA 2,← sum_range_div_mod _ 3,← sum_range_div_mod c_nS 2,← sum_cat L_nR L_nH (fun t => L_dt (L_L3 t) c*L_dt (L_L3 t) c),← sum_cat (c_nS*2) _ fun t => L_dt (L_L2 0 t) c*L_dt (L_L2 1 t) c]
  --> ⊢ … = ∑ p ∈ range (L_nA * 2 * 3), L_dt (L_VV (p / 3 / 2) (p / 3 % 2) (p % 3)) c * L_dt (L_VB (p / 3 / 2) (p / 3 % 2) (p % 3)) c + ∑ t ∈ range (c_nS * 2 + (L_nR + L_nH)), L_dt (L_L2 0 t) c * L_dt (L_L2 1 t) c
  refine sum_cat _ _ _ _ _ ?_ ?_
  --> ⊢ ∀ t < L_nA * 2 * 3, … = L_dt (L_VV (t / 3 / 2) (t / 3 % 2) (t % 3)) c * L_dt (L_VB (t / 3 / 2) (t / 3 % 2) (t % 3)) c
  all_goals intros; simp +unfoldPartialApp [L_L1,L_L2,L_L3,L_dt,sq, *]
lemma L_mat (c:Ve) : quad (tot L_n) L_M c ≤ L_Ql c+quad (tot L_n) L_YY c-(L_es+L_e+0.1875)*dot (tot L_n) c c+(∑ a ∈ range (L_nA), L_QV c a)+(∑ k ∈ range (c_nS), L_QS c k)+∑ r ∈ range (L_nH), L_dt (L_Hv r) c^2 := by
  have e : L_PM=fun I J => ∑ j ∈ range (c_nT), L_net j*kr L_n L_n (L_Gj j) I J := by
    ext I J; simp only [L_PM,L_YZ,L_G0,mul_sum]; rw [sum_comm]; sc j hj; simp [((F.2.2.2.2.2.2.2.2.1) j hj 0 l0).1,kr,L_Gj,ix0,ix1,ix2,L_Q]; /-> I J j : ℕ;  hj : j < c_nT  ⊢ L_G 0 (L_fa j 0) (I / (L_n 1 * L_n 2)) (J / (L_n 1 * L_n 2)) * (L_net j * L_G 1 (L_fa j 1) (I % (L_n 1 * L_n 2) / L_n 2) (J % (L_n 1 * L_n 2) / L_n 2) * L_G 2 (L_fa j 2) (I % L_n 2) (J % L_n 2)) = L_net j * (L_G 0 (L_fa j 0) (I / (L_n 1 * L_n 2)) (J / (L_n 1 * L_n 2)) * L_G 1 (L_fa j 1) (I % (L_n 1 * L_n 2) / L_n 2) (J % (L_n 1 * L_n 2) / L_n 2) * L_G 2 (L_fa j 2) (I % L_n 2) (J % L_n 2)) -/ ring
  have sy : Sy L_PM := fun I J => by rw [e]; dsimp only; sc j hj; /-> I J j : ℕ;  hj : j < c_nT  ⊢ L_net j * kr L_n L_n (L_Gj j) I J = L_net j * kr L_n L_n (L_Gj j) J I -/ rw [kr_sy fun d hd => (L_sand C F hj d hd).sy]
  have ke I J : L_KE I J=∑ j ∈ range (3), kr L_n L_n (L_GG j) I J := by
    unfold L_KE; split_ifs with h; /-> h : L_ix 1 I = L_ix 1 J ∨ L_ix 2 I = L_ix 2 J  ⊢ ∑ j ∈ range 3, L_GG j 0 (L_ix 0 I) (L_ix 0 J) * L_GG j 1 (L_ix 1 I) (L_ix 1 J) * L_GG j 2 (L_ix 2 I) (L_ix 2 J) = … -/ rfl
    --> h : ¬(L_ix 1 I = L_ix 1 J ∨ L_ix 2 I = L_ix 2 J)  ⊢ 0 = ∑ j ∈ range 3, kr L_n L_n (L_GG j) I J
    obtain ⟨a,b⟩ : ¬ix L_n 1 I=ix L_n 1 J∧¬ix L_n 2 I=ix L_n 2 J := not_or.1 h
    simp [s3,kr,L_GG,c_dl,a,b]
  have m : L_M=fun I J => (if I < J then 0 else if I=J then L_PM I J else 2*L_PM I J)+(∑ j ∈ range (3), kr L_n L_n (L_GG j) I J)+L_YY I J+L_LM I J-(L_es+L_e+0.1875+L_LE 1)*dl I J := by simp only [← ke]; /-> ⊢ L_M = fun I J => … + L_KE I J + L_YY I J + L_LM I J - … -/ rfl
  rw [m,quad_sub,quad_add,quad_add,quad_add,quad_tri sy,e,quad_sum,quad_sum]
  --> ⊢ ∑ a ∈ range c_nT, quad (tot L_n) (fun I J => L_net a * kr L_n L_n (L_Gj a) I J) c + ∑ a ∈ range 3, quad (tot L_n) (kr L_n L_n (L_GG a)) c + quad (tot L_n) L_YY c + quad (tot L_n) L_LM c - quad (tot L_n) (fun I J => (L_es + L_e + 0.1875 + L_LE 1) * dl I J) c ≤ …
  simp only [quad_mul,quad_dl,L_Ql,s3,L_GG0 l0,L_GG0 l1,L_GG0 l2]; linarith [L_low C F c]
lemma L_pos {u:(Space → ℝ)} (hu:Test u) : 0 ≤ ∑ σ ∈ range (4), quad (tot L_n) L_M ((L_B F).cf (rf σ u)) := by
  refine (L_B F).blocks hu.rapid L_M (F.2.2.2.2.2.2.1) (psd_congr (psd_of_blocks (n:=L_T) (F.2.2.2.2.2.2.2.2.2.2.2.2.2.2.2.2.2.2.2.2.2.2.2.2.2.2.2.2.2.2.2.2.2.2.2.1) L_bl L_bp fun I h => ⟨((F.2.2.2.2.2.2.2.2.2.2.2.2.2.2.2.2.2.2.2.2.2.2.2.2.2.2.2.2.2.2.2.2.2.1) I h).1,((F.2.2.2.2.2.2.2.2.2.2.2.2.2.2.2.2.2.2.2.2.2.2.2.2.2.2.2.2.2.2.2.2.2.1) I h).2.1⟩) fun I hI J hJ => ?_)
  --> I : ℕ;  hI : I < tot (L_B F).n;  J : ℕ;  hJ : J < tot (L_B F).n
  --> ⊢ (if L_bl I = L_bl J then L_M (L_bi (L_bl I) (L_bp I)) (L_bi (L_bl I) (L_bp J)) else 0) = if 2 * (L_B F).par 0 (ix (L_B F).n 0 I) + (L_B F).par 1 (ix (L_B F).n 1 I) = 2 * (L_B F).par 0 (ix (L_B F).n 0 J) + (L_B F).par 1 (ix (L_B F).n 1 J) then L_M I J else 0
  show _=if L_bl I=L_bl J then _ else _
  --> ⊢ … = if L_bl I = L_bl J then L_M I J else 0
  split_ifs with e; rw [((F.2.2.2.2.2.2.2.2.2.2.2.2.2.2.2.2.2.2.2.2.2.2.2.2.2.2.2.2.2.2.2.2.2.1) I hI).2.2,e,((F.2.2.2.2.2.2.2.2.2.2.2.2.2.2.2.2.2.2.2.2.2.2.2.2.2.2.2.2.2.2.2.2.2.1) J hJ).2.2]; /-> e : ¬L_bl I = L_bl J  ⊢ 0 = 0 -/ rfl
def L_gf (a:ℕ) : (Space → ℝ) := fun x => (L_B F).bx x*S3 (L_f1d a) x
def L_us' (k:ℕ) : (Space → ℝ) := fun x => if k < c_nS then (L_B F).bx x*S3 (L_g1 k) x else 0
lemma L_us_e {k} (h:k < c_nS) : L_us' F k=fun x => (L_B F).bx x*S3 (L_g1 k) x := by ext; /-> x✝ : Space  ⊢ L_us' F k x✝ = (L_B F).bx x✝ * S3 (L_g1 k) x✝ -/ exact if_pos h
lemma L_gf_r {a} (h:a<L_nA) : Rapid (L_gf F a) := (L_B F).bx_r.mul_slow (S3_slow fun _ => .sum _ fun _ _ => (ga_slow ((C.2.2.1) _ ((F.2.2.2.2.2.2.2.2.2.2.2.2.2.2.2.2.2.2.2.2.2.2.2.2.2.1) a h).1).2.le _).const_mul _)
lemma L_us_r (k) : Rapid (L_us' F k) := by
  unfold L_us'; split_ifs with h; /-> h : k < c_nS  ⊢ Rapid fun x => (L_B F).bx x * S3 (L_g1 k) x -/ exacts [(L_B F).bx_r.mul_slow (S3_slow fun _ => (ga_slow ((C.2.2.2.2.2.2.2.2.2.2.1) k h).1.le _).const_mul _),.zero]
def L_OV (a:ℕ) (u:(Space → ℝ)) := VO 3 (L_ve a) (L_pp a 0) (L_pp a 1) (fun i => ip ((L_B F).TF (L_VV a 0 i)) u) (fun i => ip ((L_B F).TF (L_VV a 1 i)) u) (fun i => ip (fun y => L_gf F a y*(L_B F).TF (L_VV a 0 i) y) u) fun i => ip (fun y => L_gf F a y*(L_B F).TF (L_VV a 1 i) y) u
lemma L_var {a} (h:a<L_nA) {u:(Space → ℝ)} (hu:Rapid u) : L_QV ((L_B F).cf u) a-L_vc a*(∑ w ∈ range (2), ∑ i ∈ range (3), L_vh a w i)*(L_B F).rh u u ≤ L_vc a*L_OV F a u := by
  obtain ⟨f1,-,-,f4⟩ := (F.2.2.2.2.2.2.2.2.2.2.2.2.2.2.2.2.2.2.2.2.2.2.2.2.2.1) a h; obtain ⟨c0,a0⟩ := (C.2.2.1) _ f1
  --> f1 : L_fs a + 9 < c_nK;  f4 : ∀ w < 2, ∀ i < 3, 0 < L_vh a w i;  c0 : 0 ≤ c_CK (L_fs a + 9)
  --> a0 : 0 < c_AK (L_fs a + 9)
  have sg : Slow (S3 (L_f1d a)) := S3_slow fun _ => .sum _ fun _ _ => (ga_slow a0.le _).const_mul _
  have k w (hw:w < 2) i (hi:i < 3) (z:ℝ) : 2*z*dot (tot L_n) (L_GV a w i) ((L_B F).cf u)-L_la a w i/L_vh a w i*z^2-L_vh a w i*(L_B F).rh u u ≤ 2*z*ip (fun y => L_gf F a y*(L_B F).TF (L_VV a w i) y) u := by
    have e v y : L_gf F a y*(L_B F).TF v y=S3 (L_f1d a) y*(L_B F).TF v y := by rw [L_gf,mul_right_comm,(L_B F).TF_in,mul_comm]
    have c1 : (L_B F).cf (fun y => S3 (L_f1d a) y*(L_B F).TF (L_VV a w i) y)=L_GV a w i := by
      rw [(L_B F).cf_g _ _ (fun d => L_av 0 (L_fs a) d (L_fi a d)) fun d hd j hj => ?_]
      --> ⊢ mv (tot (L_B F).n) (kr (L_B F).n (L_B F).n fun d k l => ∑ i ∈ range ((L_B F).N d), (L_B F).E d k i * L_av 0 (L_fs a) d (L_fi a d) i * (L_B F).E d l i) (L_VV a w i) = L_GV a w i
      · ext I; rw [mv3]; /-> I : ℕ  ⊢ (long) -/ rfl
      --> d : ℕ;  hd : d < 3;  j : ℕ;  hj : j < (L_B F).N d
      --> ⊢ L_av 0 (L_fs a) d (L_fi a d) j = (∫ (t : ℝ), ch ((L_B F).t d) j t * L_f1d a d t) / hh ((L_B F).t d) j
      rw [L_av,if_pos rfl]; refine congrArg₂ (·/·) ?_ rfl
      --> ⊢ ∑ l ∈ range 14, c_FL (L_fs a + 9) (L_fi a d) l * L_J1 (L_fs a) d j l = ∫ (t : ℝ), ch ((L_B F).t d) j t * L_f1d a d t
      simp only [ch,L_f1d]; rw [iv_sum _ fun _ => by fun_prop]; sc l hl; rw [iv_mul,ga_iv a0 ((L_B F).mo d hd j hj).le]; /-> l : ℕ;  hl : l < 14  ⊢ … = c_FL (L_fs a + 9) (L_fi a d) l * gI (c_AK (L_fs a + 9)) (c_FZ (L_fs a + 9) l) ((L_B F).t d j) ((L_B F).t d (j + 1)) -/ rfl
    have c2 := (L_B F).cf_g (L_VV a w i) (fun d t => L_f1d a d t*L_f1d a d t) (fun d => L_av 1 (L_fs a) d (L_fi a d)) fun d hd j hj => by
      --> d : ℕ;  hd : d < 3;  j : ℕ;  hj : j < (L_B F).N d
      --> ⊢ L_av 1 (L_fs a) d (L_fi a d) j = (∫ (t : ℝ), ch ((L_B F).t d) j t * (L_f1d a d t * L_f1d a d t)) / hh ((L_B F).t d) j
      rw [L_av,if_neg one_ne_zero]; refine congrArg₂ (·/·) ?_ rfl
      --> ⊢ ∑ l ∈ range 14, ∑ k ∈ range 14, c_FL (L_fs a + 9) (L_fi a d) l * c_FL (L_fs a + 9) (L_fi a d) k * L_J2 (L_fs a) d j l k = ∫ (t : ℝ), …
      simp only [ch,L_f1d,sum_mul_sum]; rw [iv_sum _ fun _ => by fun_prop]; sc l hl; rw [iv_sum _ fun _ => by fun_prop]; sc m hm
      --> l : ℕ;  hl : l < 14;  m : ℕ;  hm : m < 14
      --> ⊢ c_FL (L_fs a + 9) (L_fi a d) l * c_FL (L_fs a + 9) (L_fi a d) m * L_J2 (L_fs a) d j l m = ∫ (x : ℝ), iv ((L_B F).t d j) ((L_B F).t d (j + 1)) x * (c_FL (L_fs a + 9) (L_fi a d) l * ga (c_AK (L_fs a + 9)) (c_FZ (L_fs a + 9) l) x * (c_FL (L_fs a + 9) (L_fi a d) m * ga (c_AK (L_fs a + 9)) (c_FZ (L_fs a + 9) m) x))
      simp only [mul_mul_mul_comm (c_FL _ _ l)]; rw [iv_mul,ga_iv2 (add_pos a0 a0) ((L_B F).mo d hd j hj).le]; /-> ⊢ … = c_FL (L_fs a + 9) (L_fi a d) l * c_FL (L_fs a + 9) (L_fi a d) m * gJ (c_AK (L_fs a + 9)) (c_FZ (L_fs a + 9) l) (c_AK (L_fs a + 9)) (c_FZ (L_fs a + 9) m) ((L_B F).t d j) ((L_B F).t d (j + 1)) -/ rfl
    --> c2 : ((L_B F).cf fun x => S3 (fun d t => L_f1d a d t * L_f1d a d t) x * (L_B F).TF (L_VV a w i) x) = mv (tot (L_B F).n) (kr (L_B F).n (L_B F).n fun d k l => ∑ i ∈ range ((L_B F).N d), (L_B F).E d k i * L_av 1 (L_fs a) d (L_fi a d) i * (L_B F).E d l i) (L_VV a w i)
    have c3 : ip (fun y => S3 (L_f1d a) y*(L_B F).TF (L_VV a w i) y) (fun y => S3 (L_f1d a) y*(L_B F).TF (L_VV a w i) y)=ip ((L_B F).TF (L_VV a w i)) fun y => S3 (fun d t => L_f1d a d t*L_f1d a d t) y*(L_B F).TF (L_VV a w i) y := by
      unfold ip; ic y; rw [← S3_mul]; /-> y : Space  ⊢ … * (S3 (L_f1d a) y * (L_B F).TF (L_VV a w i) y) = (L_B F).TF (L_VV a w i) y * (S3 (L_f1d a) y * S3 (L_f1d a) y * (L_B F).TF (L_VV a w i) y) -/ ring
    have := (L_B F).leak1 (((L_B F).TF_r (L_VV a w i)).slow_mul sg) (fun y => by dsimp only; rw [mul_left_comm,(L_B F).TF_in]) hu (f4 w hw i hi) (2*z)
    rw [c3,(L_B F).ip_TF (by simp only [← S3_mul]; exact ((L_B F).TF_r _).slow_mul (sg.mul sg)),c1,c2,funext (mv3 _ _ _)] at this
    change 2*z*dot (tot L_n) _ _-L_la a w i/_*_-_ ≤ _ at this
    --> this : 2 * z * dot (tot L_n) (L_GV a w i) ((L_B F).cf u) - L_la a w i / (4 * L_vh a w i) * (2 * z) ^ 2 - L_vh a w i * (L_B F).rh u u ≤ 2 * z * ip (fun x => S3 (L_f1d a) x * (L_B F).TF (L_VV a w i) x) u
    simp only [e]; refine le_trans (le_of_eq ?_) this; /-> ⊢ … = 2 * z * dot (tot L_n) (L_GV a w i) ((L_B F).cf u) - L_la a w i / (4 * L_vh a w i) * (2 * z) ^ 2 - L_vh a w i * (L_B F).rh u u -/ ring
  have v w i c : L_dt (L_VB a w i) c=L_vc a*((if w=0 then 2 else -2)*dot (tot L_n) (L_GV a (1-w) i) c+∑ j ∈ range (3), L_Cm a w i j*dot (tot L_n) (L_VV a w j) c) := by
    unfold L_dt L_VB; /-> ⊢ dot (tot L_n) (fun I => L_vc a * ((if w = 0 then 2 else -2) * L_GV a (1 - w) i I + ∑ j ∈ range 3, L_Cm a w i j * L_VV a w j I)) c = … -/ simp only [dot_mul,dot_add,dot_sum]
  have v0 : 0 ≤ L_vc a := mul_nonneg two_pos.le c0
  have p i hi := k 1 (by omega) i hi (dot (tot L_n) (L_VV a 0 i) ((L_B F).cf u))
  --> p : ∀ i < 3, 2 * dot (tot L_n) (L_VV a 0 i) ((L_B F).cf u) * dot (tot L_n) (L_GV a 1 i) ((L_B F).cf u) - L_la a 1 i / L_vh a 1 i * dot (tot L_n) (L_VV a 0 i) ((L_B F).cf u) ^ 2 - L_vh a 1 i * (L_B F).rh u u ≤ 2 * dot (tot L_n) (L_VV a 0 i) ((L_B F).cf u) * ip (fun y => L_gf F a y * (L_B F).TF (L_VV a 1 i) y) u
  have q i hi := k 0 (by omega) i hi (-dot (tot L_n) (L_VV a 1 i) ((L_B F).cf u))
  --> q : ∀ i < 3, 2 * -dot (tot L_n) (L_VV a 1 i) ((L_B F).cf u) * dot (tot L_n) (L_GV a 0 i) ((L_B F).cf u) - L_la a 0 i / L_vh a 0 i * (-dot (tot L_n) (L_VV a 1 i) ((L_B F).cf u)) ^ 2 - L_vh a 0 i * (L_B F).rh u u ≤ 2 * -dot (tot L_n) (L_VV a 1 i) ((L_B F).cf u) * ip (fun y => L_gf F a y * (L_B F).TF (L_VV a 0 i) y) u
  simp only [L_QV,v,L_OV,VO,(L_B F).ip_TF hu,show (L_B F).n=L_n from rfl]
  simp only [L_dt,sum_range_succ,sum_range_zero,L_Cm,c_dl,Nat.reduceEqDiff,reduceIte,Nat.reduceSub]
  linear_combination L_vc a*(p 0 l0+p 1 l1+p 2 l2+q 0 l0+q 1 l1+q 2 l2)
lemma L_us_c {k} (h:k < c_nS) : (L_B F).cf (L_us' F k)=L_u k := by
  rw [L_us_e C F h,(L_B F).cf_S3 _ (L_ua k) fun d hd j hj => ?_]; /-> ⊢ (sp (L_B F).n fun d => mv ((L_B F).N d) ((L_B F).E d) (L_ua k d)) = L_u k -/ rfl
  --> d : ℕ;  hd : d < 3;  j : ℕ;  hj : j < (L_B F).N d
  --> ⊢ L_ua k d j = (∫ (t : ℝ), ch ((L_B F).t d) j t * L_g1 k d t) / √(hh ((L_B F).t d) j)
  simp only [ch,L_g1]; rw [iv_mul,ga_iv ((C.2.2.2.2.2.2.2.2.2.2.1) k h).1 ((L_B F).mo d hd j hj).le]; /-> ⊢ L_ua k d j = L_nu k d * gI (c_sa k) (c_sc k d) ((L_B F).t d j) ((L_B F).t d (j + 1)) / √(hh ((L_B F).t d) j) -/ rfl
lemma L_us_i {k} (h:k < c_nS) : (L_B F).In (L_us' F k) := by rw [L_us_e C F h]; /-> ⊢ (L_B F).In fun x => (L_B F).bx x * S3 (L_g1 k) x -/ exact (L_B F).bx_in _
lemma L_us_o {i j} (hi:i < c_nS*4) (hj:j < c_nS*4) : ∫x,(L_B F).bx x*(rf (i%4) (L_us' F (i/4)) x*rf (j%4) (L_us' F (j/4)) x)=L_o1 i j 0*L_o1 i j 1*L_o1 i j 2 := by
  have k d (hd:d < 3) : L_o1 i j d=∫t,iv (L_t d 0) (L_t d (L_N d)) t*(L_g1 (i/4) d (sx (i%4) d*t)*L_g1 (j/4) d (sx (j%4) d*t)) := by
    simp only [L_g1,ga_sx,mul_mul_mul_comm (L_nu (i/4) d)]; rw [iv_mul,ga_iv2 (add_pos ((C.2.2.2.2.2.2.2.2.2.2.1) _ (dv hi)).1 ((C.2.2.2.2.2.2.2.2.2.2.1) _ (dv hj)).1) (Mo.le ((F.1) d hd) (Nat.zero_le _) le_rfl)]; /-> ⊢ L_o1 i j d = L_nu (i / 4) d * L_nu (j / 4) d * gJ (c_sa (i / 4)) (sx (i % 4) d * c_sc (i / 4) d) (c_sa (j / 4)) (sx (j % 4) d * c_sc (j / 4) d) (L_t d 0) (L_t d (L_N d)) -/ rfl
  rw [k 0 l0,k 1 l1,k 2 l2,← S3_int fun d t => iv (L_t d 0) (L_t d (L_N d)) t*(L_g1 (i/4) d (sx (i%4) d*t)*L_g1 (j/4) d (sx (j%4) d*t)),L_us_e C F (dv hi),L_us_e C F (dv hj)]
  --> ⊢ ∫ (x : Space), (L_B F).bx x * (rf (i % 4) (fun x => (L_B F).bx x * S3 (L_g1 (i / 4)) x) x * rf (j % 4) (fun x => (L_B F).bx x * S3 (L_g1 (j / 4)) x) x) = ∫ (x : Space), S3 (fun d t => iv (L_t d 0) (L_t d (L_N d)) t * (L_g1 (i / 4) d (sx (i % 4) d * t) * L_g1 (j / 4) d (sx (j % 4) d * t))) x
  refine integral_congr_ae ?_; filter_upwards [(L_B F).bx_rf (i%4),(L_B F).bx_rf (j%4)] with x a b
  --> x : Space;  a : (L_B F).bx (Rf (i % 4) x) = (L_B F).bx x
  --> b : (L_B F).bx (Rf (j % 4) x) = (L_B F).bx x
  --> ⊢ (L_B F).bx x * (rf (i % 4) (fun x => (L_B F).bx x * S3 (L_g1 (i / 4)) x) x * rf (j % 4) (fun x => (L_B F).bx x * S3 (L_g1 (j / 4)) x) x) = S3 (fun d t => iv (L_t d 0) (L_t d (L_N d)) t * (L_g1 (i / 4) d (sx (i % 4) d * t) * L_g1 (j / 4) d (sx (j % 4) d * t))) x
  simp only [rf,a,b,← S3_mul]; show _=(L_B F).bx x*(S3 (L_g1 (i/4)) (Rf (i%4) x)*S3 (L_g1 (j/4)) (Rf (j%4) x))
  --> ⊢ (L_B F).bx x * ((L_B F).bx x * S3 (L_g1 (i / 4)) (Rf (i % 4) x) * ((L_B F).bx x * S3 (L_g1 (j / 4)) (Rf (j % 4) x))) = (L_B F).bx x * (S3 (L_g1 (i / 4)) (Rf (i % 4) x) * S3 (L_g1 (j / 4)) (Rf (j % 4) x))
  obtain ⟨e,-⟩|⟨e,-⟩ : ((L_B F).bx x=1∧_)∨((L_B F).bx x=0∧_) := cb_cases _ _ x
  --> e : (L_B F).bx x = 1
  all_goals simp [e]
lemma L_us_n {k} (h:k < c_nS) : ip (L_us' F k) (L_us' F k)=1 := by
  have := L_us_o C F (i:=k*4) (j:=k*4) (by omega) (by omega)
  --> this : ∫ (x : Space), (L_B F).bx x * (rf (k * 4 % 4) (L_us' F (k * 4 / 4)) x * rf (k * 4 % 4) (L_us' F (k * 4 / 4)) x) = L_o1 (k * 4) (k * 4) 0 * L_o1 (k * 4) (k * 4) 1 * L_o1 (k * 4) (k * 4) 2
  have r x : Rf 0 x=x := by ext; /-> i✝ : Fin 3  ⊢ (Rf 0 x).ofLp i✝ = x.ofLp i✝ -/ simp [sx]
  have o d (hd:d < 3) : L_o1 (k*4) (k*4) d=1 := by
    have p := (F.2.2.2.2.2.2.2.2.2.2.2.2.2.2.2.2.2.2.2.2.2.2.2.2.2.2.1) k h d hd
    --> p : 0 < L_sn k d
    simp [L_o1,c_sx,L_nu]; /-> ⊢ (√(L_sn k d))⁻¹ * (√(L_sn k d))⁻¹ * c_gJ (c_sa k) (c_sc k d) (c_sa k) (c_sc k d) (L_t d 0) (L_t d (L_N d)) = 1 -/ rw [← L_sn,← mul_inv,mul_self_sqrt p.le,inv_mul_cancel₀ p.ne']
  simpa [o 0 l0,o 1 l1,o 2 l2,rf,r,← mul_assoc,L_us_i C F h _,ip] using this
def L_OS (k:ℕ) (v:(Space → ℝ)) := L_f1 k*ip ((L_B F).TF (L_ph k)) v^2-L_f2 k/(1-L_c k^2)*(ip (L_us' F k) v-L_c k*ip ((L_B F).TF (L_ph k)) v)^2
lemma L_site {k} (h:k < c_nS) {u:(Space → ℝ)} (hu:Rapid u) : L_QS ((L_B F).cf u) k-L_kk k*(1+1/L_se k)*(L_B F).rh (L_us' F k) u^2 ≤ 4*L_U k*L_OS F k u := by
  obtain ⟨a,-,b,c,-,-,d,-⟩ := (F.2.2.2.2.2.2.2.2.2.2.2.2.2.2.2.2.2.2.2.2.2.2.2.2.2.2.2.1) k h
  --> a : 0 < L_U k;  b : 0 < L_se k;  c : L_c k ^ 2 < 1;  d : 0 ≤ L_f2 k
  have k0 : 0 ≤ L_kk k := by have := sub_pos.2 c; unfold L_kk; /-> this : 0 < 1 - L_c k ^ 2  ⊢ 0 ≤ 4 * L_U k * (L_f2 k / (1 - L_c k ^ 2)) -/ positivity
  have := mul_nonneg k0 (young b (dot (tot L_n) (L_u k) ((L_B F).cf u)-L_c k*dot (tot L_n) (L_ph k) ((L_B F).cf u)) (-(L_B F).rh (L_us' F k) u))
  --> this : 0 ≤ L_kk k * (L_se k * (dot (tot L_n) (L_u k) ((L_B F).cf u) - L_c k * dot (tot L_n) (L_ph k) ((L_B F).cf u)) ^ 2 + 2 * (dot (tot L_n) (L_u k) ((L_B F).cf u) - L_c k * dot (tot L_n) (L_ph k) ((L_B F).cf u)) * -(L_B F).rh (L_us' F k) u + (-(L_B F).rh (L_us' F k) u) ^ 2 / L_se k)
  simp +unfoldPartialApp only [L_QS,L_OS,L_dt,L_SB,L_SA,sum_range_succ,sum_range_zero,Nat.reduceEqDiff,reduceIte,dot_mul,dot_sub,(L_B F).rh_in (L_us_i C F h),L_us_c C F h,(L_B F).ip_TF hu,show (L_B F).n=L_n from rfl,L_kk] at this ⊢
  --> this : 0 ≤ 4 * L_U k * (L_f2 k / (1 - L_c k ^ 2)) * (… + … * -(ip (L_us' F k) u - dot (tot L_n) (L_u k) ((L_B F).cf u)) + (-(ip (L_us' F k) u - dot (tot L_n) (L_u k) ((L_B F).cf u))) ^ 2 / L_se k)
  --> ⊢ (long)
  linear_combination this
lemma L_sleak {u:(Space → ℝ)} (hu:Rapid u) : ∑ σ ∈ range (4), ∑ k ∈ range (c_nS), L_kk k*(1+1/L_se k)*(L_B F).rh (L_us' F k) (rf σ u)^2 ≤ L_eP*(L_B F).rh u u := by
  rw [sum_comm,← sum_range_div_mod]; simp only [← (L_B F).rh_rf (L_us_r C F _) hu]
  --> ⊢ ∑ x ∈ range (c_nS * 4), L_kk (x / 4) * (1 + 1 / L_se (x / 4)) * (L_B F).rh (rf (x % 4) (L_us' F (x / 4))) u ^ 2 ≤ L_eP * (L_B F).rh u u
  refine (L_B F).leakN (fun i => rf_rapid (L_us_r C F _) _) hu (F.2.2.2.2.2.2.2.2.2.2.2.2.2.2.2.2.2.2.2.2.2.2.2.2.2.2.2.2.2.1).1 (psd_congr (F.2.2.2.2.2.2.2.2.2.2.2.2.2.2.2.2.2.2.2.2.2.2.2.2.2.2.2.2.2.1).2 fun i hi j hj => congrArg₂ (·-·) rfl ?_)
  --> i : ℕ;  hi : i < c_nS * 4;  j : ℕ;  hj : j < c_nS * 4
  --> ⊢ L_o1 i j 0 * L_o1 i j 1 * L_o1 i j 2 - L_o2 i j 0 * L_o2 i j 1 * L_o2 i j 2 = (L_B F).rh (rf (i % 4) (L_us' F (i / 4))) (rf (j % 4) (L_us' F (j / 4)))
  have c i (hi:i < c_nS*4) I (hI:I < tot (L_B F).n) : (L_B F).cf (rf (i%4) (L_us' F (i/4))) I=sp (L_B F).n (L_us i) I := by
    rw [(L_B F).cf_rf (L_us_r C F _) _ _ hI,L_us_c C F (dv hi)]
    --> ⊢ (L_B F).sg (i % 4) I * L_u (i / 4) I = sp (L_B F).n (L_us i) I
    show sp L_n (fun d l => c_sx (i%4) d^L_par d l) I*sp L_n (L_u1 (i/4)) I=sp L_n _ I; simp only [sp,L_us]; ring
  rw [Bs.rh,L_us_o C F hi hj,dot_congr (c i hi) (c j hj),dot_sp]; /-> ⊢ … = L_o1 i j 0 * L_o1 i j 1 * L_o1 i j 2 - dot ((L_B F).n 0) (L_us i 0) (L_us j 0) * dot ((L_B F).n 1) (L_us i 1) (L_us j 1) * dot ((L_B F).n 2) (L_us i 2) (L_us j 2) -/ rfl
def L_QQ (u:(Space → ℝ)) := (∫x,gradSq u x)/2+(∫x,(L_Vh F x-Vn x+L_s*chi x)*u x^2)+(∑ a ∈ range (L_nA), L_vc a*L_OV F a u)+(∑ k ∈ range (c_nS), 4*L_U k*L_OS F k u)+∑ r ∈ range (L_nH), ip ((L_B F).TF (L_Hv r)) u^2
lemma L_one {u:(Space → ℝ)} (hu:Test u) : 4*L_E1*(∫x,u x^2) ≤ ∑ σ ∈ range (4), L_QQ F (rf σ u) := by
  have k σ : quad (tot L_n) L_M ((L_B F).cf (rf σ u))+L_E1*(∫x,u x^2)+L_eP/4*(L_B F).rh u u-(∑ k ∈ range (c_nS), L_kk k*(1+1/L_se k)*(L_B F).rh (L_us' F k) (rf σ u)^2) ≤ L_QQ F (rf σ u) := by
    have hv := rf_test hu σ
    --> hv : Test (rf σ u)
    rw [show ∫x,u x^2=∫x,rf σ u x^2 from (Rf_int σ _).symm,show (L_B F).rh u u=(L_B F).rh (rf σ u) (rf σ u) by rw [(L_B F).rh_rf hu.rapid hv.rapid,rf_rf]]
    --> ⊢ (… + L_E1 * ∫ (x : Space), rf σ u x ^ 2) + L_eP / 4 * (L_B F).rh (rf σ u) (rf σ u) - … ≤ L_QQ F (rf σ u)
    generalize rf σ u=v at *
    --> v : Space → ℝ;  hv : Test v
    --> ⊢ (quad (tot L_n) L_M ((L_B F).cf v) + L_E1 * ∫ (x : Space), v x ^ 2) + L_eP / 4 * (L_B F).rh v v - ∑ k ∈ range c_nS, L_kk k * (1 + 1 / L_se k) * (L_B F).rh (L_us' F k) v ^ 2 ≤ L_QQ F v
    have a := sum_le_sum fun a h => L_var C F (mem_range.1 h:a < _) hv.rapid
    --> a : ∑ i ∈ range L_nA, (L_QV ((L_B F).cf v) i - (L_vc i * ∑ w ∈ range 2, ∑ i_1 ∈ range 3, L_vh i w i_1) * (L_B F).rh v v) ≤ ∑ i ∈ range L_nA, L_vc i * L_OV F i v
    have b := sum_le_sum fun a h => L_site C F (mem_range.1 h:a < _) hv.rapid
    --> b : ∑ i ∈ range c_nS, (L_QS ((L_B F).cf v) i - L_kk i * (1 + 1 / L_se i) * (L_B F).rh (L_us' F i) v ^ 2) ≤ ∑ i ∈ range c_nS, 4 * L_U i * L_OS F i v
    rw [sum_sub_distrib] at a b; rw [← sum_mul,← L_eV] at a
    --> a : ∑ x ∈ range L_nA, L_QV ((L_B F).cf v) x - L_eV * (L_B F).rh v v ≤ ∑ i ∈ range L_nA, L_vc i * L_OV F i v
    --> b : ∑ x ∈ range c_nS, L_QS ((L_B F).cf v) x - ∑ x ∈ range c_nS, L_kk x * (1 + 1 / L_se x) * (L_B F).rh (L_us' F x) v ^ 2 ≤ …
    have c := L_loc C F hv
    --> c : (L_Ql ((L_B F).cf v) + quad (tot L_n) L_YY ((L_B F).cf v) + L_e0 * (L_B F).rh v v - (L_es + L_e + 0.1875) * ∫ (x : Space), (L_B F).bx x * v x ^ 2) + L_E1 * ∫ (x : Space), v x ^ 2 ≤ (∫ (x : Space), gradSq v x) / 2 + ∫ (x : Space), (L_Vh F x - Vn x + L_s * chi x) * v x ^ 2
    have e : (L_B F).rh v v=(∫x,(L_B F).bx x*v x^2)-dot (tot L_n) ((L_B F).cf v) ((L_B F).cf v) := by simp only [sq]; /-> ⊢ (L_B F).rh v v = (∫ (x : Space), (L_B F).bx x * (v x * v x)) - dot (tot L_n) ((L_B F).cf v) ((L_B F).cf v) -/ rfl
    rw [← eq_sub_iff_add_eq.1 e] at c
    --> c : … - (L_es + L_e + 0.1875) * ((L_B F).rh v v + dot (tot L_n) ((L_B F).cf v) ((L_B F).cf v)) + L_E1 * ∫ (x : Space), v x ^ 2 ≤ …
    have t r : ip ((L_B F).TF r) v=L_dt r ((L_B F).cf v) := (L_B F).ip_TF hv.rapid r
    simp only [L_QQ,t]; /-> ⊢ … ≤ ((∫ (x : Space), gradSq v x) / 2 + ∫ (x : Space), (L_Vh F x - Vn x + L_s * chi x) * v x ^ 2) + ∑ a ∈ range L_nA, L_vc a * L_OV F a v + ∑ k ∈ range c_nS, 4 * L_U k * L_OS F k v + ∑ x ∈ range L_nH, L_dt (L_Hv x) ((L_B F).cf v) ^ 2 -/ linarith only [a,b,c,L_mat C F ((L_B F).cf v),mul_le_mul_of_nonneg_right (F.2.2.2.2.2.2.2.2.2.2.2.2.2.2.2.2.2.2.2.2.2.2.2.2.2.2.2.2.2.2.1) ((L_B F).rh_nn hv.rapid)]
  have := sum_le_sum (s:=range 4) fun σ _ => k σ
  --> this : ∑ i ∈ range 4, ((quad (tot L_n) L_M ((L_B F).cf (rf i u)) + L_E1 * ∫ (x : Space), u x ^ 2) + L_eP / 4 * (L_B F).rh u u - ∑ k ∈ range c_nS, L_kk k * (1 + 1 / L_se k) * (L_B F).rh (L_us' F k) (rf i u) ^ 2) ≤ ∑ i ∈ range 4, L_QQ F (rf i u)
  simp only [sum_sub_distrib,sum_add_distrib,sum_const,card_range,nsmul_eq_mul] at this; push_cast at this
  --> this : ∑ x ∈ range 4, quad (tot L_n) L_M ((L_B F).cf (rf x u)) + 4 * (L_E1 * ∫ (x : Space), u x ^ 2) + 4 * (L_eP / 4 * (L_B F).rh u u) - ∑ x ∈ range 4, ∑ k ∈ range c_nS, L_kk k * (1 + 1 / L_se k) * (L_B F).rh (L_us' F k) (rf x u) ^ 2 ≤ ∑ i ∈ range 4, L_QQ F (rf i u)
  linarith only [this,L_pos C F hu,L_sleak C F hu.rapid]

end W
end
end

-- Module LC
section
noncomputable section
open Finset QM Real
open Numerics hiding erf
set_option maxHeartbeats 1000000
namespace W
variable (C:Co.Facts) (F:LN.Facts)
include C F
lemma L_ons (N:ℕ) : ∃m:Ma,∀ᵐx:Config N,(∑ i,∑ σ ∈ range (4), L_Vh F (Rf σ (x i)))/4-(∑ s ∈ range (c_nK), c_CK s/2*L_HC s)+(∑ σ ∈ range (4), ∑ a ∈ range (L_nA), L_vc a*(∑ i,L_gf F a (Rf σ (x i))-m a σ)^2)/4+(∑ i,∑ j∈Iio i,1/Pf c_nP c_pd c_pb ‖x i-x j‖) ≤ ∑ i,∑ j∈Iio i,1/‖x i-x j‖ := by
  choose! m hm using fun s (hs:s < c_nK) => scale ((C.2.2.1) s hs).2 14 ((range (c_nT*4)).filter fun i => c_ta (i/4) < 2*c_AK s) (fun i => c_ta (i/4)) (fun i => L_w s (i/4)/4) (fun i d => sx (i%4) d*c_tc (i/4) d)
    (fun i h => ⟨((C.1) _ (dv (mem_range.1 (mem_filter.1 h).1))).2,(mem_filter.1 h).2⟩) (L_nA*4) (fun i d => c_FL s (L_fm s (i/4) d)) (fun i d l => sx (i%4) d*c_FZ s l) ((F.2.2.2.2.2.2.2.2.2.2.2.2.2.2.2.2.2.2.2.2.2.2.2.2.1) s hs)
  --> m : ℕ → Ve
  refine ⟨fun a σ => m (L_fs a+9) (a*4+σ),?_⟩
  --> ⊢ ∀ᵐ (x : Config N), … + (∑ σ ∈ range 4, ∑ a ∈ range L_nA, L_vc a * (∑ i, L_gf F a (Rf σ (x i)) - (fun a σ => m (L_fs a + 9) (a * 4 + σ)) a σ) ^ 2) / 4 + … ≤ ∑ i, ∑ j < i, 1 / ‖x i - x j‖
  filter_upwards [ae_distinct,ae_all_iff.2 fun i => ae_all_iff.2 fun σ => ae_particle ((L_B F).bx_rf σ) i] with x dx bx
  --> x : Config N;  dx : ∀ (i j : Fin N), i ≠ j → x i ≠ x j
  --> bx : ∀ (i : Fin N) (i_1 : ℕ), (L_B F).bx (Rf i_1 (x i)) = (L_B F).bx (x i)
  --> ⊢ … + (∑ σ ∈ range 4, ∑ a ∈ range L_nA, L_vc a * (∑ i, L_gf F a (Rf σ (x i)) - m (L_fs a + 9) (a * 4 + σ)) ^ 2) / 4 + … ≤ ∑ i, ∑ j < i, 1 / ‖x i - x j‖
  have f01 s y : L_fS F s y=1∨L_fS F s y=0 := by unfold L_fS; split_ifs; exact (cb_cases _ _ y).imp (·.1) (·.1); /-> h✝ : ¬c_box s = 1  ⊢ 1 = 1 ∨ 1 = 0 -/ simp
  have k s (hs:s < c_nK) : (∑ i,∑ σ ∈ range (4), L_fS F s (Rf σ (x i))*((∑ j ∈ range (c_nT), L_ww s j*GT j (Rf σ (x i)))-1/2))/2-L_HC s+(∑ a ∈ range (L_nA), ∑ σ ∈ range (4), if L_fs a+9=s then (∑ i,L_gf F a (Rf σ (x i))-m (L_fs a+9) (a*4+σ))^2 else 0) ≤ 2*∑ i,∑ j∈Iio i,exp (-c_AK s*‖x i-x j‖^2) := by
    have h := hm s hs N x fun i => L_fS F s (x i)
    rw [tri _ fun i j => by rw [norm_sub_rev]; ring] at h
    have a : ∑ i,∑ j∈Iio i,L_fS F s (x i)*L_fS F s (x j)*exp (-c_AK s*‖x i-x j‖^2) ≤ ∑ i,∑ j∈Iio i,exp (-c_AK s*‖x i-x j‖^2) := by
      sl i hi; sl j hj; /-> i : Fin N;  hi : i ∈ univ;  j : Fin N;  hj : j ∈ Iio i  ⊢ L_fS F s (x i) * L_fS F s (x j) * rexp (-c_AK s * ‖x i - x j‖ ^ 2) ≤ rexp (-c_AK s * ‖x i - x j‖ ^ 2) -/ rcases f01 s (x i) with p|p <;> rcases f01 s (x j) with q|q <;> simp [p,q,exp_nonneg]
    refine le_trans (add_le_add (le_of_eq ?_) ?_) ((sub_add_eq_add_sub _ _ _).trans_le (sub_le_iff_le_add.2 h)|>.trans (by linarith only [a]))
    · rw [sub_right_comm]; refine congrArg₂ (·-·) ?_ ?_
      --> ⊢ … = 2 * ∑ i, L_fS F s (x i) * ∑ k ∈ range (c_nT * 4) with c_ta (k / 4) < 2 * c_AK s, L_w s (k / 4) / 4 * G3 (c_ta (k / 4)) (fun d => sx (k % 4) d * c_tc (k / 4) d) (x i) - ∑ i, L_fS F s (x i) * L_fS F s (x i) * rexp (-c_AK s * ‖x i - x i‖ ^ 2)
      · rw [sum_div,mul_sum,← sum_sub_distrib]; sc i hi
        --> i : Fin N;  hi : i ∈ univ  ⊢ (∑ σ ∈ range 4, …) / 2 = 2 * (L_fS F s (x i) * …) - …
        have e σ : L_fS F s (Rf σ (x i))=L_fS F s (x i) := by simp only [L_fS,bx]
        have v : ∑ k∈(range (c_nT*4)).filter (fun i => c_ta (i/4) < 2*c_AK s),L_w s (k/4)/4*G3 (c_ta (k/4)) (fun d => sx (k%4) d*c_tc (k/4) d) (x i)=(∑ σ ∈ range (4), ∑ j ∈ range (c_nT), L_ww s j*GT j (Rf σ (x i)))/4 := by
          rw [sum_comm,← sum_range_div_mod,sum_filter,sum_div]; sc k hk; rw [GT,G3_Rf,L_ww]; /-> k : ℕ;  hk : k < c_nT * 4  ⊢ (if c_ta (k / 4) < 2 * c_AK s then … else 0) = (if c_ta (k / 4) < 2 * c_AK s then L_w s (k / 4) else 0) * G3 (c_ta (k / 4)) (fun d => sx (k % 4) d * c_tc (k / 4) d) (x i) / 4 -/ split_ifs <;> ring
        rw [v]; simp only [e]; rcases f01 s (x i) with p|p <;> simp [p]; /-> p : L_fS F s (x i) = 1  ⊢ (∑ x_1 ∈ range 4, ∑ j ∈ range c_nT, L_ww s j * GT j (Rf x_1 (x i)) - 4 * 2⁻¹) / 2 = 2 * ((∑ x_1 ∈ range 4, ∑ j ∈ range c_nT, L_ww s j * GT j (Rf x_1 (x i))) / 4) - 1 -/ ring
      --> ⊢ L_HC s = ∑ k ∈ range (c_nT * 4) with c_ta (k / 4) < 2 * c_AK s, ∑ l ∈ range (c_nT * 4) with c_ta (l / 4) < 2 * c_AK s, L_w s (k / 4) / 4 * (L_w s (l / 4) / 4) * RG (c_AK s) (c_ta (k / 4)) (c_ta (l / 4)) (d2 (fun d => sx (k % 4) d * c_tc (k / 4) d) fun d => sx (l % 4) d * c_tc (l / 4) d)
      · rw [L_HC,sum_filter]; sc i hi; rw [sum_filter]; by_cases p:c_ta (i/4) < 2*c_AK s <;> simp only [p,true_and,false_and,if_true,if_false,sum_const_zero]; /-> i : ℕ;  hi : i < c_nT * 4;  p : c_ta (i / 4) < 2 * c_AK s  ⊢ (long) -/ rfl
    --> ⊢ (∑ a ∈ range L_nA, …) ≤ ∑ α ∈ range (L_nA * 4), (∑ i, L_fS F s (x i) * FG 14 (c_AK s) (fun d => c_FL s (L_fm s (α / 4) d)) (fun d l => sx (α % 4) d * c_FZ s l) (x i) - m s α) ^ 2
    · rw [← sum_range_div_mod]; sl α hα; split_ifs with p; swap; /-> α : ℕ;  hα : α < L_nA * 4;  p : ¬L_fs (α / 4) + 9 = s  ⊢ 0 ≤ (∑ i, L_fS F s (x i) * FG 14 (c_AK s) (fun d => c_FL s (L_fm s (α / 4) d)) (fun d l => sx (α % 4) d * c_FZ s l) (x i) - m s α) ^ 2 -/ positivity
      --> α : ℕ;  hα : α < L_nA * 4;  p : L_fs (α / 4) + 9 = s
      --> ⊢ (∑ i, L_gf F (α / 4) (Rf (α % 4) (x i)) - m (L_fs (α / 4) + 9) (α / 4 * 4 + α % 4)) ^ 2 ≤ …
      subst p; rw [Nat.div_add_mod']; refine le_of_eq (congrArg (fun z => (z-_)^2) ?_); sc i hi
      --> hs : L_fs (α / 4) + 9 < c_nK
      --> a : ∑ i, ∑ j < i, L_fS F (L_fs (α / 4) + 9) (x i) * L_fS F (L_fs (α / 4) + 9) (x j) * rexp (-c_AK (L_fs (α / 4) + 9) * ‖x i - x j‖ ^ 2) ≤ ∑ i, ∑ j < i, rexp (-c_AK (L_fs (α / 4) + 9) * ‖x i - x j‖ ^ 2)
      --> i : Fin N;  hi : i ∈ univ
      --> ⊢ L_gf F (α / 4) (Rf (α % 4) (x i)) = L_fS F (L_fs (α / 4) + 9) (x i) * FG 14 (c_AK (L_fs (α / 4) + 9)) (fun d => c_FL (L_fs (α / 4) + 9) (L_fm (L_fs (α / 4) + 9) (α / 4) d)) (fun d l => sx (α % 4) d * c_FZ (L_fs (α / 4) + 9) l) (x i)
      rw [L_gf,bx,L_fS,if_pos ((F.2.2.2.2.2.2.2.2.2.2.2.2.2.2.2.2.2.2.2.2.2.2.2.2.2.1) _ (dv hα)).2.1]; congr 1
      --> ⊢ S3 (L_f1d (α / 4)) (Rf (α % 4) (x i)) = …
      refine (congrFun (rf_S3 _ _) _).trans ?_; /-> ⊢ S3 (fun d t => L_f1d (α / 4) d (sx (α % 4) d * t)) (x i) = … -/ simp only [FG,L_f1d,ga_sx,L_fm,if_true]
  have h := sum_le_sum fun s hs => mul_le_mul_of_nonneg_left (k s (mem_range.1 hs)) (div_nonneg ((C.2.2.1) s (mem_range.1 hs)).1 two_pos.le)
  --> h : ∑ i ∈ range c_nK, c_CK i / 2 * ((∑ i_1, ∑ σ ∈ range 4, L_fS F i (Rf σ (x i_1)) * (∑ j ∈ range c_nT, L_ww i j * GT j (Rf σ (x i_1)) - 1 / 2)) / 2 - L_HC i + ∑ a ∈ range L_nA, ∑ σ ∈ range 4, if L_fs a + 9 = i then (∑ i, L_gf F a (Rf σ (x i)) - m (L_fs a + 9) (a * 4 + σ)) ^ 2 else 0) ≤ ∑ i ∈ range c_nK, c_CK i / 2 * (2 * ∑ i_1, ∑ j < i_1, rexp (-c_AK i * ‖x i_1 - x j‖ ^ 2))
  have p := sum_le_sum (s:=univ) fun i _ => sum_le_sum (s:=Iio i) fun j hj => pw (n:=c_nK) (c:=c_CK) (a:=c_AK) (C.2.2.1) (m:=c_nP) (d:=c_pd) (β:=c_pb) (C.2.2.2.1) (C.2.2.2.2.1) ((C.2.2.2.2.2.1) 4 (by omega)).1 ((C.2.2.2.2.2.1) 4 (by omega)).2 (C.2.2.2.2.2.2.1) (C:=c_C) rfl (C.2.2.2.2.2.2.2.1).1 (C.2.2.2.2.2.2.2.1).2 (norm_sub_pos_iff.2 (dx i j (mem_Iio.1 hj).ne'))
  --> p : ∑ i, ∑ i_1 < i, (Kf c_nK c_CK c_AK ‖x i - x i_1‖ + 1 / Pf c_nP c_pd c_pb ‖x i - x i_1‖) ≤ ∑ i, ∑ i_1 < i, 1 / ‖x i - x i_1‖
  simp only [sum_add_distrib] at p
  --> p : ∑ x_1, ∑ x_2 < x_1, Kf c_nK c_CK c_AK ‖x x_1 - x x_2‖ + ∑ x_1, ∑ x_2 < x_1, 1 / Pf c_nP c_pd c_pb ‖x x_1 - x x_2‖ ≤ ∑ i, ∑ i_1 < i, 1 / ‖x i - x i_1‖
  refine le_trans (add_le_add (le_trans (le_of_eq ?_) (h.trans_eq ?_)) le_rfl) p
  --> ⊢ … = ∑ i ∈ range c_nK, c_CK i / 2 * ((∑ i_1, ∑ σ ∈ range 4, L_fS F i (Rf σ (x i_1)) * (∑ j ∈ range c_nT, L_ww i j * GT j (Rf σ (x i_1)) - 1 / 2)) / 2 - L_HC i + ∑ a ∈ range L_nA, ∑ σ ∈ range 4, if L_fs a + 9 = i then (∑ i, L_gf F a (Rf σ (x i)) - m (L_fs a + 9) (a * 4 + σ)) ^ 2 else 0)
  · simp only [mul_add (c_CK _/2),mul_sub (c_CK _/2)]; rw [sum_add_distrib,sum_sub_distrib]; refine congrArg₂ (·+·) (congrArg₂ (·-·) ?_ rfl) ?_
    --> ⊢ … = ∑ x_1 ∈ range c_nK, c_CK x_1 / 2 * ((∑ i, ∑ σ ∈ range 4, L_fS F x_1 (Rf σ (x i)) * (∑ j ∈ range c_nT, L_ww x_1 j * GT j (Rf σ (x i)) - 1 / 2)) / 2)
    · simp only [L_Vh,sum_div,mul_sum]; symm; rw [sum_comm]; sc i hi; rw [sum_comm]; sc σ hσ; sc s hs; /-> i : Fin N;  hi : i ∈ univ;  σ : ℕ;  hσ : σ < 4;  s : ℕ;  hs : s < c_nK  ⊢ c_CK s / 2 * (L_fS F s (Rf σ (x i)) * (∑ j ∈ range c_nT, L_ww s j * GT j (Rf σ (x i)) - 1 / 2) / 2) = c_CK s * (L_fS F s (Rf σ (x i)) * (∑ j ∈ range c_nT, L_ww s j * GT j (Rf σ (x i)) - 1 / 2)) / 4 -/ ring
    --> ⊢ … = ∑ x_1 ∈ range c_nK, c_CK x_1 / 2 * ∑ a ∈ range L_nA, ∑ σ ∈ range 4, if L_fs a + 9 = x_1 then … else 0
    · rw [sum_comm]; simp only [sum_div,mul_sum]; symm; rw [sum_comm]; sc a ha; rw [sum_comm]; sc σ hσ; simp [((F.2.2.2.2.2.2.2.2.2.2.2.2.2.2.2.2.2.2.2.2.2.2.2.2.2.1) a ha).1,L_vc]; /-> a : ℕ;  ha : a < L_nA;  σ : ℕ;  hσ : σ < 4  ⊢ c_CK (L_fs a + 9) / 2 * … = 2 * c_CK (L_fs a + 9) * … / 4 -/ ring
  --> ⊢ ∑ i ∈ range c_nK, c_CK i / 2 * (2 * ∑ i_1, ∑ j < i_1, rexp (-c_AK i * ‖x i_1 - x j‖ ^ 2)) = ∑ x_1, ∑ x_2 < x_1, Kf c_nK c_CK c_AK ‖x x_1 - x x_2‖
  · simp only [Kf,mul_sum]; rw [sum_comm]; sc i hi; rw [sum_comm]; sc j hj; sc s hs; /-> i : Fin N;  hi : i ∈ univ;  j : Fin N;  hj : j ∈ Iio i;  s : ℕ;  hs : s < c_nK  ⊢ c_CK s / 2 * (2 * rexp (-c_AK s * ‖x i - x j‖ ^ 2)) = c_CK s * rexp (-c_AK s * ‖x i - x j‖ ^ 2) -/ ring
lemma L_many {N up} {ψ:Config N → ℝ} (S:St up ψ) : L_tot+(N-16)*L_E1 ≤ (molecule N up nuclei).energy ψ+L_s*mean (electronsIn region) ψ := by
  obtain ⟨m,hm⟩ := L_ons C F N
  --> m : Ma
  --> hm : ∀ᵐ (x : Config N), (∑ i, ∑ σ ∈ range 4, L_Vh F (Rf σ (x i))) / 4 - ∑ s ∈ range c_nK, c_CK s / 2 * L_HC s + (∑ σ ∈ range 4, ∑ a ∈ range L_nA, L_vc a * (∑ i, L_gf F a (Rf σ (x i)) - m a σ) ^ 2) / 4 + ∑ i, ∑ j < i, 1 / Pf c_nP c_pd c_pb ‖x i - x j‖ ≤ ∑ i, ∑ j < i, 1 / ‖x i - x j‖
  have ht := S.t
  --> ht : Test ψ
  have sV σ : Slow fun y => L_Vh F (Rf σ y) := by
    obtain ⟨a,c,n,b⟩ := L_Vh_s C F; /-> a : Measurable (L_Vh F);  c : ℝ;  n : ℕ;  b : ∀ (x : Space), |L_Vh F x| ≤ c * (1 + ‖x‖) ^ n -/ exact ⟨a.comp (RL σ).continuous.measurable,c,n,fun x => by have := b (RL σ x); /-> x : Space;  this : |L_Vh F ((RL σ) x)| ≤ c * (1 + ‖(RL σ) x‖) ^ n  ⊢ |L_Vh F (Rf σ x)| ≤ c * (1 + ‖x‖) ^ n -/ rwa [(RL σ).norm_map] at this⟩
  have sP := Pf_slow (n:=c_nP) (d:=c_pd) (β:=c_pb) (C.2.2.2.1) (C.2.2.2.2.1)
  --> sP : Slow fun x => 1 / Pf c_nP c_pd c_pb ‖x‖
  have rT σ v := rf_rapid ((L_B F).TF_r v) σ
  --> rT : ∀ (σ : ℕ) (v : Ve), Rapid (rf σ ((L_B F).TF v))
  have b σ : Bd ψ (fun u => L_QQ F (rf σ u)) ((1/2*∑ i,∫x,gradSqOf i ψ x)+(∑ i,∫x,(L_Vh F (Rf σ (x i))-Vn (x i)+L_s*chi (x i))*ψ x^2)+(∑ a ∈ range (L_nA), L_vc a*∫x,(∑ i,L_gf F a (Rf σ (x i))-m a σ)^2*ψ x^2)+(∑ k ∈ range (c_nS), 4*L_U k*(PP up ψ (rf σ (L_us' F k))-(L_de k-2*L_f1 k)))+∑ r ∈ range (L_nH), 2*∑ I ∈ range (L_T), L_Hv r I*L_Hv r I) := by
    refine .add (.add (.add (.add ?_ ?_) (.sum fun a h => .mul (mul_nonneg two_pos.le ((C.2.2.1) _ ((F.2.2.2.2.2.2.2.2.2.2.2.2.2.2.2.2.2.2.2.2.2.2.2.2.2.1) a h).1).1) ?_)) (.sum fun k h => .mul (by linarith [((F.2.2.2.2.2.2.2.2.2.2.2.2.2.2.2.2.2.2.2.2.2.2.2.2.2.2.2.1) k h).1]) ?_)) (.sum fun r _ => ?_)
    --> ⊢ Bd ψ (fun u => (∫ (x : Space), gradSq (rf σ u) x) / 2) (1 / 2 * ∑ i, ∫ (x : Config N), gradSqOf i ψ x)
    · exact (S.kin.mul _).bd.mono (fun u _ => by rw [rf_grad]; linarith) le_rfl
    --> ⊢ Bd ψ (fun u => ∫ (x : Space), (L_Vh F x - Vn x + L_s * chi x) * rf σ u x ^ 2) (∑ i, …)
    · refine (S.pot (((sV σ).weight.sub Vn_w).add (chi_slow.const_mul L_s).weight)).bd.mono (fun u _ => ?_) le_rfl
      --> u : Space → ℝ;  x✝ : Test u  ⊢ … ≤ ∫ (y : Space), (L_Vh F (Rf σ y) - Vn y + L_s * chi y) * u y ^ 2
      rw [← Rf_int σ]; /-> ⊢ ∫ (x : Space), (L_Vh F (Rf σ x) - Vn (Rf σ x) + L_s * chi (Rf σ x)) * rf σ u (Rf σ x) ^ 2 ≤ … -/ simp [rf,Vn_rf,chi_rf]
    --> a : ℕ;  h : a < L_nA
    --> ⊢ Bd ψ (fun u => L_OV F a (rf σ u)) (∫ (x : Config N), (∑ i, L_gf F a (Rf σ (x i)) - m a σ) ^ 2 * ψ x ^ 2)
    · have := S.var (rf_rapid (L_gf_r C F h) σ) (m a σ) 3 (fun i => rT σ (L_VV a 0 i)) (fun i => rT σ (L_VV a 1 i)) ((F.2.2.2.2.2.2.2.2.2.2.2.2.2.2.2.2.2.2.2.2.2.2.2.2.2.1) a h).2.2.1
      have e (f g:(Space → ℝ)) : (fun y => rf σ f y*rf σ g y)=rf σ fun y => f y*g y := rfl
      simp only [e,ip_rf,rf_rf,Bs.TT] at this; exact this
    --> k : ℕ;  h : k < c_nS
    --> ⊢ Bd ψ (fun u => L_OS F k (rf σ u)) (PP up ψ (rf σ (L_us' F k)) - (L_de k - 2 * L_f1 k))
    · obtain ⟨-,p,-,c,h1,h2,h3,h4,p4,p2⟩ := (F.2.2.2.2.2.2.2.2.2.2.2.2.2.2.2.2.2.2.2.2.2.2.2.2.2.2.2.1) k h
      --> p : 0 < L_pn k;  c : L_c k ^ 2 < 1;  h1 : L_de k ≤ L_f1 k;  h2 : 0 ≤ L_f1 k;  h3 : 0 ≤ L_f2 k
      --> h4 : L_de k ≤ 1;  p4 : psd 4 fun i j => c_M4 (L_c k) (√(1 - L_c k ^ 2)) (L_de k) (L_f1 k) (L_f2 k) i j
      --> p2 : psd 2 fun i j => c_M2 (L_c k) (√(1 - L_c k ^ 2)) (L_de k) (L_f1 k) (L_f2 k) i j
      have := S.site (rT σ (L_ph k)) (rf_rapid (L_us_r C F k) σ) (by
        --> ⊢ ip (rf σ ((L_B F).TF (L_ph k))) (rf σ ((L_B F).TF (L_ph k))) = 1
        rw [ip_rf,rf_rf,Bs.TT]; simp only [dot,L_ph,div_mul_div_comm,mul_self_sqrt p.le,← sum_div]; exact div_self p.ne') (by rw [ip_rf,rf_rf,L_us_n C F h]) (c:=L_c k) (by rw [ip_rf,rf_rf,Bs.ip_TF _ (L_us_r C F k),L_us_c C F h]; rfl) c ⟨h1,h2,h3,h4⟩ p4 p2
      --> this : Bd ψ (fun v => L_f1 k * ip (rf σ ((L_B F).TF (L_ph k))) v ^ 2 - L_f2 k / (1 - L_c k ^ 2) * (ip (rf σ (L_us' F k)) v - L_c k * ip (rf σ ((L_B F).TF (L_ph k))) v) ^ 2) (PP up ψ (rf σ (L_us' F k)) - (L_de k - 2 * L_f1 k))
      simp only [ip_rf] at this; /-> this : Bd ψ (fun v => L_f1 k * ip ((L_B F).TF (L_ph k)) (rf σ v) ^ 2 - L_f2 k / (1 - L_c k ^ 2) * (ip (L_us' F k) (rf σ v) - L_c k * ip ((L_B F).TF (L_ph k)) (rf σ v)) ^ 2) … -/ exact this
    --> r : ℕ;  x✝ : r < L_nH
    --> ⊢ Bd ψ (fun u => ip ((L_B F).TF (L_Hv r)) (rf σ u) ^ 2) (2 * ∑ I ∈ range L_T, L_Hv r I * L_Hv r I)
    · have := S.fill (rT σ (L_Hv r)); simp only [ip_rf,rf_rf,Bs.TT,← sq] at this; /-> this : Bd ψ (fun u => ip ((L_B F).TF (L_Hv r)) (rf σ u) ^ 2) (2 * dot (tot (L_B F).n) (L_Hv r) (L_Hv r)) -/ exact this
  have h1 := S.fin ((Bd.sum fun σ _ => b σ).mono (fun u hu => L_one C F hu) le_rfl)
  have h2 := S.pair (n:=c_nS*4) (fun i _ => rf_rapid (L_us_r C F (i/4)) (i%4)) (fun i => L_U (i/4)) sP (fun y => one_div_nonneg.2 (le_trans (C.2.2.2.2.1).le (Pf_mono (C.2.2.2.1) le_rfl (norm_nonneg y))))
    (pair2 (C.2.2.2.1) (C.2.2.2.2.1) (a:=fun i => c_sa (i/4)) (ν:=fun i => L_n3 (i/4)) (c:=fun i d => sx (i%4) d*c_sc (i/4) d) (fun i h => ⟨((C.2.2.2.2.2.2.2.2.2.2.1) _ (dv h)).1,((F.2.2.2.2.2.2.2.2.2.2.2.2.2.2.2.2.2.2.2.2.2.2.2.2.2.2.2.1) _ (dv h)).1,((C.2.2.2.2.2.2.2.2.2.2.1) _ (dv h)).2⟩) (fun i h y => by
      --> i : ℕ;  h : i < c_nS * 4;  y : Space
      --> ⊢ |rf (i % 4) (L_us' F (i / 4)) y| ≤ L_n3 (i / 4) * G3 (c_sa (i / 4)) (fun d => sx (i % 4) d * c_sc (i / 4) d) y
      have e k y : S3 (L_g1 k) y=L_n3 k*G3 (c_sa k) (c_sc k) y := by simp only [S3,G3,L_g1,L_n3]; /-> ⊢ L_nu k 0 * ga (c_sa k) (c_sc k 0) (y.ofLp 0) * (L_nu k 1 * ga (c_sa k) (c_sc k 1) (y.ofLp 1)) * (L_nu k 2 * ga (c_sa k) (c_sc k 2) (y.ofLp 2)) = L_nu k 0 * L_nu k 1 * L_nu k 2 * (ga (c_sa k) (c_sc k 0) (y.ofLp 0) * ga (c_sa k) (c_sc k 1) (y.ofLp 1) * ga (c_sa k) (c_sc k 2) (y.ofLp 2)) -/ ring
      have p k y : 0 ≤ L_n3 k*G3 (c_sa k) (c_sc k) y := mul_nonneg (by unfold L_n3 L_nu; positivity) (G3_pos _ _ _).le
      simp only [rf,L_us_e C F (dv h),← G3_Rf,e]; rw [abs_mul,abs_of_nonneg (p _ _)]; refine mul_le_of_le_one_left (p _ _) ?_
      --> ⊢ |(L_B F).bx (Rf (i % 4) y)| ≤ 1
      unfold Gr.bx; rcases cb_cases _ _ (Rf (i%4) y) with q|q <;> rw [q.1] <;> simp) (F.2.2.2.2.2.2.2.2.2.2.2.2.2.2.2.2.2.2.2.2.2.2.2.2.2.2.2.2.1))
  --> h2 : ∑ k ∈ range (c_nS * 4), L_U (k / 4) * PP up ψ (rf (k % 4) (L_us' F (k / 4))) ≤ ∑ i, ∑ j < i, ∫ (x : Config N), 1 / Pf c_nP c_pd c_pb ‖x i - x j‖ * ψ x ^ 2
  rw [sum_range_div_mod _ _ fun k σ => L_U k*PP up ψ (rf σ (L_us' F k)),sum_comm] at h2
  --> h2 : ∑ y ∈ range 4, ∑ x ∈ range c_nS, L_U x * PP up ψ (rf y (L_us' F x)) ≤ …
  obtain ⟨V,hV⟩ : ∃V:ℕ → (Space → ℝ),∀σ y,L_Vh F (Rf σ y)=V σ y := ⟨_,fun _ _ => rfl⟩
  obtain ⟨P,hP⟩ : ∃P:(Space → ℝ),∀y:Space,1/Pf c_nP c_pd c_pb ‖y‖=P y := ⟨_,fun _ => rfl⟩
  obtain ⟨Z,hZ⟩ : ∃Z:ℕ → Config N → ℝ,∀σ (x:Config N),(∑ a ∈ range (L_nA), L_vc a*(∑ i,L_gf F a (Rf σ (x i))-m a σ)^2)=Z σ x := ⟨_,fun _ _ => rfl⟩
  have sg σ a (h:a∈range L_nA) : Slow fun x:Config N => (∑ i,L_gf F a (Rf σ (x i))-m a σ)^2 := ((Slow.sum _ fun i _ => (rf_rapid (L_gf_r C F (mem_range.1 h)) σ).slow.comp (A:=fun x:Config N => x i) (by fun_prop)).sub (.const _)).pow 2
  have sZ σ : Slow (Z σ) := by rw [← funext (hZ σ)]; /-> ⊢ Slow fun x => ∑ a ∈ range L_nA, L_vc a * (∑ i, L_gf F a (Rf σ (x i)) - m a σ) ^ 2 -/ exact .sum _ fun a h => (sg σ a h).const_mul _
  have eZ σ : (∑ a ∈ range (L_nA), L_vc a*∫x,(∑ i,L_gf F a (Rf σ (x i))-m a σ)^2*ψ x^2)=∫x,Z σ x*ψ x^2 := by
    simp only [← hZ,sum_mul,mul_assoc]; rw [integral_finsetSum _ fun a h => ((ht.pow 2).rapid.slow_mul (sg σ a h)).integrable.const_mul _]; /-> ⊢ … = ∑ i ∈ range L_nA, ∫ (a : Config N), L_vc i * ((∑ i_1, L_gf F i (Rf σ (a i_1)) - m i σ) ^ 2 * ψ a ^ 2) -/ simp only [integral_const_mul]
  simp only [hV,hP,hZ,eZ] at hm h1 h2 sV sP
  --> hm : ∀ᵐ (x : Config N), (∑ x_1, ∑ x_2 ∈ range 4, V x_2 (x x_1)) / 4 - … + (∑ x_1 ∈ range 4, Z x_1 x) / 4 + ∑ x_1, ∑ x_2 < x_1, P (x x_1 - x x_2) ≤ ∑ i, ∑ j < i, 1 / ‖x i - x j‖
  --> h1 : ↑N * (4 * L_E1) ≤ ∑ x ∈ range 4, ((((1 / 2 * ∑ i, ∫ (x : Config N), gradSqOf i ψ x) + ∑ x_1, ∫ (x_2 : Config N), (V x (x_2 x_1) - Vn (x_2 x_1) + L_s * chi (x_2 x_1)) * ψ x_2 ^ 2) + ∫ (x_1 : Config N), Z x x_1 * ψ x_1 ^ 2) + ∑ k ∈ range c_nS, 4 * L_U k * (PP up ψ (rf x (L_us' F k)) - (L_de k - 2 * L_f1 k)) + ∑ r ∈ range L_nH, 2 * ∑ I ∈ range L_T, L_Hv r I * L_Hv r I)
  --> h2 : … ≤ ∑ x, ∑ x_1 < x, ∫ (x_2 : Config N), P (x_2 x - x_2 x_1) * ψ x_2 ^ 2
  --> sV : ∀ (σ : ℕ), Slow fun y => V σ y;  sP : Slow fun x => P x
  have wn i : Weight fun x:Config N => Vn (x i) := by unfold Vn; /-> ⊢ Weight fun x => ∑ A ∈ range 4, c_Z A / ‖x i - pt (c_X A)‖ -/ fun_prop
  have r2 := (ht.pow 2).rapid
  --> r2 : Rapid fun x => ψ x ^ 2
  have iV σ i : Integrable fun x:Config N => (V σ (x i)-Vn (x i)+L_s*chi (x i))*ψ x^2 := by unfold Vn; /-> ⊢ Integrable (fun x => (V σ (x i) - ∑ A ∈ range 4, c_Z A / ‖x i - pt (c_X A)‖ + L_s * chi (x i)) * ψ x ^ 2) volume -/ fun_prop
  have ep (x:Config N) : (molecule N up nuclei).potential x=(∑ i,∑ j∈Iio i,1/‖x i-x j‖)-(∑ i,Vn (x i))+c_ENN := by
    simp only [molecule,coulomb,nuc_eq,sum_nucleiOf,nuclearRepulsion_nucleiOf,sum_sub_distrib]; /-> ⊢ ∑ x_1, ∑ j < x_1, 1 / ‖x x_1 - x j‖ - ∑ x_1, ∑ x_2 ∈ range 4, c_Z x_2 / ‖x x_1 - !₂[c_X x_2 0, c_X x_2 1, c_X x_2 2]‖ + ∑ a ∈ range 4, ∑ b ∈ range a, c_Z a * c_Z b / √(∑ k ∈ range 3, (c_X a k - c_X b k) ^ 2) = ∑ x_1, ∑ j < x_1, 1 / ‖x x_1 - x j‖ - ∑ i, Vn (x i) + c_ENN -/ rfl
  have ee (x:Config N) : electronsIn region x=∑ i,chi (x i) := rfl
  have h3 : ∫x,(∑ σ ∈ range (4), ((∑ i,(V σ (x i)-Vn (x i)+L_s*chi (x i))*ψ x^2)+Z σ x*ψ x^2))/4+(∑ i,∑ j∈Iio i,P (x i-x j)*ψ x^2)+(c_ENN-∑ s ∈ range (c_nK), c_CK s/2*L_HC s)*ψ x^2 ≤ ∫x,(molecule N up nuclei).potential x*ψ x^2+L_s*((∑ i,chi (x i))*ψ x^2) := by
    refine integral_mono_ae (by unfold Vn; fun_prop) (by fun_prop) (hm.mono fun x h => ?_)
    --> x : Config N
    --> h : (∑ x_1, ∑ x_2 ∈ range 4, V x_2 (x x_1)) / 4 - ∑ s ∈ range c_nK, c_CK s / 2 * L_HC s + (∑ x_1 ∈ range 4, Z x_1 x) / 4 + ∑ x_1, ∑ x_2 < x_1, P (x x_1 - x x_2) ≤ ∑ i, ∑ j < i, 1 / ‖x i - x j‖
    --> ⊢ (fun x => …) x ≤ (fun x => …) x
    rw [sum_comm] at h; simp only [ep,← sum_mul,sum_add_distrib,sum_sub_distrib,← mul_sum,sum_const,card_range,nsmul_eq_mul]; push_cast
    --> h : (∑ y ∈ range 4, ∑ x_1, V y (x x_1)) / 4 - … + (∑ x_1 ∈ range 4, Z x_1 x) / 4 + … ≤ ∑ i, ∑ j < i, 1 / ‖x i - x j‖
    --> ⊢ ((∑ x_1 ∈ range 4, ∑ x_2, V x_1 (x x_2) - 4 * ∑ x_1, Vn (x x_1) + 4 * L_s * ∑ i, chi (x i)) * ψ x ^ 2 + (∑ i ∈ range 4, Z i x) * ψ x ^ 2) / 4 + (∑ i, ∑ i_1 < i, P (x i - x i_1)) * ψ x ^ 2 + … ≤ (∑ i, ∑ j < i, 1 / ‖x i - x j‖ - ∑ x_1, Vn (x x_1) + c_ENN) * ψ x ^ 2 + L_s * ((∑ i, chi (x i)) * ψ x ^ 2)
    linear_combination ψ x^2*h
  have e5 := integral_add (((Weight.molecule (N:=N) up nuclei).mul_rapid r2).integrable) (g:=fun x => L_s*((∑ i,chi (x i))*ψ x^2)) (by fun_prop)
  --> e5 : ∫ (a : Config N), (molecule N up nuclei).potential a * ψ a ^ 2 + L_s * ((∑ i, chi (a i)) * ψ a ^ 2) = (∫ (a : Config N), (molecule N up nuclei).potential a * ψ a ^ 2) + ∫ (a : Config N), L_s * ((∑ i, chi (a i)) * ψ a ^ 2)
  replace h3 := h3.trans_eq e5
  --> h3 : … ≤ (∫ (a : Config N), (molecule N up nuclei).potential a * ψ a ^ 2) + ∫ (a : Config N), L_s * ((∑ i, chi (a i)) * ψ a ^ 2)
  simp (disch := ((try unfold Vn); fun_prop)) only [integral_add,integral_finsetSum,integral_const_mul,integral_div] at h3
  --> h3 : ((∑ x ∈ range 4, ((∑ i, ∫ (a : Config N), (V x (a i) - Vn (a i) + L_s * chi (a i)) * ψ a ^ 2) + ∫ (a : Config N), Z x a * ψ a ^ 2)) / 4 + ∑ x, ∑ i < x, ∫ (a : Config N), P (a x - a i) * ψ a ^ 2) + … * ∫ (a : Config N), ψ a ^ 2 ≤ … + L_s * ∫ (a : Config N), (∑ i, chi (a i)) * ψ a ^ 2
  rw [energy_eq (by fun_prop) ht.trial,mean,L_tot]; simp only [ee,show ∀i,(molecule N up nuclei).mass i=1 from fun _ => rfl,← sum_div _ (fun i => ∫x,gradSqOf i ψ x)]
  --> ⊢ c_ENN + 16 * L_E1 - ∑ s ∈ range c_nK, c_CK s / 2 * L_HC s + 4 * ∑ k ∈ range c_nS, L_U k * (L_de k - 2 * L_f1 k) - 2 * ∑ r ∈ range L_nH, ∑ I ∈ range L_T, L_Hv r I * L_Hv r I + (↑N - 16) * L_E1 ≤ ((∑ i, ∫ (x : Config N), gradSqOf i ψ x) / (2 * 1) + ∫ (x : Fin N → Space), (molecule N up nuclei).potential x * ψ x ^ 2) + L_s * ∫ (x : Fin N → Space), (∑ i, chi (x i)) * ψ x ^ 2
  simp only [mul_assoc (4:ℝ),mul_sub _ (PP _ _ _),sum_add_distrib,sum_sub_distrib,← mul_sum,sum_const,card_range,nsmul_eq_mul,S.n] at h1 h3; push_cast at h1
  --> h1 : ↑N * (4 * L_E1) ≤ ((1 / 2 * (4 * …) + ∑ x ∈ range 4, …) + ∑ x ∈ range 4, …) + 4 * (∑ x ∈ range 4, ∑ x_1 ∈ range c_nS, L_U x_1 * PP up ψ (rf x (L_us' F x_1)) - 4 * ∑ x ∈ range c_nS, L_U x * (L_de x - 2 * L_f1 x)) + 2 * (4 * ∑ i ∈ range L_nH, ∑ I ∈ range L_T, L_Hv i I * L_Hv i I)
  --> h3 : (((∑ x ∈ range 4, ∑ i, …) + ∑ x ∈ range 4, ∫ (a : Config N), Z x a * ψ a ^ 2) / 4 + …) + … * 1 ≤ …
  linarith only [h1,h2,h3]

end W
end
end

-- Module UN
def UN.Facts : Prop :=
  (∀ «d» : ℕ, «d» < (3 : ℕ) → (∀ «a» : ℕ, «a» < (Numerics.«U_N» «d») → ((Numerics.«U_t» «d» «a») < (Numerics.«U_t» «d» («a» + (1 : ℕ)))))) ∧
  (∀ «d» : ℕ, «d» < (3 : ℕ) → ((0 : ℕ) < (Numerics.«U_N» «d»))) ∧
  (∀ «d» : ℕ, «d» < (3 : ℕ) → (∀ «i» : ℕ, «i» < (Numerics.«U_n» «d») … (the rest restates the numerics in Lean)
section
noncomputable section
open Finset QM Real
open Numerics hiding erf
set_option maxHeartbeats 1000000
namespace W
lemma U_R_e : U_R=U_Rf := by
  funext d; unfold U_R; by_cases a:d=0; subst a; rfl; by_cases b:d=1; subst b; rfl; by_cases c:d=2; subst c; rfl; /-> d : ℕ;  a : ¬d = 0;  b : ¬d = 1;  c : ¬d = 2  ⊢ (fun f k a => if d = 0 then U_RT0 f k a else if d = 1 then U_RT1 f k a else if d = 2 then U_RT2 f k a else U_Rf d f k a) = U_Rf d -/ simp only [a,b,c,if_false]
lemma U_G_e : U_G=U_Gf := by
  funext d; unfold U_G; by_cases a:d=0; subst a; rfl; by_cases b:d=1; subst b; rfl; by_cases c:d=2; subst c; rfl; /-> d : ℕ;  a : ¬d = 0;  b : ¬d = 1;  c : ¬d = 2  ⊢ (fun f k l => if d = 0 then U_GT0 f k l else if d = 1 then U_GT1 f k l else if d = 2 then U_GT2 f k l else U_Gf d f k l) = U_Gf d -/ simp only [a,b,c,if_false]
lemma U_K1_e : U_K1=U_K1f := …  -- left out, as it's much like another proof
lemma U_GF_e : U_GF=U_GFf := …  -- left out, as it's much like another proof
lemma U_GR_e : U_GR=U_GRf := …  -- left out, as it's much like another proof
lemma U_GX_e : U_GX=U_GXf := …  -- left out, as it's much like another proof

end W
end
end

-- Module UA
section
noncomputable section
open Finset QM Real
open Numerics hiding erf
set_option maxHeartbeats 1000000
namespace W
def U_B (F:UN.Facts) : Bs where
  N := U_N
  t := U_t
  mo := (F.1)
  n := U_n
  E := U_E
  par := U_par
  O d hd := gs (C:=U_Er d) (G:=U_GW d) (fun i j => by rw [U_GW]) (fun i p => by rw [U_E]) ((F.2.2.1) d hd)
  ts := (F.2.2.2.1)
  es d hd k := by
    --> ⊢ k < U_n d → ∀ a < U_N d, U_E d k (U_N d - 1 - a) = (-1) ^ U_par d k * U_E d k a
    induction k using Nat.strong_induction_on with | _ k ih =>
    --> ih : ∀ m < k, m < U_n d → ∀ a < U_N d, U_E d m (U_N d - 1 - a) = (-1) ^ U_par d m * U_E d m a
    intro hk a ha
    --> hk : k < U_n d;  a : ℕ;  ha : a < U_N d
    rw [U_E,U_E.eq_1 d k a,(F.2.2.2.2.1) d hd k hk a ha,← mul_div_assoc,mul_sub,mul_sum]; congr 2; sc j hj
    --> j : ℕ;  hj : j < k
    --> ⊢ U_GW d j k / √(U_GW d j j) * U_E d j (U_N d - 1 - a) = (-1) ^ U_par d k * (U_GW d j k / √(U_GW d j j) * U_E d j a)
    rw [ih j hj (by omega) a ha]; /-> ⊢ U_GW d j k / √(U_GW d j j) * ((-1) ^ U_par d j * U_E d j a) = … -/ rcases (F.2.2.2.2.2.1) d hd k hk j hj with e|e <;> rw [e] <;> ring
def U_gj (j:ℕ) : Ma := fun d => U_g d (U_fa j d)
def U_Gj (j:ℕ) : ℕ → Ma := fun d => U_G d (U_fa j d)
def U_K (d:ℕ) := KM (U_N d) (U_t d) (U_kw d)
def U_Dm (z d:ℕ) := DM (U_n d) (U_N d) (U_E d) (U_Om z d) (U_Oe z d)
def U_K2 (d:ℕ) : Ma := fun a b => U_K d a b-U_Dm 1 d a b
def U_cc (U:Ve) := mv (tot U_N) (kr U_n U_N U_E) U
def U_sl (U:Ve) (j:ℕ) := U_net j*(quad (tot U_N) (kr U_N U_N fun d => dg (U_gj j d)) U-quad (tot U_n) (kr U_n U_n (U_Gj j)) (U_cc U))
def U_Ql (c:Ve) := (∑ d ∈ range (3), quad (tot U_n) (kr U_n U_n (on d (U_A d))) c)+(∑ j ∈ range (c_nT), U_net j*quad (tot U_n) (kr U_n U_n (U_Gj j)) c)+∑ r ∈ range (U_nR), dot (tot U_n) (U_yv r) c^2
def U_YY : Ma := fun I J => dl (I/U_Q) (J/U_Q)*U_Y (I%U_Q) (J%U_Q)
lemma U_D_eq {z d a b} (ha:a<U_N d) (hb:b<U_N d) : U_D z d a b=U_Dm z d a b := (DM_eq _ ha hb).symm
lemma U_K_eq {d a b} (ha:a<U_N d) (hb:b<U_N d) : U_K1 d a b=U_K2 d a b := by
  rw [U_K1_e,U_K1f,U_D_eq ha hb,U_K2,U_K,KM,lf_dg]; refine congrArg₂ (·-·) ?_ rfl; split_ifs with e
  --> e : a + 1 < b ∨ b + 1 < a
  --> ⊢ 0 = ∑ k ∈ range (U_N d - 1), Dv (U_t d) k a * (U_kw d k / (hh (U_t d) k + hh (U_t d) (k + 1))) * Dv (U_t d) k b
  · refine (sum_eq_zero fun l _ => ?_).symm
    --> l : ℕ;  x✝ : l ∈ range (U_N d - 1)
    --> ⊢ Dv (U_t d) l a * (U_kw d l / (hh (U_t d) l + hh (U_t d) (l + 1))) * Dv (U_t d) l b = 0
    have : (l+1≠a∧l≠a)∨(l+1≠b∧l≠b) := by omega
    rcases this with h|h <;> simp [Dv,dl,h]
  --> e : ¬(a + 1 < b ∨ b + 1 < a)
  --> ⊢ ∑ l ∈ range (U_N d - 1), U_Dv d l a * (U_kw d l / (U_h d l + U_h d (l + 1))) * U_Dv d l b = ∑ k ∈ range (U_N d - 1), Dv (U_t d) k a * (U_kw d k / (hh (U_t d) k + hh (U_t d) (k + 1))) * Dv (U_t d) k b
  · rfl
lemma U_A_sy (d) : Sy (U_A d) := fun i j => by simp only [U_A,max_comm,min_comm]
lemma U_K2_sy (d) : Sy (U_K2 d) := ((dg_sy _).lf _ _).sub DM_sy
lemma U_GG0 {j} (h:j < 3) : U_GG j=on j (U_A j) := by ext d k l; simp only [U_GG,if_pos h,on]; /-> d k l : ℕ  ⊢ (if d = j then U_A j k l else c_dl k l) = (if d = j then U_A j else dl) k l -/ split_ifs <;> rfl
lemma U_GG1 (j) : U_GG (3+j)=U_Gj j := by ext d k l; /-> d k l : ℕ  ⊢ U_GG (3 + j) d k l = U_Gj j d k l -/ simp [U_GG,U_Gj]
variable (C:Co.Facts) (F:UN.Facts)
include C F
lemma U_gj_eq {j d} (hj:j < c_nT) (hd:d < 3) : U_gj j d=(U_B F).gb (U_ng j) (c_ta j) (c_tc j) d := by
  obtain ⟨-,a,b,c⟩ := (F.2.2.2.2.2.2.2.2.1) j hj d hd
  --> a : U_ng (U_fj d (U_fa j d)) = U_ng j;  b : c_ta (U_fj d (U_fa j d)) = c_ta j
  --> c : c_nu (U_fj d (U_fa j d)) = c_nu j ∧ c_nu j < 4 ∨ d = 2 ∧ c_nu j / 2 = 1 ∧ c_nu (U_fj d (U_fa j d)) / 2 = 1 ∨ c_tc (U_fj d (U_fa j d)) d = c_tc j d
  have : c_tc (U_fj d (U_fa j d)) d=c_tc j d := by
    rcases c with ⟨p,q⟩|⟨rfl,p,q⟩|p
    --> p : c_nu (U_fj d (U_fa j d)) = c_nu j;  q : c_nu j < 4
    · simp [c_tc,p,q]
    --> hd : 2 < 3;  a : U_ng (U_fj 2 (U_fa j 2)) = U_ng j;  b : c_ta (U_fj 2 (U_fa j 2)) = c_ta j
    --> p : c_nu j / 2 = 1;  q : c_nu (U_fj 2 (U_fa j 2)) / 2 = 1  ⊢ c_tc (U_fj 2 (U_fa j 2)) 2 = c_tc j 2
    · have k A (h:A/2=1) : A < 4∧A≠0∧A≠1 := by omega
      simp [c_tc,c_X,k _ p,k _ q]
    --> p : c_tc (U_fj d (U_fa j d)) d = c_tc j d
    · exact p
  ext i; rw [U_gj,U_g,a,b,this]; /-> i : ℕ  ⊢ c_gB (U_ng j) (c_ta j) (c_tc j d) (U_t d i) (U_t d (i + 1)) = (U_B F).gb (U_ng j) (c_ta j) (c_tc j) d i -/ rfl
lemma U_sgn {j} (hj:j < c_nT) : U_tau j* |U_net j|=U_net j := by
  have := (F.2.2.2.2.2.2.2.1) j hj; unfold U_tau at *; split_ifs at this ⊢; rw [abs_of_nonpos (by linarith)]; ring; rw [abs_of_nonneg (by linarith)]; /-> h✝ : ¬U_ng j = 1;  this : 0 ≤ 1 * U_net j  ⊢ 1 * U_net j = U_net j -/ ring
lemma U_sand {j} (hj:j < c_nT) (d) (hd:d < 3) : Sand (U_n d) (U_N d) (U_E d) (U_tau j) (U_gj j d) (U_Gj j d) (U_m d (U_fa j d)) (U_om d (U_fa j d)) (U_ep d (U_fa j d)) := by
  obtain ⟨l,e,-⟩ := (F.2.2.2.2.2.2.2.2.1) j hj d hd
  --> l : U_fa j d < U_nF d;  e : U_ng (U_fj d (U_fa j d)) = U_ng j
  obtain ⟨a,b,c,p,q⟩ := (F.2.2.2.2.2.2.2.2.2.1) d hd _ l
  --> a : 0 ≤ U_ep d (U_fa j d);  b : 0 ≤ U_m d (U_fa j d)
  --> c : ∀ a < U_N d, 0 ≤ U_om d (U_fa j d) a ∧ 0 < U_om d (U_fa j d) a + U_tau (U_fj d (U_fa j d)) * U_g d (U_fa j d) a
  --> p : psd (U_n d) fun k l => U_G d (U_fa j d) k l
  --> q : psd (U_n d) fun k l => U_m d (U_fa j d) * c_dl k l - U_G d (U_fa j d) k l
  rw [show U_tau j=U_tau (U_fj d (U_fa j d)) by simp only [U_tau,e]]
  --> ⊢ Sand (U_n d) (U_N d) (U_E d) (U_tau (U_fj d (U_fa j d))) (U_gj j d) (U_Gj j d) (U_m d (U_fa j d)) (U_om d (U_fa j d)) (U_ep d (U_fa j d))
  refine sand (R:=U_R d (U_fa j d)) ((U_B F).O d hd) (U_V d (U_fa j d)) (by unfold U_tau; split_ifs <;> simp) a b (fun i hi => ?_) (fun k a => by rw [U_R_e]; rfl) (fun k l => by rw [U_Gj,U_G_e]; rfl) p q
  --> i : ℕ;  hi : i < (U_B F).N d
  --> ⊢ 0 ≤ U_gj j d i ∧ U_gj j d i ≤ 1 ∧ 0 ≤ U_om d (U_fa j d) i ∧ 0 < U_om d (U_fa j d) i + U_tau (U_fj d (U_fa j d)) * U_gj j d i
  have : 0 ≤ U_gj j d i∧U_gj j d i ≤ 1 := by rw [U_gj_eq C F hj hd]; /-> ⊢ 0 ≤ (U_B F).gb (U_ng j) (c_ta j) (c_tc j) d i ∧ (U_B F).gb (U_ng j) (c_ta j) (c_tc j) d i ≤ 1 -/ exact gB0 ((C.1) j hj).2 ((F.1) d hd i hi) _ _
  exact ⟨this.1,this.2,c i hi⟩
lemma U_terms (U:Ve) (J) (f:ℕ → ℕ) (h:∀j < J,f j < c_nT) : 0 ≤ (∑ j ∈ range (J), U_sl U (f j))+∑ d ∈ range (3), (fm U_n U_N U_E d (fun a => ∑ j ∈ range (J), U_cw (f j) d*U_om d (U_fa (f j) d) a) U+(∑ j ∈ range (J), U_cw (f j) d*U_ep d (U_fa (f j) d))*dot (tot U_N) U U) := by
  simp only [s3,fm_sum,fm_mul,sum_mul,← sum_add_distrib]; refine sum_nonneg fun j hj => ?_
  --> j : ℕ;  hj : j ∈ range J
  --> ⊢ 0 ≤ U_sl U (f j) + (U_cw (f j) 0 * fm U_n U_N U_E 0 (U_om 0 (U_fa (f j) 0)) U + U_cw (f j) 0 * U_ep 0 (U_fa (f j) 0) * dot (tot U_N) U U + (U_cw (f j) 1 * fm U_n U_N U_E 1 (U_om 1 (U_fa (f j) 1)) U + U_cw (f j) 1 * U_ep 1 (U_fa (f j) 1) * dot (tot U_N) U U) + (U_cw (f j) 2 * fm U_n U_N U_E 2 (U_om 2 (U_fa (f j) 2)) U + U_cw (f j) 2 * U_ep 2 (U_fa (f j) 2) * dot (tot U_N) U U))
  have hj := h j (mem_range.1 hj); generalize f j=i at *
  --> i : ℕ;  hj : i < c_nT
  --> ⊢ 0 ≤ U_sl U i + (U_cw i 0 * fm U_n U_N U_E 0 (U_om 0 (U_fa i 0)) U + U_cw i 0 * U_ep 0 (U_fa i 0) * dot (tot U_N) U U + (U_cw i 1 * fm U_n U_N U_E 1 (U_om 1 (U_fa i 1)) U + U_cw i 1 * U_ep 1 (U_fa i 1) * dot (tot U_N) U U) + (U_cw i 2 * fm U_n U_N U_E 2 (U_om 2 (U_fa i 2)) U + U_cw i 2 * U_ep 2 (U_fa i 2) * dot (tot U_N) U U))
  refine (mul_nonneg (abs_nonneg (U_net i)) (sand3 (U_sand C F hj) U)).trans_eq ?_
  --> ⊢ |U_net i| * (U_tau i * (quad (tot U_N) (kr U_N U_N fun d => dg (U_gj i d)) U - quad (tot U_n) (kr U_n U_n (U_Gj i)) (mv (tot U_N) (kr U_n U_N U_E) U)) + ∑ d ∈ range 3, cw (fun d => U_m d (U_fa i d)) d * (fm U_n U_N U_E d (U_om d (U_fa i d)) U + U_ep d (U_fa i d) * dot (tot U_N) U U)) = …
  simp only [U_sl,U_cw,s3,U_cc]; have := U_sgn C F hj; generalize |U_net i|=z at *; rw [← this]; simp [cw]; /-> z : ℝ;  this : U_tau i * z = U_net i  ⊢ (long) -/ ring
lemma U_disc (U:Ve) : U_Ql (U_cc U)+U_e0*(dot (tot U_N) U U-dot (tot U_n) (U_cc U) (U_cc U))-0.1875*dot (tot U_N) U U ≤ (∑ d ∈ range (3), quad (tot U_N) (kr U_N U_N (on d (U_K d))) U)+∑ j ∈ range (c_nT), U_net j*quad (tot U_N) (kr U_N U_N fun d => dg (U_gj j d)) U := by
  have O : ∀d < 3,Orth (U_n d) (U_N d) (U_E d) := (U_B F).O
  have jt := (C.2.1)
  --> jt : c_JT ≤ c_nT
  let Op (j:ℕ) : ℕ → Ma := if j < 3 then on j (U_K2 j) else fun d => dg (U_gj (j-3) d)
  have spl U : (∑ j ∈ range (3+c_JT), U_cj j*(quad (tot U_N) (kr U_N U_N (Op j)) U-quad (tot U_n) (kr U_n U_n (U_GG j)) (mv (tot U_N) (kr U_n U_N U_E) U)))=(∑ d ∈ range (3), (quad (tot U_N) (kr U_N U_N (on d (U_K2 d))) U-quad (tot U_n) (kr U_n U_n (on d (U_A d))) (U_cc U)))+∑ j ∈ range (c_JT), U_sl U j :=
    sum_cat _ _ _ _ _ (fun j h => by simp [U_cj,Op,h,U_GG0 h,U_cc]) fun j => by simp [U_cj,Op,U_GG1,U_sl,U_cc]
  have f2 d o x p y : U_F2 d o x p y=dot (U_N d) (U_OX d o x) (U_OX d p y) := by
    simp only [U_F2,U_GF_e,U_GFf]; split_ifs; omega; exact dot_comm _ _ _; /-> h✝ : ¬o < p  ⊢ ∑ a ∈ range (U_N d), U_OX d o x a * U_OX d p y a = dot (U_N d) (U_OX d o x) (U_OX d p y) -/ rfl
  have r2 d o x p y : U_R2 d o x p y=∑ a ∈ range (U_N d), U_OR d o x a/U_ox d a*U_OR d p y a := by
    simp only [U_R2,U_GR_e,U_GRf,U_OQ]; split_ifs; omega; sr; /-> h✝ : ¬o < p  ⊢ … = ∑ a ∈ range (U_N d), U_OR d o x a / U_ox d a * U_OR d p y a -/ rfl
  have en := enrich O (w:=U_ox) (F.2.2.2.2.2.2.2.2.2.2.2.2.2.1) (3+c_JT) U_nX U_nR U_cj Op U_GG (fun m d => U_OX d 1 (U_xx m d)) U_CX U_y U_S ?_ ?_ ?_ (fun j m d => U_OX d (U_oi j d) (U_xx m d)) ?_ ?_ ?_ (F.2.2.2.2.2.2.2.2.2.2.2.2.2.2.2.2.2.1) U
  --> en : ∑ r ∈ range U_nR, dot (tot U_n) (fun I => ∑ m ∈ range U_nX, U_CX m r * U_y m I) (mv (tot U_N) (kr U_n U_N U_E) U) ^ 2 ≤ ∑ d ∈ range 3, fm U_n U_N U_E d (U_ox d) U + ∑ j ∈ range (3 + c_JT), U_cj j * (quad (tot U_N) (kr U_N U_N (Op j)) U - quad (tot U_n) (kr U_n U_n (U_GG j)) (mv (tot U_N) (kr U_n U_N U_E) U))
  · rw [spl] at en; change (∑ r ∈ range (U_nR), dot (tot U_n) (U_yv r) (U_cc U)^2) ≤ _ at en
    --> en : ∑ r ∈ range U_nR, dot (tot U_n) (U_yv r) (U_cc U) ^ 2 ≤ … + (∑ d ∈ range 3, (quad (tot U_N) (kr U_N U_N (on d (U_K2 d))) U - quad (tot U_n) (kr U_n U_n (on d (U_A d))) (U_cc U)) + ∑ j ∈ range c_JT, U_sl U j)
    have t := U_terms C F U (c_nT-c_JT) (c_JT+·) (by omega)
    --> t : 0 ≤ ∑ j ∈ range (c_nT - c_JT), U_sl U (c_JT + j) + ∑ d ∈ range 3, (fm U_n U_N U_E d (fun a => ∑ j ∈ range (c_nT - c_JT), U_cw (c_JT + j) d * U_om d (U_fa (c_JT + j) d) a) U + (∑ j ∈ range (c_nT - c_JT), U_cw (c_JT + j) d * U_ep d (U_fa (c_JT + j) d)) * dot (tot U_N) U U)
    have r := mul_le_mul_of_nonneg_left (rho3 O U) (F.2.2.2.2.2.2.2.2.2.2.2.2.2.2.1).2.1
    --> r : U_e0 * (dot (tot U_N) U U - dot (tot U_n) (mv (tot U_N) (kr U_n U_N U_E) U) (mv (tot U_N) (kr U_n U_N U_E) U)) ≤ U_e0 * ∑ d ∈ range 3, fm U_n U_N U_E d (fun x => 1) U
    have k d (hd:d < 3) : quad (tot U_N) (kr U_N U_N (on d (U_K2 d))) U=quad (tot U_N) (kr U_N U_N (on d (U_K d))) U-(fm U_n U_N U_E d (fun a => ∑ j ∈ range (c_nT-c_JT), U_cw (c_JT+j) d*U_om d (U_fa (c_JT+j) d) a) U+U_e0*fm U_n U_N U_E d (fun _ => 1) U+fm U_n U_N U_E d (U_ox d) U+((∑ j ∈ range (c_nT-c_JT), U_cw (c_JT+j) d*U_ep d (U_fa (c_JT+j) d))-0.0625)*dot (tot U_N) U U) := by
      unfold U_K2; rw [on_sub hd,U_Dm,on_DM hd,← fm_mul,← fm_add,← fm_add]; /-> ⊢ … - (fm U_n U_N U_E d (U_Om 1 d) U + U_Oe 1 d * dot (tot U_N) U U) = quad (tot U_N) (kr U_N U_N (on d (U_K d))) U - (fm U_n U_N U_E d (fun a => … + U_e0 * 1 + U_ox d a) U + …) -/ rfl
    --> k : ∀ d < 3, quad (tot U_N) (kr U_N U_N (on d (U_K2 d))) U = quad (tot U_N) (kr U_N U_N (on d (U_K d))) U - (fm U_n U_N U_E d (fun a => ∑ j ∈ range (c_nT - c_JT), U_cw (c_JT + j) d * U_om d (U_fa (c_JT + j) d) a) U + U_e0 * fm U_n U_N U_E d (fun x => 1) U + fm U_n U_N U_E d (U_ox d) U + (∑ j ∈ range (c_nT - c_JT), U_cw (c_JT + j) d * U_ep d (U_fa (c_JT + j) d) - 625e-4) * dot (tot U_N) U U)
    have s := sum_range_add (U_sl U) c_JT (c_nT-c_JT); rw [Nat.add_sub_cancel' jt] at s
    --> s : ∑ x ∈ range c_nT, U_sl U x = ∑ x ∈ range c_JT, U_sl U x + ∑ x ∈ range (c_nT - c_JT), U_sl U (c_JT + x)
    conv_lhs at s => simp only [U_sl,mul_sub,sum_sub_distrib]
    --> s : ∑ x ∈ range c_nT, U_net x * quad (tot U_N) (kr U_N U_N fun d => dg (U_gj x d)) U - ∑ x ∈ range c_nT, U_net x * quad (tot U_n) (kr U_n U_n (U_Gj x)) (U_cc U) = …
    rw [← U_cc] at r; simp only [s3,U_Ql,k 0 l0,k 1 l1,k 2 l2] at en t r ⊢; /-> r : U_e0 * (dot (tot U_N) U U - dot (tot U_n) (U_cc U) (U_cc U)) ≤ U_e0 * (fm U_n U_N U_E 0 (fun x => 1) U + fm U_n U_N U_E 1 (fun x => 1) U + fm U_n U_N U_E 2 (fun x => 1) U)  ⊢ (long) -/ linarith
  --> ⊢ ∀ j < 3 + c_JT, ∀ d < 3, Sy (Op j d)
  · intro j _ d _; simp only [Op]; split_ifs; /-> j : ℕ;  a✝¹ : j < 3 + c_JT;  d : ℕ;  a✝ : d < 3;  h✝ : j < 3  ⊢ Sy (on j (U_K2 j) d) -/ exacts [on_sy (U_K2_sy j) _ _,dg_sy _]
  --> ⊢ ∀ j < 3 + c_JT, ∀ d < 3, Sy (U_GG j d)
  · intro j hj d hd; by_cases h:j < 3; rw [U_GG0 h]; /-> j : ℕ;  hj : j < 3 + c_JT;  d : ℕ;  hd : d < 3;  h : j < 3  ⊢ Sy (on j (U_A j) d) -/ exact on_sy (U_A_sy j) _ _
    --> j : ℕ;  hj : j < 3 + c_JT;  d : ℕ;  hd : d < 3;  h : ¬j < 3
    obtain ⟨i,rfl⟩ := Nat.exists_eq_add_of_le (not_lt.1 h); rw [U_GG1]; /-> i : ℕ;  hj : 3 + i < 3 + c_JT;  h : ¬3 + i < 3  ⊢ Sy (U_Gj i d) -/ exact (U_sand C F (by omega) d hd).sy
  --> ⊢ ∀ (U : ℕ → ℝ), 0 ≤ ∑ j ∈ range (3 + c_JT), U_cj j * (quad (tot U_N) (kr U_N U_N (Op j)) U - quad (tot U_n) (kr U_n U_n (U_GG j)) (mv (tot U_N) (kr U_n U_N U_E) U))
  · intro U; rw [spl,add_comm]; refine (U_terms C F U c_JT (·) (by omega)).trans (add_le_add le_rfl ?_)
    --> U : ℕ → ℝ
    --> ⊢ ∑ d ∈ range 3, (fm U_n U_N U_E d (fun a => ∑ j ∈ range c_JT, U_cw j d * U_om d (U_fa j d) a) U + (∑ j ∈ range c_JT, U_cw j d * U_ep d (U_fa j d)) * dot (tot U_N) U U) ≤ ∑ d ∈ range 3, (quad (tot U_N) (kr U_N U_N (on d (U_K2 d))) U - quad (tot U_n) (kr U_n U_n (on d (U_A d))) (U_cc U))
    sl d hd
    --> d : ℕ;  hd : d < 3
    --> ⊢ fm U_n U_N U_E d (fun a => ∑ j ∈ range c_JT, U_cw j d * U_om d (U_fa j d) a) U + (∑ j ∈ range c_JT, U_cw j d * U_ep d (U_fa j d)) * dot (tot U_N) U U ≤ quad (tot U_N) (kr U_N U_N (on d (U_K2 d))) U - quad (tot U_n) (kr U_n U_n (on d (U_A d))) (U_cc U)
    have := kin3 O hd (K:=fun a b => U_K2 d a b-U_Dm 0 d a b) ⟨(F.2.2.2.2.2.2.2.2.2.2.1) d hd,U_A_sy d⟩ ⟨psd_congr ((F.2.2.2.2.2.2.2.2.2.2.2.1) d hd) fun a ha b hb => by
      --> a : ℕ;  ha : a < U_N d;  b : ℕ;  hb : b < U_N d
      --> ⊢ U_K1 d a b - U_D 0 d a b - ∑ k ∈ range (U_n d), U_E d k a * U_AE d b k = U_K2 d a b - U_Dm 0 d a b - lf (U_n d) (U_E d) (fun k l => U_A d k l) a b
      rw [U_K_eq ha hb,U_D_eq ha hb]; simp only [U_AE,lf,mul_sum,mul_assoc],((U_K2_sy d).sub DM_sy).sub ((U_A_sy d).lf _ _)⟩ U
    --> this : quad (tot U_n) (kr U_n U_n (on d fun k l => U_A d k l)) (mv (tot U_N) (kr U_n U_N U_E) U) ≤ quad (tot U_N) (kr U_N U_N (on d fun a b => U_K2 d a b - U_Dm 0 d a b)) U
    rw [on_sub hd,U_Dm,on_DM hd] at this; /-> this : … ≤ quad (tot U_N) (kr U_N U_N (on d (U_K2 d))) U - (fm U_n U_N U_E d (U_Om 0 d) U + U_Oe 0 d * dot (tot U_N) U U) -/ exact le_sub_comm.1 this
  --> ⊢ ∀ j < 3 + c_JT, ∀ (m d : ℕ), d < 3 → ∀ a < U_N d, U_OX d (U_oi j d) (U_xx m d) a = mv (U_N d) (Op j d) (U_OX d 1 (U_xx m d)) a
  · intro j _ m d hd a ha
    --> j : ℕ;  a✝ : j < 3 + c_JT;  m d : ℕ;  hd : d < 3;  a : ℕ;  ha : a < U_N d
    have x : U_xx m d<U_nx d := Nat.mod_lt _ ((F.2.2.2.2.2.2.2.2.2.2.2.2.2.2.2.2.1) d hd)
    by_cases h:j < 3
    --> h : j < 3
    · by_cases e:d=j
      --> e : d = j
      · subst e; simp [Op,h,on,U_oi,U_OX,ha,x,mv]; sc b hb; /-> a✝ : d < 3 + c_JT;  h : d < 3;  b : ℕ;  hb : b < U_N d  ⊢ U_K1 d a b * U_x d (U_xx m d) b = U_K2 d a b * U_x d (U_xx m d) b -/ rw [U_K_eq ha hb]
      --> e : ¬d = j
      · simp [Op,h,on,U_oi,e,mv_dl ha]
    --> h : ¬j < 3
    · simp [Op,h,U_oi,mv_dg ha,U_OX,U_gj]
  --> ⊢ ∀ (m I : ℕ), U_y m I = ∑ j ∈ range (3 + c_JT), U_cj j * (sp U_n (fun d => mv (U_N d) (U_E d) (U_OX d (U_oi j d) (U_xx m d))) I - sp U_n (fun d => mv (U_n d) (U_GG j d) (mv (U_N d) (U_E d) (U_OX d 1 (U_xx m d)))) I)
  · intro m I; rw [U_y,U_GX_e]; /-> m I : ℕ  ⊢ ∑ j ∈ range (3 + c_JT), U_cj j * (U_OC 0 (U_oi j 0) (U_xx m 0) (U_ix 0 I) * U_OC 1 (U_oi j 1) (U_xx m 1) (U_ix 1 I) * U_OC 2 (U_oi j 2) (U_xx m 2) (U_ix 2 I) - U_GXf 0 j m (U_ix 0 I) * U_GXf 1 j m (U_ix 1 I) * U_GXf 2 j m (U_ix 2 I)) = … -/ rfl
  · intro m k; simp only [U_S,U_s1,U_s2,U_lw,U_lf,f2,r2,U_GX_e,dot_sp]; rfl
lemma U_step {u:(Space → ℝ)} (hu:Test u) : quad (tot U_n) U_YY ((U_B F).cf u) ≤ ∫x,(U_B F).bx x*((U_es+U_s*chi x)*u x^2) := by
  obtain ⟨s1,s2,s3⟩ := (F.2.2.2.2.2.2.2.2.2.2.2.2.2.2.2.2.2.2.1)
  --> s1 : 0 < U_es;  s2 : 0 < U_es + U_s;  s3 : ∀ c < U_N 2, U_lo c ≤ U_hi c ∧ U_hi c ≤ U_N 1
  have O : ∀d < 3,Orth (U_n d) (U_N d) (U_E d) := (U_B F).O
  have p q : 0<U_es+U_mk (q/U_N 2) (q%U_N 2) := by unfold U_mk; /-> ⊢ 0 < U_es + if U_lo (q % U_N 2) ≤ q / U_N 2 ∧ q / U_N 2 < U_hi (q % U_N 2) then U_s else 0 -/ split_ifs <;> linarith
  refine (step3 (n:=U_n) (N:=U_N) (E:=U_E) (O 0 l0) (Y:=U_Y) p (step2 (N2:=U_N2) (V:=U_Wd) (fun a _ => p a) fun i hi j hj => ?_) ((U_B F).U u)).trans ?_
  --> i : ℕ;  hi : i < U_n 1 * U_n 2;  j : ℕ;  hj : j < U_n 1 * U_n 2
  --> ⊢ U_N2 i j = ∑ a ∈ range (U_N 1 * U_N 2), U_E 1 (i / U_n 2) (a / U_N 2) * U_E 2 (i % U_n 2) (a % U_N 2) * (1 / (U_es + U_mk (a / U_N 2) (a % U_N 2))) * (U_E 1 (j / U_n 2) (a / U_N 2) * U_E 2 (j % U_n 2) (a % U_N 2))
  · have cu b j k : U_cu b j k=∑ a ∈ range (b), U_E 1 j a*U_E 1 k a := by 
      induction b with
      --> ⊢ U_cu 0 j k = ∑ a ∈ range 0, U_E 1 j a * U_E 1 k a
      | zero => rw [U_cu]; /-> ⊢ (if 0 = 0 then 0 else U_cu (0 - 1) j k + U_E 1 j (0 - 1) * U_E 1 k (0 - 1)) = … -/ simp
      --> ih : U_cu b j k = ∑ a ∈ range b, U_E 1 j a * U_E 1 k a
      --> ⊢ U_cu (b + 1) j k = ∑ a ∈ range (b + 1), U_E 1 j a * U_E 1 k a
      | succ b ih => rw [U_cu]; /-> ⊢ (if b + 1 = 0 then 0 else U_cu (b + 1 - 1) j k + U_E 1 j (b + 1 - 1) * U_E 1 k (b + 1 - 1)) = … -/ simp [sum_range_succ,ih]
    have n2 : 0<U_n 2 := Nat.pos_of_ne_zero fun e => by simp [e] at hi
    rw [sum_range_div_mod _ _ fun b c => U_E 1 (i/U_n 2) b*U_E 2 (i%U_n 2) c*(1/(U_es+U_mk b c))*(U_E 1 (j/U_n 2) b*U_E 2 (j%U_n 2) c),sum_comm,U_N2,show c_dl=dl from rfl,← O 2 l2 _ (Nat.mod_lt _ n2) _ (Nat.mod_lt _ n2),mul_sum,sum_div,mul_sum,← sum_add_distrib]
    --> ⊢ ∑ x ∈ range (U_N 2), (dl (i / U_n 2) (j / U_n 2) * (U_E 2 (i % U_n 2) x * U_E 2 (j % U_n 2) x) / U_es + (1 / (U_es + U_s) - 1 / U_es) * if U_lo x = U_hi x then 0 else U_cy (i / U_n 2) (j / U_n 2) x * U_cz (i % U_n 2) (j % U_n 2) x) = ∑ y ∈ range (U_N 2), ∑ x ∈ range (U_N 1), U_E 1 (i / U_n 2) x * U_E 2 (i % U_n 2) y * (1 / (U_es + U_mk x y)) * (U_E 1 (j / U_n 2) x * U_E 2 (j % U_n 2) y)
    sc c hc; obtain ⟨a,b⟩ := s3 c hc
    --> c : ℕ;  hc : c < U_N 2;  a : U_lo c ≤ U_hi c;  b : U_hi c ≤ U_N 1
    --> ⊢ (dl (i / U_n 2) (j / U_n 2) * (U_E 2 (i % U_n 2) c * U_E 2 (j % U_n 2) c) / U_es + (1 / (U_es + U_s) - 1 / U_es) * if U_lo c = U_hi c then 0 else U_cy (i / U_n 2) (j / U_n 2) c * U_cz (i % U_n 2) (j % U_n 2) c) = ∑ x ∈ range (U_N 1), U_E 1 (i / U_n 2) x * U_E 2 (i % U_n 2) c * (1 / (U_es + U_mk x c)) * (U_E 1 (j / U_n 2) x * U_E 2 (j % U_n 2) c)
    rw [ite_eq_right_iff.2 (fun e => by simp [U_cy,e]),U_cy,cu,cu,← sum_Ico_eq_sub _ a,show Ico (U_lo c) (U_hi c)=(range (U_N 1)).filter fun b => U_lo c ≤ b∧b<U_hi c by ext; simp; omega,sum_filter,← O 1 l1 _ ((Nat.div_lt_iff_lt_mul n2).2 hi) _ ((Nat.div_lt_iff_lt_mul n2).2 hj)]
    --> ⊢ (∑ a ∈ range (U_N 1), U_E 1 (i / U_n 2) a * U_E 1 (j / U_n 2) a) * … / U_es + (1 / (U_es + U_s) - 1 / U_es) * ((∑ a ∈ range (U_N 1), if U_lo c ≤ a ∧ a < U_hi c then U_E 1 (i / U_n 2) a * U_E 1 (j / U_n 2) a else 0) * U_cz (i % U_n 2) (j % U_n 2) c) = …
    dist; sc b hb; unfold U_mk U_cz; /-> b : ℕ;  hb : b < U_N 1  ⊢ U_E 1 (i / U_n 2) b * U_E 1 (j / U_n 2) b * … / U_es + (1 / (U_es + U_s) - 1 / U_es) * ((if U_lo c ≤ b ∧ b < U_hi c then U_E 1 (i / U_n 2) b * U_E 1 (j / U_n 2) b else 0) * (U_E 2 (i % U_n 2) c * U_E 2 (j % U_n 2) c)) = U_E 1 (i / U_n 2) b * U_E 2 (i % U_n 2) c * (1 / (U_es + if U_lo c ≤ b ∧ b < U_hi c then U_s else 0)) * (U_E 1 (j / U_n 2) b * U_E 2 (j % U_n 2) c) -/ split_ifs <;> ring
  --> ⊢ ∑ m ∈ range (tot U_N), (U_es + U_mk (m % (U_N 1 * U_N 2) / U_N 2) (m % (U_N 1 * U_N 2) % U_N 2)) * (U_B F).U u m ^ 2 ≤ …
  have su := hu.rapid.slow
  --> su : Slow u
  rw [Gr.sum_int _ (by fun_prop)]; refine sum_le_sum fun m hm => ?_; rw [mem_range] at hm
  --> m : ℕ;  hm : m < tot U_N  ⊢ … ≤ ∫ (x : Space), (U_B F).cl m x * ((U_es + U_s * chi x) * u x ^ 2)
  refine (mul_le_mul_of_nonneg_left ((U_B F).jen hm su) (p _).le).trans ?_
  --> ⊢ … * ∫ (x : Space), (U_B F).cl m x * u x ^ 2 ≤ …
  rw [← integral_const_mul,← ix1,← ix2]; simp only [mul_left_comm _ (Gr.cl _ _ _)]
  --> ⊢ ∫ (a : Space), (U_B F).cl m a * ((U_es + U_mk (ix U_N 1 m) (ix U_N 2 m)) * u a ^ 2) ≤ …
  refine (U_B F).cl_le hm (by fun_prop) (by fun_prop) fun x hx => mul_le_mul_of_nonneg_right ?_ (sq_nonneg _)
  --> x : Space
  --> hx : ∀ (k : Fin 3), (U_B F).t (↑k) (ix (U_B F).N (↑k) m) ≤ x.ofLp k ∧ x.ofLp k < (U_B F).t (↑k) (ix (U_B F).N (↑k) m + 1)
  --> ⊢ U_es + U_mk (ix U_N 1 m) (ix U_N 2 m) ≤ U_es + U_s * chi x
  obtain ⟨y1,y2⟩ : U_t 1 (ix U_N 1 m) ≤ x 1∧x 1<U_t 1 (ix U_N 1 m+1) := hx 1
  obtain ⟨z1,z2⟩ : U_t 2 (ix U_N 2 m) ≤ x 2∧x 2<U_t 2 (ix U_N 2 m+1) := hx 2
  obtain ⟨a,b⟩ := (F.2.2.2.2.2.2.2.2.2.2.2.2.2.2.2.2.2.2.2.1) _ (ix_lt (n:=U_N) hm l1) _ (ix_lt (n:=U_N) hm l2)
  --> a : U_mk (ix U_N 1 m) (ix U_N 2 m) ≤ U_s ∨ U_t 2 (ix U_N 2 m + 1) ≤ -0.1835 ∨ 5.831116 < 3.442 * U_t 1 (ix U_N 1 m) + 2.01 * U_t 2 (ix U_N 2 m) ∨ 5.831116 < -3.442 * U_t 1 (ix U_N 1 m + 1) + 2.01 * U_t 2 (ix U_N 2 m)
  --> b : U_mk (ix U_N 1 m) (ix U_N 2 m) ≤ 0 ∨ -0.1835 ≤ U_t 2 (ix U_N 2 m) ∧ 3.442 * U_t 1 (ix U_N 1 m + 1) + 2.01 * U_t 2 (ix U_N 2 m + 1) ≤ 5.831116 ∧ -3.442 * U_t 1 (ix U_N 1 m) + 2.01 * U_t 2 (ix U_N 2 m + 1) ≤ 5.831116
  rcases chi_c x with ⟨e,r⟩|⟨e,r⟩ <;> rw [e] <;> rw [reg_iff] at r
  --> e : chi x = 1
  --> r : -0.1835 ≤ x.ofLp 2 ∧ 3.442 * x.ofLp 1 + 2.01 * x.ofLp 2 ≤ 5.831116 ∧ -3.442 * x.ofLp 1 + 2.01 * x.ofLp 2 ≤ 5.831116
  --> ⊢ U_es + U_mk (ix U_N 1 m) (ix U_N 2 m) ≤ U_es + U_s * 1
  · obtain ⟨_,_,_⟩ := r; rcases a with a|a|a|a <;> linarith
  --> e : chi x = 0
  --> r : ¬(-0.1835 ≤ x.ofLp 2 ∧ 3.442 * x.ofLp 1 + 2.01 * x.ofLp 2 ≤ 5.831116 ∧ -3.442 * x.ofLp 1 + 2.01 * x.ofLp 2 ≤ 5.831116)
  --> ⊢ U_es + U_mk (ix U_N 1 m) (ix U_N 2 m) ≤ U_es + U_s * 0
  · rcases b with b|⟨_,_,_⟩; linarith; /-> left✝¹ : -0.1835 ≤ U_t 2 (ix U_N 2 m);  left✝ : 3.442 * U_t 1 (ix U_N 1 m + 1) + 2.01 * U_t 2 (ix U_N 2 m + 1) ≤ 5.831116;  right✝ : -3.442 * U_t 1 (ix U_N 1 m) + 2.01 * U_t 2 (ix U_N 2 m + 1) ≤ 5.831116 -/ exact (r ⟨by linarith,by linarith,by linarith⟩).elim
def U_fS (s:ℕ) (x:Space) : ℝ := if c_box s=1 then (U_B F).bx x else 1
def U_Vh (x:Space) : ℝ := ∑ s ∈ range (c_nK), c_CK s*(U_fS F s x*((∑ j ∈ range (c_nT), U_ww s j*GT j x)-1/2))
lemma U_Vh_s : Slow (U_Vh F) := .sum _ fun s _ => ((Slow.ite (U_B F).bx_r.slow (.const 1)).mul ((Slow.sum _ fun _ h => (GT_s C h).const_mul _).sub (.const _))).const_mul _
lemma U_loc {u:(Space → ℝ)} (hu:Test u) : U_Ql ((U_B F).cf u)+quad (tot U_n) U_YY ((U_B F).cf u)+U_e0*(U_B F).rh u u-(U_es+U_e+0.1875)*(∫x,(U_B F).bx x*u x^2)+U_E1*(∫x,u x^2) ≤ (∫x,gradSq u x)/2+∫x,(U_Vh F x-Vn x+U_s*chi x)*u x^2 := by
  obtain ⟨t0,-,t1⟩ := (F.2.2.2.2.2.2.2.2.2.2.2.2.2.2.1); obtain ⟨x1,x2,m0,m1,x3,x4⟩ := (F.2.2.2.2.2.2.2.2.2.2.2.2.2.2.2.2.2.2.2.2.1)
  --> t0 : 0 ≤ U_th;  t1 : U_th + ∑ A ∈ range 4, c_Th A ≤ 1;  x1 : π / 6 < U_ch;  x2 : U_ch < π / 2
  --> m0 : 0 ≤ U_mu;  m1 : U_mu + ∑ A ∈ range 4, c_Th A * rexp (-c_B A * 1 ^ 2) ≤ 1
  --> x3 : U_e ≤ U_X0 - U_mu * U_cA;  x4 : U_e ≤ U_X0 + U_s + U_mu * (2 * U_ck ^ 2)
  have T0 A (h:A∈range 4) := ((C.2.2.2.2.2.2.2.2.1) A (mem_range.1 h)).2.2.2.1.le
  --> T0 : ∀ A ∈ range 4, 0 ≤ c_Th A
  have B0 A (h:A∈range 4) := ((C.2.2.2.2.2.2.2.2.1) A (mem_range.1 h)).2.1.le
  --> B0 : ∀ A ∈ range 4, 0 ≤ c_B A
  have h1 := U_disc C F ((U_B F).U u)
  --> h1 : U_Ql (U_cc ((U_B F).U u)) + U_e0 * (dot (tot U_N) ((U_B F).U u) ((U_B F).U u) - dot (tot U_n) (U_cc ((U_B F).U u)) (U_cc ((U_B F).U u))) - 0.1875 * dot (tot U_N) ((U_B F).U u) ((U_B F).U u) ≤ ∑ d ∈ range 3, quad (tot U_N) (kr U_N U_N (on d (U_K d))) ((U_B F).U u) + ∑ j ∈ range c_nT, U_net j * quad (tot U_N) (kr U_N U_N fun d => dg (U_gj j d)) ((U_B F).U u)
  have h2 := (U_B F).pot hu c_nT c_ta U_net c_tc U_ng U_e0 U_th t0 (fun j h => ((C.1) j h).2) (fun j h => U_sgn C F h) (F.2.2.2.2.2.2.2.2.2.2.2.2.2.2.2.1)
  --> h2 : ∑ j ∈ range c_nT, U_net j * quad (tot (U_B F).N) (kr (U_B F).N (U_B F).N fun d => dg ((U_B F).gb (U_ng j) (c_ta j) (c_tc j) d)) ((U_B F).U u) + U_e0 * ((∫ (x : Space), (U_B F).bx x * u x ^ 2) - dot (tot (U_B F).N) ((U_B F).U u) ((U_B F).U u)) ≤ (∑ j ∈ range c_nT, U_net j * ∫ (x : Space), (U_B F).bx x * (G3 (c_ta j) (c_tc j) x * u x ^ 2)) + U_th / 2 * ∫ (x : Space), (U_B F).bx x * gradSq u x
  let V (d:ℕ) (t:ℝ) := 1-U_th-∑ A ∈ range (4), c_Th A*ga (c_B A) (c_X A d) t
  have sV d : Slow (V d) := (Slow.const _).sub (.sum _ fun A h => (ga_slow (B0 A h) _).const_mul _)
  have h3 (d:Fin 3) : quad (tot U_N) (kr U_N U_N (on d (U_K d))) ((U_B F).U u) ≤ _ := (U_B F).kin hu d ((F.2.1) d d.2) (w:=U_kw d) (sV d)
    (fun t => by have := sum_le_sum fun A h => mul_le_of_le_one_right (T0 A h) (ga_le (B0 A h) (c_X A d) t); simp only [V]; linarith) ((F.2.2.2.2.2.2.2.2.2.2.2.2.1) d d.2)
    fun l _ t a b => sub_le_sub_left (sum_le_sum fun A h => mul_le_mul_of_nonneg_left (ga_M (B0 A h) a b _) (T0 A h)) _
  --> h3 : ∀ (d : Fin 3), quad (tot U_N) (kr U_N U_N (on (↑d) (U_K ↑d))) ((U_B F).U u) ≤ (∫ (x : Space), (U_B F).bx x * V (↑d) (x.ofLp d) * pd (unit d) u x ^ 2) / 2
  have h4 := U_step C F hu
  --> h4 : quad (tot U_n) U_YY ((U_B F).cf u) ≤ ∫ (x : Space), (U_B F).bx x * ((U_es + U_s * chi x) * u x ^ 2)
  have h5 := nucs C hu
  --> h5 : ∫ (x : Space), Vn x * u x ^ 2 ≤ (∫ (x : Space), Vb x * u x ^ 2) + ∫ (x : Space), (∑ A ∈ range 4, c_Th A * G3 (c_B A) (c_X A) x) / 2 * gradSq u x
  let T (t:ℝ) := U_mu*(1-iv (U_t 0 0) (U_t 0 (U_N 0)) t)
  have sT : Slow T := by simp only [T]; /-> ⊢ Slow fun t => U_mu * (1 - iv (U_t 0 0) (U_t 0 (U_N 0)) t) -/ fun_prop
  have h6 := conf sT (fun t => mul_nonneg m0 (sub_nonneg.2 (iv_le _ _ _))) hu x1 x2 (k:=U_ck) (A:=U_cA) rfl rfl
  --> h6 : ∫ (x : Space), T (x.ofLp 0) * ((U_cA + 2 * U_ck ^ 2) * chi x - U_cA) * u x ^ 2 ≤ (∫ (x : Space), T (x.ofLp 0) * gradSq u x) / 2
  have h7 := (U_B F).UU hu.rapid
  --> h7 : dot (tot (U_B F).N) ((U_B F).U u) ((U_B F).U u) ≤ ∫ (x : Space), (U_B F).bx x * u x ^ 2
  rw [sum_congr rfl (g:=fun j => U_net j*quad (tot U_N) (kr U_N U_N fun d => dg (U_gj j d)) ((U_B F).U u)) fun j hj => ?x] at h2
  case x => exact congrArg _ (kr_congr (n:=U_N) (fun d hd _ _ _ _ => by rw [U_gj_eq C F (mem_range.1 hj) hd]) _)
  --> h2 : ∑ j ∈ range c_nT, U_net j * quad (tot U_N) (kr U_N U_N fun d => dg (U_gj j d)) ((U_B F).U u) + … ≤ …
  have sN : Slow fun x => ∑ j ∈ range (c_nT), U_net j*GT j x := .sum _ fun _ h => (GT_s C h).const_mul _
  have sG : Slow fun x => ∑ A ∈ range (4), c_Th A*G3 (c_B A) (c_X A) x := .sum _ fun _ h => (GB_s C h).const_mul _
  have e2 : (∑ j ∈ range (c_nT), U_net j*∫x,(U_B F).bx x*(G3 (c_ta j) (c_tc j) x*u x^2))=∫x,(U_B F).bx x*(∑ j ∈ range (c_nT), U_net j*GT j x)*u x^2 := by
    simp only [← integral_const_mul]; rw [← integral_finsetSum]; ic x; dist; unfold GT; sc j hj; /-> x : Space;  j : ℕ;  hj : j < c_nT  ⊢ U_net j * ((U_B F).bx x * (G3 (c_ta j) (c_tc j) x * u x ^ 2)) = (U_B F).bx x * (U_net j * G3 (c_ta j) (c_tc j) x) * u x ^ 2 -/ ring
    --> ⊢ ∀ i ∈ range c_nT, Integrable (fun a => U_net i * ((U_B F).bx a * (G3 (c_ta i) (c_tc i) a * u a ^ 2))) volume
    exact fun j h => ((U_B F).bx_r.mul_slow ((GT_s C h).mul (hu.pow 2).rapid.slow)).integrable.const_mul _
  rw [e2] at h2
  --> h2 : … ≤ (∫ (x : Space), ((U_B F).bx x * ∑ j ∈ range c_nT, U_net j * GT j x) * u x ^ 2) + …
  have key x : (U_B F).bx x*(∑ j ∈ range (c_nT), U_net j*GT j x)*u x^2+U_th/2*((U_B F).bx x*gradSq u x)+(∑ d:Fin 3,(U_B F).bx x*V d (x d)*pd (unit d) u x^2)/2+(U_B F).bx x*((U_es+U_s*chi x)*u x^2)-(U_es+U_e)*((U_B F).bx x*u x^2)+U_E1*u x^2+Vb x*u x^2+(∑ A ∈ range (4), c_Th A*G3 (c_B A) (c_X A) x)/2*gradSq u x+T (x 0)*gradSq u x/2 ≤ gradSq u x/2+U_Vh F x*u x^2+U_s*chi x*u x^2+T (x 0)*((U_cA+2*U_ck^2)*chi x-U_cA)*u x^2 := by
    have g0 : 0 ≤ gradSq u x := by unfold gradSq; positivity
    have vb : Vb x=(∑ A ∈ range (4), c_k A)+∑ j ∈ range (c_nT), U_cn j*GT j x := rfl
    obtain ⟨e,i⟩|⟨e,i⟩ : ((U_B F).bx x=1∧∀k:Fin 3,U_t k 0 ≤ x k∧x k<U_t k (U_N k))∨((U_B F).bx x=0∧¬∀k:Fin 3,U_t k 0 ≤ x k∧x k<U_t k (U_N k)) := cb_cases _ _ x
    · have t : T (x 0)=0 := by simp only [T,show iv (U_t 0 0) (U_t 0 (U_N 0)) (x 0)=1 from if_pos (i 0)]; /-> ⊢ U_mu * (1 - 1) = 0 -/ ring
      have v : U_Vh F x=(∑ j ∈ range (c_nT), U_net j*GT j x)+(∑ j ∈ range (c_nT), U_cn j*GT j x)-∑ s ∈ range (c_nK), c_CK s/2 := by
        simp only [U_Vh,U_fS,e,ite_self,one_mul,U_net,sub_mul,mul_sub,sum_sub_distrib,mul_sum,sum_mul,mul_assoc,mul_one_div]; rw [sum_comm]; /-> ⊢ ∑ y ∈ range c_nT, ∑ x_1 ∈ range c_nK, c_CK x_1 * (U_ww x_1 y * GT y x) - ∑ x ∈ range c_nK, c_CK x / 2 = ∑ x_1 ∈ range c_nT, ∑ x_2 ∈ range c_nK, c_CK x_2 * (U_ww x_2 x_1 * GT x_1 x) - ∑ x_1 ∈ range c_nT, U_cn x_1 * GT x_1 x + ∑ j ∈ range c_nT, U_cn j * GT j x - ∑ s ∈ range c_nK, c_CK s / 2 -/ ring
      have k : ∑ d:Fin 3,V d (x d)*pd (unit d) u x^2 ≤ (1-U_th-∑ A ∈ range (4), c_Th A*G3 (c_B A) (c_X A) x)*gradSq u x := by
        rw [gradSq,mul_sum]; exact sum_le_sum fun d _ => mul_le_mul_of_nonneg_right (sub_le_sub_left (sum_le_sum fun A h => mul_le_mul_of_nonneg_left (G3_le (B0 A h) _ _ _) (T0 A h)) _) (sq_nonneg _)
      simp only [e,t,v,vb,U_E1,one_mul]; linarith only [k]
    have v : U_Vh F x=(∑ j ∈ range (c_nT), U_out j*GT j x)+(∑ j ∈ range (c_nT), U_cn j*GT j x)+((∑ s ∈ range (c_nK), if c_box s=1 then c_CK s/2 else 0)-∑ s ∈ range (c_nK), c_CK s/2) := by
      simp only [U_out,sub_mul,sum_sub_distrib,sub_add_cancel,sum_mul]; rw [sum_comm,← sum_sub_distrib,← sum_add_distrib,U_Vh]; sc s hs
      --> s : ℕ;  hs : s < c_nK
      --> ⊢ c_CK s * (U_fS F s x * (∑ j ∈ range c_nT, U_ww s j * GT j x - 1 / 2)) = ∑ x_1 ∈ range c_nT, (if c_box s = 1 then 0 else c_CK s * U_ww s x_1) * GT x_1 x + ((if c_box s = 1 then c_CK s / 2 else 0) - c_CK s / 2)
      rw [U_fS]; split_ifs; simp [e]; simp only [mul_assoc,← mul_sum]; /-> h✝ : ¬c_box s = 1  ⊢ c_CK s * (1 * …) = c_CK s * ∑ i ∈ range c_nT, U_ww s i * GT i x + (0 - c_CK s / 2) -/ ring
    have o : (∑ j ∈ range (c_nT), min 0 (U_out j)*exp (-c_ta j*U_ds j^2)) ≤ ∑ j ∈ range (c_nT), U_out j*GT j x := by
      sl j hj; /-> j : ℕ;  hj : j < c_nT  ⊢ min 0 (U_out j) * rexp (-c_ta j * U_ds j ^ 2) ≤ U_out j * GT j x -/ exact (mul_le_mul_of_nonpos_left (G3_out ((C.1) j hj).2.le ((F.2.2.2.2.2.2.2.2.2.2.2.2.2.2.2.2.2.2.2.2.2.1) j hj).1 ((F.2.2.2.2.2.2.2.2.2.2.2.2.2.2.2.2.2.2.2.2.2.1) j hj).2 i) (min_le_left _ _)).trans (mul_le_mul_of_nonneg_right (min_le_right _ _) (G3_pos _ _ _).le)
    have k := sum_le_sum fun A h => mul_le_mul_of_nonneg_left (G3_out (B0 A h) zero_le_one ((F.2.2.2.2.2.2.2.2.2.2.2.2.2.2.2.2.2.2.2.2.2.2.1) A (mem_range.1 h)) i) (T0 A h)
    --> k : ∑ i ∈ range 4, c_Th i * G3 (c_B i) (c_X i) x ≤ ∑ i ∈ range 4, c_Th i * rexp (-c_B i * 1 ^ 2)
    have tl : T (x 0) ≤ U_mu := mul_le_of_le_one_right m0 (sub_le_self _ (iv_nn _ _ _))
    have w : U_e ≤ U_X0+U_s*chi x+T (x 0)*((U_cA+2*U_ck^2)*chi x-U_cA) := by
      rcases chi_c x with ⟨c,r⟩|⟨c,-⟩ <;> rw [c]
      --> c : chi x = 1;  r : x ∈ region
      --> ⊢ U_e ≤ U_X0 + U_s * 1 + T (x.ofLp 0) * ((U_cA + 2 * U_ck ^ 2) * 1 - U_cA)
      · obtain ⟨r1,r2,r3⟩ := (reg_iff x).1 r
        --> r1 : -0.1835 ≤ x.ofLp 2;  r2 : 3.442 * x.ofLp 1 + 2.01 * x.ofLp 2 ≤ 5.831116
        --> r3 : -3.442 * x.ofLp 1 + 2.01 * x.ofLp 2 ≤ 5.831116
        have : iv (U_t 0 0) (U_t 0 (U_N 0)) (x 0)=0 := if_neg fun q => i fun k => by
          --> q : U_t 0 0 ≤ x.ofLp 0 ∧ x.ofLp 0 < U_t 0 (U_N 0);  k : Fin 3
          --> ⊢ U_t (↑k) 0 ≤ x.ofLp k ∧ x.ofLp k < U_t (↑k) (U_N ↑k)
          obtain ⟨a,b⟩ := (F.2.2.2.2.2.2.2.2.2.2.2.2.2.2.2.2.2.2.2.2.2.2.2.1) k k.2; fin_cases k; /-> k : ∑ i ∈ range 4, c_Th i * G3 (c_B i) (c_X i) x ≤ ∑ i ∈ range 4, c_Th i * rexp (-c_B i * 1 ^ 2);  a : U_t (↑((fun i => i) ⟨0, ⋯⟩)) 0 ≤ -3;  b : 3 ≤ U_t (↑((fun i => i) ⟨0, ⋯⟩)) (U_N ↑((fun i => i) ⟨0, ⋯⟩))  ⊢ U_t (↑((fun i => i) ⟨0, ⋯⟩)) 0 ≤ x.ofLp ((fun i => i) ⟨0, ⋯⟩) ∧ x.ofLp ((fun i => i) ⟨0, ⋯⟩) < U_t (↑((fun i => i) ⟨0, ⋯⟩)) (U_N ↑((fun i => i) ⟨0, ⋯⟩)) -/ exact q
          --> k : ∑ i ∈ range 4, c_Th i * G3 (c_B i) (c_X i) x ≤ ∑ i ∈ range 4, c_Th i * rexp (-c_B i * 1 ^ 2)
          --> a : U_t (↑((fun i => i) ⟨1, ⋯⟩)) 0 ≤ -3
          --> b : 3 ≤ U_t (↑((fun i => i) ⟨1, ⋯⟩)) (U_N ↑((fun i => i) ⟨1, ⋯⟩))
          --> ⊢ U_t (↑((fun i => i) ⟨1, ⋯⟩)) 0 ≤ x.ofLp ((fun i => i) ⟨1, ⋯⟩) ∧ x.ofLp ((fun i => i) ⟨1, ⋯⟩) < U_t (↑((fun i => i) ⟨1, ⋯⟩)) (U_N ↑((fun i => i) ⟨1, ⋯⟩))
          all_goals simp at a b ⊢; constructor <;> linarith only [a,b,r1,r2,r3]
        simp only [T,this]; /-> ⊢ U_e ≤ U_X0 + U_s * 1 + U_mu * (1 - 0) * ((U_cA + 2 * U_ck ^ 2) * 1 - U_cA) -/ linarith only [x4]
      --> c : chi x = 0  ⊢ U_e ≤ U_X0 + U_s * 0 + T (x.ofLp 0) * ((U_cA + 2 * U_ck ^ 2) * 0 - U_cA)
      · linarith only [x3,mul_le_mul_of_nonneg_right tl (show 0 ≤ U_cA by unfold U_cA; /-> ⊢ 0 ≤ U_ck ^ 2 * (sin U_ch / cos U_ch - sin (π / 2 - 2 * U_ch) / cos (π / 2 - 2 * U_ch)) ^ 2 / 2 -/ positivity)]
    simp only [e,v,vb,U_E1,zero_mul,sum_const_zero]; rw [U_X0] at w
    --> w : U_e ≤ (∑ j ∈ range c_nT, min 0 (U_out j) * rexp (-c_ta j * U_ds j ^ 2) + ∑ s ∈ range c_nK, if c_box s = 1 then c_CK s / 2 else 0) + U_s * chi x + …
    --> ⊢ (long)
    linear_combination u x^2*(w+o)+gradSq u x/2*(k+tl+m1)
  have e3 : ∫x,(U_Vh F x-Vn x+U_s*chi x)*u x^2=(∫x,U_Vh F x*u x^2)-(∫x,Vn x*u x^2)+∫x,U_s*chi x*u x^2 := by
    have := U_Vh_s C F; simp only [add_mul,sub_mul]; /-> this : Slow (U_Vh F)  ⊢ ∫ (x : Space), U_Vh F x * u x ^ 2 - Vn x * u x ^ 2 + U_s * chi x * u x ^ 2 = … -/ isp
  have s1 := U_Vh_s C F; have s2 := Vb_s C
  --> s1 : Slow (U_Vh F);  s2 : Slow Vb
  have h8 := sum_le_sum (s:=univ) fun d _ => h3 d
  --> h8 : ∑ i, quad (tot U_N) (kr U_N U_N (on (↑i) (U_K ↑i))) ((U_B F).U u) ≤ ∑ i, (∫ (x : Space), (U_B F).bx x * V (↑i) (x.ofLp i) * pd (unit i) u x ^ 2) / 2
  rw [← sum_range fun d => quad (tot U_N) (kr U_N U_N (on d (U_K d))) ((U_B F).U u),← sum_div] at h8
  --> h8 : ∑ i ∈ range 3, quad (tot U_N) (kr U_N U_N (on i (U_K i))) ((U_B F).U u) ≤ (∑ i, ∫ (x : Space), …) / 2
  clear_value T V
  obtain ⟨N1,hN⟩ : ∃N1:(Space → ℝ),∀x,(∑ j ∈ range (c_nT), U_net j*GT j x)=N1 x := ⟨_,fun _ => rfl⟩
  obtain ⟨G1,hG⟩ : ∃G1:(Space → ℝ),∀x,(∑ A ∈ range (4), c_Th A*G3 (c_B A) (c_X A) x)=G1 x := ⟨_,fun _ => rfl⟩
  simp only [hN,hG] at key sN sG h2 h5
  --> key : ∀ (x : Space), (U_B F).bx x * N1 x * u x ^ 2 + … + (∑ x_1, (U_B F).bx x * V (↑x_1) (x.ofLp x_1) * pd (unit x_1) u x ^ 2) / 2 + … - … + U_E1 * u x ^ 2 + Vb x * u x ^ 2 + G1 x / 2 * gradSq u x + T (x.ofLp 0) * gradSq u x / 2 ≤ …
  --> sN : Slow fun x => N1 x;  sG : Slow fun x => G1 x
  --> h2 : … ≤ (∫ (x : Space), (U_B F).bx x * N1 x * u x ^ 2) + …
  --> h5 : ∫ (x : Space), Vn x * u x ^ 2 ≤ (∫ (x : Space), Vb x * u x ^ 2) + ∫ (x : Space), G1 x / 2 * gradSq u x
  obtain ⟨V1,hV⟩ : ∃V1:Fin 3 → (Space → ℝ),∀(d:Fin 3) (x:Space),V d (x d)=V1 d x := ⟨_,fun _ _ => rfl⟩
  obtain ⟨T1,hT⟩ : ∃T1:(Space → ℝ),∀x:Space,T (x 0)=T1 x := ⟨_,fun _ => rfl⟩
  have s3 (d:Fin 3) := slow_co (sV d) d; have s4 := slow_co sT 0
  --> s3 : ∀ (d : Fin 3), Slow fun x => V (↑d) (x.ofLp d);  s4 : Slow fun x => T (x.ofLp 0)
  simp only [hV,hT] at key s3 s4 h8 h6
  --> key : ∀ (x : Space), … + (∑ x_1, (U_B F).bx x * V1 x_1 x * pd (unit x_1) u x ^ 2) / 2 + … - … + U_E1 * u x ^ 2 + Vb x * u x ^ 2 + G1 x / 2 * gradSq u x + T1 x * gradSq u x / 2 ≤ … + T1 x * … * u x ^ 2
  --> s3 : ∀ (d : Fin 3), Slow fun x => V1 d x;  s4 : Slow fun x => T1 x
  --> h8 : … ≤ (∑ x, ∫ (x_1 : Space), (U_B F).bx x_1 * V1 x x_1 * pd (unit x) u x_1 ^ 2) / 2
  --> h6 : ∫ (x : Space), T1 x * … * u x ^ 2 ≤ (∫ (x : Space), T1 x * gradSq u x) / 2
  have := integral_mono (μ:=volume) (by fun_prop) (by fun_prop) key
  isp at this
  have e4 : (U_B F).rh u u=(∫x,(U_B F).bx x*u x^2)-dot (tot U_n) ((U_B F).cf u) ((U_B F).cf u) := by simp only [sq]; /-> ⊢ (U_B F).rh u u = (∫ (x : Space), (U_B F).bx x * (u x * u x)) - dot (tot U_n) ((U_B F).cf u) ((U_B F).cf u) -/ rfl
  rw [show U_cc ((U_B F).U u)=(U_B F).cf u from rfl] at h1; rw [show (U_B F).N=U_N from rfl] at h2 h7
  --> h1 : U_Ql ((U_B F).cf u) + U_e0 * (… - dot (tot U_n) ((U_B F).cf u) ((U_B F).cf u)) - … ≤ …
  --> h7 : dot (tot U_N) ((U_B F).U u) ((U_B F).U u) ≤ ∫ (x : Space), (U_B F).bx x * u x ^ 2
  --> h2 : … + U_e0 * (… - dot (tot U_N) ((U_B F).U u) ((U_B F).U u)) ≤ …
  rw [e3,e4]; /-> ⊢ (… + U_e0 * ((∫ (x : Space), (U_B F).bx x * u x ^ 2) - dot (tot U_n) ((U_B F).cf u) ((U_B F).cf u)) - …) + U_E1 * ∫ (x : Space), u x ^ 2 ≤ (∫ (x : Space), gradSq u x) / 2 + (((∫ (x : Space), U_Vh F x * u x ^ 2) - ∫ (x : Space), Vn x * u x ^ 2) + ∫ (x : Space), U_s * chi x * u x ^ 2) -/ linarith only [this,h1,h2,h4,h5,h6,h7,h8]

end W
end
end

-- Module UB
section
noncomputable section
open Finset QM Real
open Numerics hiding erf
set_option maxHeartbeats 1000000
namespace W
def U_dt (v c:Ve) := dot (tot U_n) v c
def U_QV (c:Ve) (a:ℕ) := ∑ w ∈ range (2), ∑ i ∈ range (3), U_dt (U_VV a w i) c*U_dt (U_VB a w i) c
def U_QS (c:Ve) (k:ℕ) := ∑ w ∈ range (2), U_dt (U_SA k w) c*U_dt (U_SB k w) c
def U_f1d (a d:ℕ) (t:ℝ) := ∑ l ∈ range (14), c_FL (U_fs a+9) (U_fi a d) l*ga (c_AK (U_fs a+9)) (c_FZ (U_fs a+9) l) t
def U_g1 (k d:ℕ) (t:ℝ) := U_nu k d*ga (c_sa k) (c_sc k d) t
variable (C:Co.Facts) (F:UN.Facts)
include C F
lemma U_low (c:Ve) : quad (tot U_n) U_LM c-U_LE 1*dot (tot U_n) c c ≤ (∑ a ∈ range (U_nA), U_QV c a)+((∑ k ∈ range (c_nS), U_QS c k)+((∑ r ∈ range (U_nR), dot (tot U_n) (U_yv r) c^2)+∑ r ∈ range (U_nH), U_dt (U_Hv r) c^2)) := by
  have e : U_LM=fun I J => ∑ t ∈ range (U_nL), U_LR 0 t I*U_LR 1 t J := by
    ext I J
    --> I J : ℕ  ⊢ U_LM I J = ∑ t ∈ range U_nL, U_LR 0 t I * U_LR 1 t J
    have k : U_LD ((0*U_T+I)*U_H2) ((1*U_T+J)*U_H2)=∑ t ∈ range (U_nL), U_LN 0 I t*U_LN 1 J t := by
      rw [(F.2.2.2.2.2.2.2.2.2.2.2.2.2.2.2.2.2.2.2.2.2.2.2.2.2.2.2.2.2.2.2.2.1)]; symm
      --> ⊢ ∑ t ∈ range (U_H2 * 2), U_LN 0 I t * U_LN 1 J t = U_LD ((0 * U_T + I) * U_H2) ((1 * U_T + J) * U_H2)
      refine (sum_range_div_mod U_H2 2 fun h r => (if r=0 then U_LP ((0*U_T+I)*U_H2+h)%4294967296 else U_LP ((0*U_T+I)*U_H2+h)/4294967296)*(if r=0 then U_LP ((1*U_T+J)*U_H2+h)%4294967296 else U_LP ((1*U_T+J)*U_H2+h)/4294967296)).trans ?_
      --> ⊢ (∑ i ∈ range U_H2, ∑ j ∈ range 2, (if j = 0 then U_LP ((0 * U_T + I) * U_H2 + i) % 4294967296 else U_LP ((0 * U_T + I) * U_H2 + i) / 4294967296) * if j = 0 then U_LP ((1 * U_T + J) * U_H2 + i) % 4294967296 else U_LP ((1 * U_T + J) * U_H2 + i) / 4294967296) = …
      rw [U_LD]; sc t ht; /-> t : ℕ;  ht : t < U_H2  ⊢ (∑ j ∈ range 2, (if j = 0 then U_LP ((0 * U_T + I) * U_H2 + t) % 4294967296 else U_LP ((0 * U_T + I) * U_H2 + t) / 4294967296) * if j = 0 then U_LP ((1 * U_T + J) * U_H2 + t) % 4294967296 else U_LP ((1 * U_T + J) * U_H2 + t) / 4294967296) = U_pr (U_LP ((0 * U_T + I) * U_H2 + t)) (U_LP ((1 * U_T + J) * U_H2 + t)) -/ simp only [sum_range_succ,sum_range_zero,if_true,one_ne_zero,if_false,U_pr,zero_add]
    simp only [U_LM,k,U_LS,U_LO,U_LR]; push_cast; dist; sc t ht; /-> t : ℕ;  ht : t < U_nL  ⊢ (↑(U_LN 0 I t) * ↑(U_LN 1 J t) - ↑(U_off t) * ↑(U_LN 0 I t) - ↑(U_off t) * ↑(U_LN 1 J t) + ↑(U_off t) ^ 2) / U_oc ^ 2 = (↑(U_LN 0 I t) - ↑(U_off t)) / U_oc * ((↑(U_LN 1 J t) - ↑(U_off t)) / U_oc) -/ ring
  trans ∑ t ∈ range (U_nL), U_dt (U_L1 0 t) c*U_dt (U_L1 1 t) c
  --> ⊢ quad (tot U_n) U_LM c - U_LE 1 * dot (tot U_n) c c ≤ ∑ t ∈ range U_nL, U_dt (U_L1 0 t) c * U_dt (U_L1 1 t) c
  · rw [e,quad_sum,U_LE,mul_one,sum_mul,← sum_sub_distrib]; sl t ht; rw [quad_outer]
    --> t : ℕ;  ht : t < U_nL
    --> ⊢ (∑ i ∈ range (tot U_n), U_LR 0 t i * c i) * ∑ i ∈ range (tot U_n), U_LR 1 t i * c i - (√(∑ I ∈ range U_T, U_LR 0 t I ^ 2) * √(∑ I ∈ range U_T, (U_L 1 t I - U_LR 1 t I) ^ 2) + √(∑ I ∈ range U_T, (U_L 0 t I - U_LR 0 t I) ^ 2) * √(∑ I ∈ range U_T, U_L 1 t I ^ 2)) * dot (tot U_n) c c ≤ …
    refine (rnd (tot U_n) (U_L 0 t) (U_L 1 t) (U_LR 0 t) (U_LR 1 t) c).trans_eq ?_
    --> ⊢ dot (tot U_n) (U_L 0 t) c * dot (tot U_n) (U_L 1 t) c = U_dt (U_L1 0 t) c * U_dt (U_L1 1 t) c
    rw [show U_L 0 t=fun I => U_sc t*U_L1 0 t I from rfl,show U_L 1 t=fun I => U_L1 1 t I/U_sc t from rfl,dot_mul,dot_div,U_dt,U_dt]; have := (F.2.2.2.2.2.2.2.2.2.2.2.2.2.2.2.2.2.2.2.2.2.2.2.2.2.2.2.2.2.2.2.1) t ht; /-> this : 0 < U_sc t  ⊢ U_sc t * dot (tot U_n) (U_L1 0 t) c * (dot (tot U_n) (U_L1 1 t) c / U_sc t) = dot (tot U_n) (U_L1 0 t) c * dot (tot U_n) (U_L1 1 t) c -/ field_simp
  --> ⊢ ∑ t ∈ range U_nL, U_dt (U_L1 0 t) c * U_dt (U_L1 1 t) c ≤ …
  apply le_of_eq; simp only [U_QV,U_QS]
  --> ⊢ … = ∑ a ∈ range U_nA, ∑ w ∈ range 2, ∑ i ∈ range 3, U_dt (U_VV a w i) c * U_dt (U_VB a w i) c + (∑ k ∈ range c_nS, ∑ w ∈ range 2, U_dt (U_SA k w) c * U_dt (U_SB k w) c + …)
  rw [← sum_range_div_mod U_nA 2,← sum_range_div_mod _ 3,← sum_range_div_mod c_nS 2,← sum_cat U_nR U_nH (fun t => U_dt (U_L3 t) c*U_dt (U_L3 t) c),← sum_cat (c_nS*2) _ fun t => U_dt (U_L2 0 t) c*U_dt (U_L2 1 t) c]
  --> ⊢ … = ∑ p ∈ range (U_nA * 2 * 3), U_dt (U_VV (p / 3 / 2) (p / 3 % 2) (p % 3)) c * U_dt (U_VB (p / 3 / 2) (p / 3 % 2) (p % 3)) c + ∑ t ∈ range (c_nS * 2 + (U_nR + U_nH)), U_dt (U_L2 0 t) c * U_dt (U_L2 1 t) c
  refine sum_cat _ _ _ _ _ ?_ ?_
  --> ⊢ ∀ t < U_nA * 2 * 3, … = U_dt (U_VV (t / 3 / 2) (t / 3 % 2) (t % 3)) c * U_dt (U_VB (t / 3 / 2) (t / 3 % 2) (t % 3)) c
  all_goals intros; simp +unfoldPartialApp [U_L1,U_L2,U_L3,U_dt,sq, *]
lemma U_mat (c:Ve) : quad (tot U_n) U_M c ≤ U_Ql c+quad (tot U_n) U_YY c-(U_es+U_e+0.1875)*dot (tot U_n) c c+(∑ a ∈ range (U_nA), U_QV c a)+(∑ k ∈ range (c_nS), U_QS c k)+∑ r ∈ range (U_nH), U_dt (U_Hv r) c^2 := by
  have e : U_PM=fun I J => ∑ j ∈ range (c_nT), U_net j*kr U_n U_n (U_Gj j) I J := by
    ext I J; simp only [U_PM,U_YZ,U_G0,mul_sum]; rw [sum_comm]; sc j hj; simp [((F.2.2.2.2.2.2.2.2.1) j hj 0 l0).1,kr,U_Gj,ix0,ix1,ix2,U_Q]; /-> I J j : ℕ;  hj : j < c_nT  ⊢ U_G 0 (U_fa j 0) (I / (U_n 1 * U_n 2)) (J / (U_n 1 * U_n 2)) * (U_net j * U_G 1 (U_fa j 1) (I % (U_n 1 * U_n 2) / U_n 2) (J % (U_n 1 * U_n 2) / U_n 2) * U_G 2 (U_fa j 2) (I % U_n 2) (J % U_n 2)) = U_net j * (U_G 0 (U_fa j 0) (I / (U_n 1 * U_n 2)) (J / (U_n 1 * U_n 2)) * U_G 1 (U_fa j 1) (I % (U_n 1 * U_n 2) / U_n 2) (J % (U_n 1 * U_n 2) / U_n 2) * U_G 2 (U_fa j 2) (I % U_n 2) (J % U_n 2)) -/ ring
  have sy : Sy U_PM := fun I J => by rw [e]; dsimp only; sc j hj; /-> I J j : ℕ;  hj : j < c_nT  ⊢ U_net j * kr U_n U_n (U_Gj j) I J = U_net j * kr U_n U_n (U_Gj j) J I -/ rw [kr_sy fun d hd => (U_sand C F hj d hd).sy]
  have ke I J : U_KE I J=∑ j ∈ range (3), kr U_n U_n (U_GG j) I J := by
    unfold U_KE; split_ifs with h; /-> h : U_ix 1 I = U_ix 1 J ∨ U_ix 2 I = U_ix 2 J  ⊢ ∑ j ∈ range 3, U_GG j 0 (U_ix 0 I) (U_ix 0 J) * U_GG j 1 (U_ix 1 I) (U_ix 1 J) * U_GG j 2 (U_ix 2 I) (U_ix 2 J) = … -/ rfl
    --> h : ¬(U_ix 1 I = U_ix 1 J ∨ U_ix 2 I = U_ix 2 J)  ⊢ 0 = ∑ j ∈ range 3, kr U_n U_n (U_GG j) I J
    obtain ⟨a,b⟩ : ¬ix U_n 1 I=ix U_n 1 J∧¬ix U_n 2 I=ix U_n 2 J := not_or.1 h
    simp [s3,kr,U_GG,c_dl,a,b]
  have m : U_M=fun I J => (if I < J then 0 else if I=J then U_PM I J else 2*U_PM I J)+(∑ j ∈ range (3), kr U_n U_n (U_GG j) I J)+U_YY I J+U_LM I J-(U_es+U_e+0.1875+U_LE 1)*dl I J := by simp only [← ke]; /-> ⊢ U_M = fun I J => … + U_KE I J + U_YY I J + U_LM I J - … -/ rfl
  rw [m,quad_sub,quad_add,quad_add,quad_add,quad_tri sy,e,quad_sum,quad_sum]
  --> ⊢ ∑ a ∈ range c_nT, quad (tot U_n) (fun I J => U_net a * kr U_n U_n (U_Gj a) I J) c + ∑ a ∈ range 3, quad (tot U_n) (kr U_n U_n (U_GG a)) c + quad (tot U_n) U_YY c + quad (tot U_n) U_LM c - quad (tot U_n) (fun I J => (U_es + U_e + 0.1875 + U_LE 1) * dl I J) c ≤ …
  simp only [quad_mul,quad_dl,U_Ql,s3,U_GG0 l0,U_GG0 l1,U_GG0 l2]; linarith [U_low C F c]
lemma U_pos {u:(Space → ℝ)} (hu:Test u) : 0 ≤ ∑ σ ∈ range (4), quad (tot U_n) U_M ((U_B F).cf (rf σ u)) := by
  refine (U_B F).blocks hu.rapid U_M (F.2.2.2.2.2.2.1) (psd_congr (psd_of_blocks (n:=U_T) (F.2.2.2.2.2.2.2.2.2.2.2.2.2.2.2.2.2.2.2.2.2.2.2.2.2.2.2.2.2.2.2.2.2.2.2.1) U_bl U_bp fun I h => ⟨((F.2.2.2.2.2.2.2.2.2.2.2.2.2.2.2.2.2.2.2.2.2.2.2.2.2.2.2.2.2.2.2.2.2.1) I h).1,((F.2.2.2.2.2.2.2.2.2.2.2.2.2.2.2.2.2.2.2.2.2.2.2.2.2.2.2.2.2.2.2.2.2.1) I h).2.1⟩) fun I hI J hJ => ?_)
  --> I : ℕ;  hI : I < tot (U_B F).n;  J : ℕ;  hJ : J < tot (U_B F).n
  --> ⊢ (if U_bl I = U_bl J then U_M (U_bi (U_bl I) (U_bp I)) (U_bi (U_bl I) (U_bp J)) else 0) = if 2 * (U_B F).par 0 (ix (U_B F).n 0 I) + (U_B F).par 1 (ix (U_B F).n 1 I) = 2 * (U_B F).par 0 (ix (U_B F).n 0 J) + (U_B F).par 1 (ix (U_B F).n 1 J) then U_M I J else 0
  show _=if U_bl I=U_bl J then _ else _
  --> ⊢ … = if U_bl I = U_bl J then U_M I J else 0
  split_ifs with e; rw [((F.2.2.2.2.2.2.2.2.2.2.2.2.2.2.2.2.2.2.2.2.2.2.2.2.2.2.2.2.2.2.2.2.2.1) I hI).2.2,e,((F.2.2.2.2.2.2.2.2.2.2.2.2.2.2.2.2.2.2.2.2.2.2.2.2.2.2.2.2.2.2.2.2.2.1) J hJ).2.2]; /-> e : ¬U_bl I = U_bl J  ⊢ 0 = 0 -/ rfl
def U_gf (a:ℕ) : (Space → ℝ) := fun x => (U_B F).bx x*S3 (U_f1d a) x
def U_us' (k:ℕ) : (Space → ℝ) := fun x => if k < c_nS then (U_B F).bx x*S3 (U_g1 k) x else 0
lemma U_us_e {k} (h:k < c_nS) : U_us' F k=fun x => (U_B F).bx x*S3 (U_g1 k) x := by ext; /-> x✝ : Space  ⊢ U_us' F k x✝ = (U_B F).bx x✝ * S3 (U_g1 k) x✝ -/ exact if_pos h
lemma U_gf_r {a} (h:a<U_nA) : Rapid (U_gf F a) := (U_B F).bx_r.mul_slow (S3_slow fun _ => .sum _ fun _ _ => (ga_slow ((C.2.2.1) _ ((F.2.2.2.2.2.2.2.2.2.2.2.2.2.2.2.2.2.2.2.2.2.2.2.2.2.1) a h).1).2.le _).const_mul _)
lemma U_us_r (k) : Rapid (U_us' F k) := by
  unfold U_us'; split_ifs with h; /-> h : k < c_nS  ⊢ Rapid fun x => (U_B F).bx x * S3 (U_g1 k) x -/ exacts [(U_B F).bx_r.mul_slow (S3_slow fun _ => (ga_slow ((C.2.2.2.2.2.2.2.2.2.2.1) k h).1.le _).const_mul _),.zero]
def U_OV (a:ℕ) (u:(Space → ℝ)) := VO 3 (U_ve a) (U_pp a 0) (U_pp a 1) (fun i => ip ((U_B F).TF (U_VV a 0 i)) u) (fun i => ip ((U_B F).TF (U_VV a 1 i)) u) (fun i => ip (fun y => U_gf F a y*(U_B F).TF (U_VV a 0 i) y) u) fun i => ip (fun y => U_gf F a y*(U_B F).TF (U_VV a 1 i) y) u
lemma U_var {a} (h:a<U_nA) {u:(Space → ℝ)} (hu:Rapid u) : U_QV ((U_B F).cf u) a-U_vc a*(∑ w ∈ range (2), ∑ i ∈ range (3), U_vh a w i)*(U_B F).rh u u ≤ U_vc a*U_OV F a u := by
  obtain ⟨f1,-,-,f4⟩ := (F.2.2.2.2.2.2.2.2.2.2.2.2.2.2.2.2.2.2.2.2.2.2.2.2.2.1) a h; obtain ⟨c0,a0⟩ := (C.2.2.1) _ f1
  --> f1 : U_fs a + 9 < c_nK;  f4 : ∀ w < 2, ∀ i < 3, 0 < U_vh a w i;  c0 : 0 ≤ c_CK (U_fs a + 9)
  --> a0 : 0 < c_AK (U_fs a + 9)
  have sg : Slow (S3 (U_f1d a)) := S3_slow fun _ => .sum _ fun _ _ => (ga_slow a0.le _).const_mul _
  have k w (hw:w < 2) i (hi:i < 3) (z:ℝ) : 2*z*dot (tot U_n) (U_GV a w i) ((U_B F).cf u)-U_la a w i/U_vh a w i*z^2-U_vh a w i*(U_B F).rh u u ≤ 2*z*ip (fun y => U_gf F a y*(U_B F).TF (U_VV a w i) y) u := by
    have e v y : U_gf F a y*(U_B F).TF v y=S3 (U_f1d a) y*(U_B F).TF v y := by rw [U_gf,mul_right_comm,(U_B F).TF_in,mul_comm]
    have c1 : (U_B F).cf (fun y => S3 (U_f1d a) y*(U_B F).TF (U_VV a w i) y)=U_GV a w i := by
      rw [(U_B F).cf_g _ _ (fun d => U_av 0 (U_fs a) d (U_fi a d)) fun d hd j hj => ?_]
      --> ⊢ mv (tot (U_B F).n) (kr (U_B F).n (U_B F).n fun d k l => ∑ i ∈ range ((U_B F).N d), (U_B F).E d k i * U_av 0 (U_fs a) d (U_fi a d) i * (U_B F).E d l i) (U_VV a w i) = U_GV a w i
      · ext I; rw [mv3]; rfl
      --> d : ℕ;  hd : d < 3;  j : ℕ;  hj : j < (U_B F).N d
      --> ⊢ U_av 0 (U_fs a) d (U_fi a d) j = (∫ (t : ℝ), ch ((U_B F).t d) j t * U_f1d a d t) / hh ((U_B F).t d) j
      rw [U_av,if_pos rfl]; refine congrArg₂ (·/·) ?_ rfl
      --> ⊢ ∑ l ∈ range 14, c_FL (U_fs a + 9) (U_fi a d) l * U_J1 (U_fs a) d j l = ∫ (t : ℝ), ch ((U_B F).t d) j t * U_f1d a d t
      simp only [ch,U_f1d]; rw [iv_sum _ fun _ => by fun_prop]; sc l hl; rw [iv_mul,ga_iv a0 ((U_B F).mo d hd j hj).le]; /-> l : ℕ;  hl : l < 14  ⊢ … = c_FL (U_fs a + 9) (U_fi a d) l * gI (c_AK (U_fs a + 9)) (c_FZ (U_fs a + 9) l) ((U_B F).t d j) ((U_B F).t d (j + 1)) -/ rfl
    have c2 := (U_B F).cf_g (U_VV a w i) (fun d t => U_f1d a d t*U_f1d a d t) (fun d => U_av 1 (U_fs a) d (U_fi a d)) fun d hd j hj => by
      --> d : ℕ;  hd : d < 3;  j : ℕ;  hj : j < (U_B F).N d
      --> ⊢ U_av 1 (U_fs a) d (U_fi a d) j = (∫ (t : ℝ), ch ((U_B F).t d) j t * (U_f1d a d t * U_f1d a d t)) / hh ((U_B F).t d) j
      rw [U_av,if_neg one_ne_zero]; refine congrArg₂ (·/·) ?_ rfl
      --> ⊢ ∑ l ∈ range 14, ∑ k ∈ range 14, c_FL (U_fs a + 9) (U_fi a d) l * c_FL (U_fs a + 9) (U_fi a d) k * U_J2 (U_fs a) d j l k = ∫ (t : ℝ), …
      simp only [ch,U_f1d,sum_mul_sum]; rw [iv_sum _ fun _ => by fun_prop]; sc l hl; rw [iv_sum _ fun _ => by fun_prop]; sc m hm
      --> l : ℕ;  hl : l < 14;  m : ℕ;  hm : m < 14
      --> ⊢ c_FL (U_fs a + 9) (U_fi a d) l * c_FL (U_fs a + 9) (U_fi a d) m * U_J2 (U_fs a) d j l m = ∫ (x : ℝ), iv ((U_B F).t d j) ((U_B F).t d (j + 1)) x * (c_FL (U_fs a + 9) (U_fi a d) l * ga (c_AK (U_fs a + 9)) (c_FZ (U_fs a + 9) l) x * (c_FL (U_fs a + 9) (U_fi a d) m * ga (c_AK (U_fs a + 9)) (c_FZ (U_fs a + 9) m) x))
      simp only [mul_mul_mul_comm (c_FL _ _ l)]; rw [iv_mul,ga_iv2 (add_pos a0 a0) ((U_B F).mo d hd j hj).le]; /-> ⊢ … = c_FL (U_fs a + 9) (U_fi a d) l * c_FL (U_fs a + 9) (U_fi a d) m * gJ (c_AK (U_fs a + 9)) (c_FZ (U_fs a + 9) l) (c_AK (U_fs a + 9)) (c_FZ (U_fs a + 9) m) ((U_B F).t d j) ((U_B F).t d (j + 1)) -/ rfl
    --> c2 : ((U_B F).cf fun x => S3 (fun d t => U_f1d a d t * U_f1d a d t) x * (U_B F).TF (U_VV a w i) x) = mv (tot (U_B F).n) (kr (U_B F).n (U_B F).n fun d k l => ∑ i ∈ range ((U_B F).N d), (U_B F).E d k i * U_av 1 (U_fs a) d (U_fi a d) i * (U_B F).E d l i) (U_VV a w i)
    have c3 : ip (fun y => S3 (U_f1d a) y*(U_B F).TF (U_VV a w i) y) (fun y => S3 (U_f1d a) y*(U_B F).TF (U_VV a w i) y)=ip ((U_B F).TF (U_VV a w i)) fun y => S3 (fun d t => U_f1d a d t*U_f1d a d t) y*(U_B F).TF (U_VV a w i) y := by
      unfold ip; ic y; rw [← S3_mul]; /-> y : Space  ⊢ … * (S3 (U_f1d a) y * (U_B F).TF (U_VV a w i) y) = (U_B F).TF (U_VV a w i) y * (S3 (U_f1d a) y * S3 (U_f1d a) y * (U_B F).TF (U_VV a w i) y) -/ ring
    have := (U_B F).leak1 (((U_B F).TF_r (U_VV a w i)).slow_mul sg) (fun y => by dsimp only; rw [mul_left_comm,(U_B F).TF_in]) hu (f4 w hw i hi) (2*z)
    rw [c3,(U_B F).ip_TF (by simp only [← S3_mul]; exact ((U_B F).TF_r _).slow_mul (sg.mul sg)),c1,c2,funext (mv3 _ _ _)] at this
    change 2*z*dot (tot U_n) _ _-U_la a w i/_*_-_ ≤ _ at this
    --> this : 2 * z * dot (tot U_n) (U_GV a w i) ((U_B F).cf u) - U_la a w i / (4 * U_vh a w i) * (2 * z) ^ 2 - U_vh a w i * (U_B F).rh u u ≤ 2 * z * ip (fun x => S3 (U_f1d a) x * (U_B F).TF (U_VV a w i) x) u
    simp only [e]; refine le_trans (le_of_eq ?_) this; /-> ⊢ … = 2 * z * dot (tot U_n) (U_GV a w i) ((U_B F).cf u) - U_la a w i / (4 * U_vh a w i) * (2 * z) ^ 2 - U_vh a w i * (U_B F).rh u u -/ ring
  have v w i c : U_dt (U_VB a w i) c=U_vc a*((if w=0 then 2 else -2)*dot (tot U_n) (U_GV a (1-w) i) c+∑ j ∈ range (3), U_Cm a w i j*dot (tot U_n) (U_VV a w j) c) := by
    unfold U_dt U_VB; /-> ⊢ dot (tot U_n) (fun I => U_vc a * ((if w = 0 then 2 else -2) * U_GV a (1 - w) i I + ∑ j ∈ range 3, U_Cm a w i j * U_VV a w j I)) c = … -/ simp only [dot_mul,dot_add,dot_sum]
  have v0 : 0 ≤ U_vc a := mul_nonneg two_pos.le c0
  have p i hi := k 1 (by omega) i hi (dot (tot U_n) (U_VV a 0 i) ((U_B F).cf u))
  --> p : ∀ i < 3, 2 * dot (tot U_n) (U_VV a 0 i) ((U_B F).cf u) * dot (tot U_n) (U_GV a 1 i) ((U_B F).cf u) - U_la a 1 i / U_vh a 1 i * dot (tot U_n) (U_VV a 0 i) ((U_B F).cf u) ^ 2 - U_vh a 1 i * (U_B F).rh u u ≤ 2 * dot (tot U_n) (U_VV a 0 i) ((U_B F).cf u) * ip (fun y => U_gf F a y * (U_B F).TF (U_VV a 1 i) y) u
  have q i hi := k 0 (by omega) i hi (-dot (tot U_n) (U_VV a 1 i) ((U_B F).cf u))
  --> q : ∀ i < 3, 2 * -dot (tot U_n) (U_VV a 1 i) ((U_B F).cf u) * dot (tot U_n) (U_GV a 0 i) ((U_B F).cf u) - U_la a 0 i / U_vh a 0 i * (-dot (tot U_n) (U_VV a 1 i) ((U_B F).cf u)) ^ 2 - U_vh a 0 i * (U_B F).rh u u ≤ 2 * -dot (tot U_n) (U_VV a 1 i) ((U_B F).cf u) * ip (fun y => U_gf F a y * (U_B F).TF (U_VV a 0 i) y) u
  simp only [U_QV,v,U_OV,VO,(U_B F).ip_TF hu,show (U_B F).n=U_n from rfl]
  simp only [U_dt,sum_range_succ,sum_range_zero,U_Cm,c_dl,Nat.reduceEqDiff,reduceIte,Nat.reduceSub]
  linear_combination U_vc a*(p 0 l0+p 1 l1+p 2 l2+q 0 l0+q 1 l1+q 2 l2)
lemma U_us_c {k} (h:k < c_nS) : (U_B F).cf (U_us' F k)=U_u k := by
  rw [U_us_e C F h,(U_B F).cf_S3 _ (U_ua k) fun d hd j hj => ?_]; /-> ⊢ (sp (U_B F).n fun d => mv ((U_B F).N d) ((U_B F).E d) (U_ua k d)) = U_u k -/ rfl
  --> d : ℕ;  hd : d < 3;  j : ℕ;  hj : j < (U_B F).N d
  --> ⊢ U_ua k d j = (∫ (t : ℝ), ch ((U_B F).t d) j t * U_g1 k d t) / √(hh ((U_B F).t d) j)
  simp only [ch,U_g1]; rw [iv_mul,ga_iv ((C.2.2.2.2.2.2.2.2.2.2.1) k h).1 ((U_B F).mo d hd j hj).le]; /-> ⊢ U_ua k d j = U_nu k d * gI (c_sa k) (c_sc k d) ((U_B F).t d j) ((U_B F).t d (j + 1)) / √(hh ((U_B F).t d) j) -/ rfl
lemma U_us_i {k} (h:k < c_nS) : (U_B F).In (U_us' F k) := by rw [U_us_e C F h]; /-> ⊢ (U_B F).In fun x => (U_B F).bx x * S3 (U_g1 k) x -/ exact (U_B F).bx_in _
lemma U_us_o {i j} (hi:i < c_nS*4) (hj:j < c_nS*4) : ∫x,(U_B F).bx x*(rf (i%4) (U_us' F (i/4)) x*rf (j%4) (U_us' F (j/4)) x)=U_o1 i j 0*U_o1 i j 1*U_o1 i j 2 := by
  have k d (hd:d < 3) : U_o1 i j d=∫t,iv (U_t d 0) (U_t d (U_N d)) t*(U_g1 (i/4) d (sx (i%4) d*t)*U_g1 (j/4) d (sx (j%4) d*t)) := by
    simp only [U_g1,ga_sx,mul_mul_mul_comm (U_nu (i/4) d)]; rw [iv_mul,ga_iv2 (add_pos ((C.2.2.2.2.2.2.2.2.2.2.1) _ (dv hi)).1 ((C.2.2.2.2.2.2.2.2.2.2.1) _ (dv hj)).1) (Mo.le ((F.1) d hd) (Nat.zero_le _) le_rfl)]; /-> ⊢ U_o1 i j d = U_nu (i / 4) d * U_nu (j / 4) d * gJ (c_sa (i / 4)) (sx (i % 4) d * c_sc (i / 4) d) (c_sa (j / 4)) (sx (j % 4) d * c_sc (j / 4) d) (U_t d 0) (U_t d (U_N d)) -/ rfl
  rw [k 0 l0,k 1 l1,k 2 l2,← S3_int fun d t => iv (U_t d 0) (U_t d (U_N d)) t*(U_g1 (i/4) d (sx (i%4) d*t)*U_g1 (j/4) d (sx (j%4) d*t)),U_us_e C F (dv hi),U_us_e C F (dv hj)]
  --> ⊢ ∫ (x : Space), (U_B F).bx x * (rf (i % 4) (fun x => (U_B F).bx x * S3 (U_g1 (i / 4)) x) x * rf (j % 4) (fun x => (U_B F).bx x * S3 (U_g1 (j / 4)) x) x) = ∫ (x : Space), S3 (fun d t => iv (U_t d 0) (U_t d (U_N d)) t * (U_g1 (i / 4) d (sx (i % 4) d * t) * U_g1 (j / 4) d (sx (j % 4) d * t))) x
  refine integral_congr_ae ?_; filter_upwards [(U_B F).bx_rf (i%4),(U_B F).bx_rf (j%4)] with x a b
  --> x : Space;  a : (U_B F).bx (Rf (i % 4) x) = (U_B F).bx x
  --> b : (U_B F).bx (Rf (j % 4) x) = (U_B F).bx x
  --> ⊢ (U_B F).bx x * (rf (i % 4) (fun x => (U_B F).bx x * S3 (U_g1 (i / 4)) x) x * rf (j % 4) (fun x => (U_B F).bx x * S3 (U_g1 (j / 4)) x) x) = S3 (fun d t => iv (U_t d 0) (U_t d (U_N d)) t * (U_g1 (i / 4) d (sx (i % 4) d * t) * U_g1 (j / 4) d (sx (j % 4) d * t))) x
  simp only [rf,a,b,← S3_mul]; show _=(U_B F).bx x*(S3 (U_g1 (i/4)) (Rf (i%4) x)*S3 (U_g1 (j/4)) (Rf (j%4) x))
  --> ⊢ (U_B F).bx x * ((U_B F).bx x * S3 (U_g1 (i / 4)) (Rf (i % 4) x) * ((U_B F).bx x * S3 (U_g1 (j / 4)) (Rf (j % 4) x))) = (U_B F).bx x * (S3 (U_g1 (i / 4)) (Rf (i % 4) x) * S3 (U_g1 (j / 4)) (Rf (j % 4) x))
  obtain ⟨e,-⟩|⟨e,-⟩ : ((U_B F).bx x=1∧_)∨((U_B F).bx x=0∧_) := cb_cases _ _ x
  --> e : (U_B F).bx x = 1
  all_goals simp [e]
lemma U_us_n {k} (h:k < c_nS) : ip (U_us' F k) (U_us' F k)=1 := by
  have := U_us_o C F (i:=k*4) (j:=k*4) (by omega) (by omega)
  --> this : ∫ (x : Space), (U_B F).bx x * (rf (k * 4 % 4) (U_us' F (k * 4 / 4)) x * rf (k * 4 % 4) (U_us' F (k * 4 / 4)) x) = U_o1 (k * 4) (k * 4) 0 * U_o1 (k * 4) (k * 4) 1 * U_o1 (k * 4) (k * 4) 2
  have r x : Rf 0 x=x := by ext; simp [sx]
  have o d (hd:d < 3) : U_o1 (k*4) (k*4) d=1 := by
    have p := (F.2.2.2.2.2.2.2.2.2.2.2.2.2.2.2.2.2.2.2.2.2.2.2.2.2.2.1) k h d hd
    --> p : 0 < U_sn k d
    simp [U_o1,c_sx,U_nu]; /-> ⊢ (√(U_sn k d))⁻¹ * (√(U_sn k d))⁻¹ * c_gJ (c_sa k) (c_sc k d) (c_sa k) (c_sc k d) (U_t d 0) (U_t d (U_N d)) = 1 -/ rw [← U_sn,← mul_inv,mul_self_sqrt p.le,inv_mul_cancel₀ p.ne']
  simpa [o 0 l0,o 1 l1,o 2 l2,rf,r,← mul_assoc,U_us_i C F h _,ip] using this
def U_OS (k:ℕ) (v:(Space → ℝ)) := U_f1 k*ip ((U_B F).TF (U_ph k)) v^2-U_f2 k/(1-U_c k^2)*(ip (U_us' F k) v-U_c k*ip ((U_B F).TF (U_ph k)) v)^2
lemma U_site {k} (h:k < c_nS) {u:(Space → ℝ)} (hu:Rapid u) : U_QS ((U_B F).cf u) k-U_kk k*(1+1/U_se k)*(U_B F).rh (U_us' F k) u^2 ≤ 4*U_U k*U_OS F k u := by
  obtain ⟨a,-,b,c,-,-,d,-⟩ := (F.2.2.2.2.2.2.2.2.2.2.2.2.2.2.2.2.2.2.2.2.2.2.2.2.2.2.2.1) k h
  --> a : 0 < U_U k;  b : 0 < U_se k;  c : U_c k ^ 2 < 1;  d : 0 ≤ U_f2 k
  have k0 : 0 ≤ U_kk k := by have := sub_pos.2 c; unfold U_kk; /-> this : 0 < 1 - U_c k ^ 2  ⊢ 0 ≤ 4 * U_U k * (U_f2 k / (1 - U_c k ^ 2)) -/ positivity
  have := mul_nonneg k0 (young b (dot (tot U_n) (U_u k) ((U_B F).cf u)-U_c k*dot (tot U_n) (U_ph k) ((U_B F).cf u)) (-(U_B F).rh (U_us' F k) u))
  --> this : 0 ≤ U_kk k * (U_se k * (dot (tot U_n) (U_u k) ((U_B F).cf u) - U_c k * dot (tot U_n) (U_ph k) ((U_B F).cf u)) ^ 2 + 2 * (dot (tot U_n) (U_u k) ((U_B F).cf u) - U_c k * dot (tot U_n) (U_ph k) ((U_B F).cf u)) * -(U_B F).rh (U_us' F k) u + (-(U_B F).rh (U_us' F k) u) ^ 2 / U_se k)
  simp +unfoldPartialApp only [U_QS,U_OS,U_dt,U_SB,U_SA,sum_range_succ,sum_range_zero,Nat.reduceEqDiff,reduceIte,dot_mul,dot_sub,(U_B F).rh_in (U_us_i C F h),U_us_c C F h,(U_B F).ip_TF hu,show (U_B F).n=U_n from rfl,U_kk] at this ⊢
  --> this : 0 ≤ 4 * U_U k * (U_f2 k / (1 - U_c k ^ 2)) * (… + … * -(ip (U_us' F k) u - dot (tot U_n) (U_u k) ((U_B F).cf u)) + (-(ip (U_us' F k) u - dot (tot U_n) (U_u k) ((U_B F).cf u))) ^ 2 / U_se k)
  --> ⊢ (long)
  linear_combination this
lemma U_sleak {u:(Space → ℝ)} (hu:Rapid u) : ∑ σ ∈ range (4), ∑ k ∈ range (c_nS), U_kk k*(1+1/U_se k)*(U_B F).rh (U_us' F k) (rf σ u)^2 ≤ U_eP*(U_B F).rh u u := by
  rw [sum_comm,← sum_range_div_mod]; simp only [← (U_B F).rh_rf (U_us_r C F _) hu]
  --> ⊢ ∑ x ∈ range (c_nS * 4), U_kk (x / 4) * (1 + 1 / U_se (x / 4)) * (U_B F).rh (rf (x % 4) (U_us' F (x / 4))) u ^ 2 ≤ U_eP * (U_B F).rh u u
  refine (U_B F).leakN (fun i => rf_rapid (U_us_r C F _) _) hu (F.2.2.2.2.2.2.2.2.2.2.2.2.2.2.2.2.2.2.2.2.2.2.2.2.2.2.2.2.2.1).1 (psd_congr (F.2.2.2.2.2.2.2.2.2.2.2.2.2.2.2.2.2.2.2.2.2.2.2.2.2.2.2.2.2.1).2 fun i hi j hj => congrArg₂ (·-·) rfl ?_)
  --> i : ℕ;  hi : i < c_nS * 4;  j : ℕ;  hj : j < c_nS * 4
  --> ⊢ U_o1 i j 0 * U_o1 i j 1 * U_o1 i j 2 - U_o2 i j 0 * U_o2 i j 1 * U_o2 i j 2 = (U_B F).rh (rf (i % 4) (U_us' F (i / 4))) (rf (j % 4) (U_us' F (j / 4)))
  have c i (hi:i < c_nS*4) I (hI:I < tot (U_B F).n) : (U_B F).cf (rf (i%4) (U_us' F (i/4))) I=sp (U_B F).n (U_us i) I := by
    rw [(U_B F).cf_rf (U_us_r C F _) _ _ hI,U_us_c C F (dv hi)]
    --> ⊢ (U_B F).sg (i % 4) I * U_u (i / 4) I = sp (U_B F).n (U_us i) I
    show sp U_n (fun d l => c_sx (i%4) d^U_par d l) I*sp U_n (U_u1 (i/4)) I=sp U_n _ I; simp only [sp,U_us]; ring
  rw [Bs.rh,U_us_o C F hi hj,dot_congr (c i hi) (c j hj),dot_sp]; /-> ⊢ … = U_o1 i j 0 * U_o1 i j 1 * U_o1 i j 2 - dot ((U_B F).n 0) (U_us i 0) (U_us j 0) * dot ((U_B F).n 1) (U_us i 1) (U_us j 1) * dot ((U_B F).n 2) (U_us i 2) (U_us j 2) -/ rfl
def U_QQ (u:(Space → ℝ)) := (∫x,gradSq u x)/2+(∫x,(U_Vh F x-Vn x+U_s*chi x)*u x^2)+(∑ a ∈ range (U_nA), U_vc a*U_OV F a u)+(∑ k ∈ range (c_nS), 4*U_U k*U_OS F k u)+∑ r ∈ range (U_nH), ip ((U_B F).TF (U_Hv r)) u^2
lemma U_one {u:(Space → ℝ)} (hu:Test u) : 4*U_E1*(∫x,u x^2) ≤ ∑ σ ∈ range (4), U_QQ F (rf σ u) := by
  have k σ : quad (tot U_n) U_M ((U_B F).cf (rf σ u))+U_E1*(∫x,u x^2)+U_eP/4*(U_B F).rh u u-(∑ k ∈ range (c_nS), U_kk k*(1+1/U_se k)*(U_B F).rh (U_us' F k) (rf σ u)^2) ≤ U_QQ F (rf σ u) := by
    have hv := rf_test hu σ
    --> hv : Test (rf σ u)
    rw [show ∫x,u x^2=∫x,rf σ u x^2 from (Rf_int σ _).symm,show (U_B F).rh u u=(U_B F).rh (rf σ u) (rf σ u) by rw [(U_B F).rh_rf hu.rapid hv.rapid,rf_rf]]
    --> ⊢ (… + U_E1 * ∫ (x : Space), rf σ u x ^ 2) + U_eP / 4 * (U_B F).rh (rf σ u) (rf σ u) - … ≤ U_QQ F (rf σ u)
    generalize rf σ u=v at *
    --> v : Space → ℝ;  hv : Test v
    --> ⊢ (quad (tot U_n) U_M ((U_B F).cf v) + U_E1 * ∫ (x : Space), v x ^ 2) + U_eP / 4 * (U_B F).rh v v - ∑ k ∈ range c_nS, U_kk k * (1 + 1 / U_se k) * (U_B F).rh (U_us' F k) v ^ 2 ≤ U_QQ F v
    have a := sum_le_sum fun a h => U_var C F (mem_range.1 h:a < _) hv.rapid
    --> a : ∑ i ∈ range U_nA, (U_QV ((U_B F).cf v) i - (U_vc i * ∑ w ∈ range 2, ∑ i_1 ∈ range 3, U_vh i w i_1) * (U_B F).rh v v) ≤ ∑ i ∈ range U_nA, U_vc i * U_OV F i v
    have b := sum_le_sum fun a h => U_site C F (mem_range.1 h:a < _) hv.rapid
    --> b : ∑ i ∈ range c_nS, (U_QS ((U_B F).cf v) i - U_kk i * (1 + 1 / U_se i) * (U_B F).rh (U_us' F i) v ^ 2) ≤ ∑ i ∈ range c_nS, 4 * U_U i * U_OS F i v
    rw [sum_sub_distrib] at a b; rw [← sum_mul,← U_eV] at a
    --> a : ∑ x ∈ range U_nA, U_QV ((U_B F).cf v) x - U_eV * (U_B F).rh v v ≤ ∑ i ∈ range U_nA, U_vc i * U_OV F i v
    --> b : ∑ x ∈ range c_nS, U_QS ((U_B F).cf v) x - ∑ x ∈ range c_nS, U_kk x * (1 + 1 / U_se x) * (U_B F).rh (U_us' F x) v ^ 2 ≤ …
    have c := U_loc C F hv
    --> c : (U_Ql ((U_B F).cf v) + quad (tot U_n) U_YY ((U_B F).cf v) + U_e0 * (U_B F).rh v v - (U_es + U_e + 0.1875) * ∫ (x : Space), (U_B F).bx x * v x ^ 2) + U_E1 * ∫ (x : Space), v x ^ 2 ≤ (∫ (x : Space), gradSq v x) / 2 + ∫ (x : Space), (U_Vh F x - Vn x + U_s * chi x) * v x ^ 2
    have e : (U_B F).rh v v=(∫x,(U_B F).bx x*v x^2)-dot (tot U_n) ((U_B F).cf v) ((U_B F).cf v) := by simp only [sq]; /-> ⊢ (U_B F).rh v v = (∫ (x : Space), (U_B F).bx x * (v x * v x)) - dot (tot U_n) ((U_B F).cf v) ((U_B F).cf v) -/ rfl
    rw [← eq_sub_iff_add_eq.1 e] at c
    --> c : … - (U_es + U_e + 0.1875) * ((U_B F).rh v v + dot (tot U_n) ((U_B F).cf v) ((U_B F).cf v)) + U_E1 * ∫ (x : Space), v x ^ 2 ≤ …
    have t r : ip ((U_B F).TF r) v=U_dt r ((U_B F).cf v) := (U_B F).ip_TF hv.rapid r
    simp only [U_QQ,t]; /-> ⊢ … ≤ ((∫ (x : Space), gradSq v x) / 2 + ∫ (x : Space), (U_Vh F x - Vn x + U_s * chi x) * v x ^ 2) + ∑ a ∈ range U_nA, U_vc a * U_OV F a v + ∑ k ∈ range c_nS, 4 * U_U k * U_OS F k v + ∑ x ∈ range U_nH, U_dt (U_Hv x) ((U_B F).cf v) ^ 2 -/ linarith only [a,b,c,U_mat C F ((U_B F).cf v),mul_le_mul_of_nonneg_right (F.2.2.2.2.2.2.2.2.2.2.2.2.2.2.2.2.2.2.2.2.2.2.2.2.2.2.2.2.2.2.1) ((U_B F).rh_nn hv.rapid)]
  have := sum_le_sum (s:=range 4) fun σ _ => k σ
  --> this : ∑ i ∈ range 4, ((quad (tot U_n) U_M ((U_B F).cf (rf i u)) + U_E1 * ∫ (x : Space), u x ^ 2) + U_eP / 4 * (U_B F).rh u u - ∑ k ∈ range c_nS, U_kk k * (1 + 1 / U_se k) * (U_B F).rh (U_us' F k) (rf i u) ^ 2) ≤ ∑ i ∈ range 4, U_QQ F (rf i u)
  simp only [sum_sub_distrib,sum_add_distrib,sum_const,card_range,nsmul_eq_mul] at this; push_cast at this
  --> this : ∑ x ∈ range 4, quad (tot U_n) U_M ((U_B F).cf (rf x u)) + 4 * (U_E1 * ∫ (x : Space), u x ^ 2) + 4 * (U_eP / 4 * (U_B F).rh u u) - ∑ x ∈ range 4, ∑ k ∈ range c_nS, U_kk k * (1 + 1 / U_se k) * (U_B F).rh (U_us' F k) (rf x u) ^ 2 ≤ ∑ i ∈ range 4, U_QQ F (rf i u)
  linarith only [this,U_pos C F hu,U_sleak C F hu.rapid]

end W
end
end

-- Module UC
section
noncomputable section
open Finset QM Real
open Numerics hiding erf
set_option maxHeartbeats 1000000
namespace W
variable (C:Co.Facts) (F:UN.Facts)
include C F
lemma U_ons (N:ℕ) : ∃m:Ma,∀ᵐx:Config N,(∑ i,∑ σ ∈ range (4), U_Vh F (Rf σ (x i)))/4-(∑ s ∈ range (c_nK), c_CK s/2*U_HC s)+(∑ σ ∈ range (4), ∑ a ∈ range (U_nA), U_vc a*(∑ i,U_gf F a (Rf σ (x i))-m a σ)^2)/4+(∑ i,∑ j∈Iio i,1/Pf c_nP c_pd c_pb ‖x i-x j‖) ≤ ∑ i,∑ j∈Iio i,1/‖x i-x j‖ := by
  choose! m hm using fun s (hs:s < c_nK) => scale ((C.2.2.1) s hs).2 14 ((range (c_nT*4)).filter fun i => c_ta (i/4) < 2*c_AK s) (fun i => c_ta (i/4)) (fun i => U_w s (i/4)/4) (fun i d => sx (i%4) d*c_tc (i/4) d)
    (fun i h => ⟨((C.1) _ (dv (mem_range.1 (mem_filter.1 h).1))).2,(mem_filter.1 h).2⟩) (U_nA*4) (fun i d => c_FL s (U_fm s (i/4) d)) (fun i d l => sx (i%4) d*c_FZ s l) ((F.2.2.2.2.2.2.2.2.2.2.2.2.2.2.2.2.2.2.2.2.2.2.2.2.1) s hs)
  --> m : ℕ → Ve
  refine ⟨fun a σ => m (U_fs a+9) (a*4+σ),?_⟩
  --> ⊢ ∀ᵐ (x : Config N), … + (∑ σ ∈ range 4, ∑ a ∈ range U_nA, U_vc a * (∑ i, U_gf F a (Rf σ (x i)) - (fun a σ => m (U_fs a + 9) (a * 4 + σ)) a σ) ^ 2) / 4 + … ≤ ∑ i, ∑ j < i, 1 / ‖x i - x j‖
  filter_upwards [ae_distinct,ae_all_iff.2 fun i => ae_all_iff.2 fun σ => ae_particle ((U_B F).bx_rf σ) i] with x dx bx
  --> x : Config N;  dx : ∀ (i j : Fin N), i ≠ j → x i ≠ x j
  --> bx : ∀ (i : Fin N) (i_1 : ℕ), (U_B F).bx (Rf i_1 (x i)) = (U_B F).bx (x i)
  --> ⊢ … + (∑ σ ∈ range 4, ∑ a ∈ range U_nA, U_vc a * (∑ i, U_gf F a (Rf σ (x i)) - m (U_fs a + 9) (a * 4 + σ)) ^ 2) / 4 + … ≤ ∑ i, ∑ j < i, 1 / ‖x i - x j‖
  have f01 s y : U_fS F s y=1∨U_fS F s y=0 := by unfold U_fS; split_ifs; exact (cb_cases _ _ y).imp (·.1) (·.1); simp
  have k s (hs:s < c_nK) : (∑ i,∑ σ ∈ range (4), U_fS F s (Rf σ (x i))*((∑ j ∈ range (c_nT), U_ww s j*GT j (Rf σ (x i)))-1/2))/2-U_HC s+(∑ a ∈ range (U_nA), ∑ σ ∈ range (4), if U_fs a+9=s then (∑ i,U_gf F a (Rf σ (x i))-m (U_fs a+9) (a*4+σ))^2 else 0) ≤ 2*∑ i,∑ j∈Iio i,exp (-c_AK s*‖x i-x j‖^2) := by
    have h := hm s hs N x fun i => U_fS F s (x i)
    rw [tri _ fun i j => by rw [norm_sub_rev]; ring] at h
    have a : ∑ i,∑ j∈Iio i,U_fS F s (x i)*U_fS F s (x j)*exp (-c_AK s*‖x i-x j‖^2) ≤ ∑ i,∑ j∈Iio i,exp (-c_AK s*‖x i-x j‖^2) := by
      sl i hi; sl j hj; /-> i : Fin N;  hi : i ∈ univ;  j : Fin N;  hj : j ∈ Iio i  ⊢ U_fS F s (x i) * U_fS F s (x j) * rexp (-c_AK s * ‖x i - x j‖ ^ 2) ≤ rexp (-c_AK s * ‖x i - x j‖ ^ 2) -/ rcases f01 s (x i) with p|p <;> rcases f01 s (x j) with q|q <;> simp [p,q,exp_nonneg]
    refine le_trans (add_le_add (le_of_eq ?_) ?_) ((sub_add_eq_add_sub _ _ _).trans_le (sub_le_iff_le_add.2 h)|>.trans (by linarith only [a]))
    · rw [sub_right_comm]; refine congrArg₂ (·-·) ?_ ?_
      --> ⊢ … = 2 * ∑ i, U_fS F s (x i) * ∑ k ∈ range (c_nT * 4) with c_ta (k / 4) < 2 * c_AK s, U_w s (k / 4) / 4 * G3 (c_ta (k / 4)) (fun d => sx (k % 4) d * c_tc (k / 4) d) (x i) - ∑ i, U_fS F s (x i) * U_fS F s (x i) * rexp (-c_AK s * ‖x i - x i‖ ^ 2)
      · rw [sum_div,mul_sum,← sum_sub_distrib]; sc i hi
        --> i : Fin N;  hi : i ∈ univ  ⊢ (∑ σ ∈ range 4, …) / 2 = 2 * (U_fS F s (x i) * …) - …
        have e σ : U_fS F s (Rf σ (x i))=U_fS F s (x i) := by simp only [U_fS,bx]
        have v : ∑ k∈(range (c_nT*4)).filter (fun i => c_ta (i/4) < 2*c_AK s),U_w s (k/4)/4*G3 (c_ta (k/4)) (fun d => sx (k%4) d*c_tc (k/4) d) (x i)=(∑ σ ∈ range (4), ∑ j ∈ range (c_nT), U_ww s j*GT j (Rf σ (x i)))/4 := by
          rw [sum_comm,← sum_range_div_mod,sum_filter,sum_div]; sc k hk; rw [GT,G3_Rf,U_ww]; /-> k : ℕ;  hk : k < c_nT * 4  ⊢ (if c_ta (k / 4) < 2 * c_AK s then … else 0) = (if c_ta (k / 4) < 2 * c_AK s then U_w s (k / 4) else 0) * G3 (c_ta (k / 4)) (fun d => sx (k % 4) d * c_tc (k / 4) d) (x i) / 4 -/ split_ifs <;> ring
        rw [v]; simp only [e]; rcases f01 s (x i) with p|p <;> simp [p]; /-> p : U_fS F s (x i) = 1  ⊢ (∑ x_1 ∈ range 4, ∑ j ∈ range c_nT, U_ww s j * GT j (Rf x_1 (x i)) - 4 * 2⁻¹) / 2 = 2 * ((∑ x_1 ∈ range 4, ∑ j ∈ range c_nT, U_ww s j * GT j (Rf x_1 (x i))) / 4) - 1 -/ ring
      --> ⊢ U_HC s = ∑ k ∈ range (c_nT * 4) with c_ta (k / 4) < 2 * c_AK s, ∑ l ∈ range (c_nT * 4) with c_ta (l / 4) < 2 * c_AK s, U_w s (k / 4) / 4 * (U_w s (l / 4) / 4) * RG (c_AK s) (c_ta (k / 4)) (c_ta (l / 4)) (d2 (fun d => sx (k % 4) d * c_tc (k / 4) d) fun d => sx (l % 4) d * c_tc (l / 4) d)
      · rw [U_HC,sum_filter]; sc i hi; rw [sum_filter]; by_cases p:c_ta (i/4) < 2*c_AK s <;> simp only [p,true_and,false_and,if_true,if_false,sum_const_zero]; rfl
    --> ⊢ (∑ a ∈ range U_nA, …) ≤ ∑ α ∈ range (U_nA * 4), (∑ i, U_fS F s (x i) * FG 14 (c_AK s) (fun d => c_FL s (U_fm s (α / 4) d)) (fun d l => sx (α % 4) d * c_FZ s l) (x i) - m s α) ^ 2
    · rw [← sum_range_div_mod]; sl α hα; split_ifs with p; swap; /-> α : ℕ;  hα : α < U_nA * 4;  p : ¬U_fs (α / 4) + 9 = s  ⊢ 0 ≤ (∑ i, U_fS F s (x i) * FG 14 (c_AK s) (fun d => c_FL s (U_fm s (α / 4) d)) (fun d l => sx (α % 4) d * c_FZ s l) (x i) - m s α) ^ 2 -/ positivity
      --> α : ℕ;  hα : α < U_nA * 4;  p : U_fs (α / 4) + 9 = s
      --> ⊢ (∑ i, U_gf F (α / 4) (Rf (α % 4) (x i)) - m (U_fs (α / 4) + 9) (α / 4 * 4 + α % 4)) ^ 2 ≤ …
      subst p; rw [Nat.div_add_mod']; refine le_of_eq (congrArg (fun z => (z-_)^2) ?_); sc i hi
      --> hs : U_fs (α / 4) + 9 < c_nK
      --> a : ∑ i, ∑ j < i, U_fS F (U_fs (α / 4) + 9) (x i) * U_fS F (U_fs (α / 4) + 9) (x j) * rexp (-c_AK (U_fs (α / 4) + 9) * ‖x i - x j‖ ^ 2) ≤ ∑ i, ∑ j < i, rexp (-c_AK (U_fs (α / 4) + 9) * ‖x i - x j‖ ^ 2)
      --> i : Fin N;  hi : i ∈ univ
      --> ⊢ U_gf F (α / 4) (Rf (α % 4) (x i)) = U_fS F (U_fs (α / 4) + 9) (x i) * FG 14 (c_AK (U_fs (α / 4) + 9)) (fun d => c_FL (U_fs (α / 4) + 9) (U_fm (U_fs (α / 4) + 9) (α / 4) d)) (fun d l => sx (α % 4) d * c_FZ (U_fs (α / 4) + 9) l) (x i)
      rw [U_gf,bx,U_fS,if_pos ((F.2.2.2.2.2.2.2.2.2.2.2.2.2.2.2.2.2.2.2.2.2.2.2.2.2.1) _ (dv hα)).2.1]; congr 1
      --> ⊢ S3 (U_f1d (α / 4)) (Rf (α % 4) (x i)) = …
      refine (congrFun (rf_S3 _ _) _).trans ?_; /-> ⊢ S3 (fun d t => U_f1d (α / 4) d (sx (α % 4) d * t)) (x i) = … -/ simp only [FG,U_f1d,ga_sx,U_fm,if_true]
  have h := sum_le_sum fun s hs => mul_le_mul_of_nonneg_left (k s (mem_range.1 hs)) (div_nonneg ((C.2.2.1) s (mem_range.1 hs)).1 two_pos.le)
  --> h : ∑ i ∈ range c_nK, c_CK i / 2 * ((∑ i_1, ∑ σ ∈ range 4, U_fS F i (Rf σ (x i_1)) * (∑ j ∈ range c_nT, U_ww i j * GT j (Rf σ (x i_1)) - 1 / 2)) / 2 - U_HC i + ∑ a ∈ range U_nA, ∑ σ ∈ range 4, if U_fs a + 9 = i then (∑ i, U_gf F a (Rf σ (x i)) - m (U_fs a + 9) (a * 4 + σ)) ^ 2 else 0) ≤ ∑ i ∈ range c_nK, c_CK i / 2 * (2 * ∑ i_1, ∑ j < i_1, rexp (-c_AK i * ‖x i_1 - x j‖ ^ 2))
  have p := sum_le_sum (s:=univ) fun i _ => sum_le_sum (s:=Iio i) fun j hj => pw (n:=c_nK) (c:=c_CK) (a:=c_AK) (C.2.2.1) (m:=c_nP) (d:=c_pd) (β:=c_pb) (C.2.2.2.1) (C.2.2.2.2.1) ((C.2.2.2.2.2.1) 4 (by omega)).1 ((C.2.2.2.2.2.1) 4 (by omega)).2 (C.2.2.2.2.2.2.1) (C:=c_C) rfl (C.2.2.2.2.2.2.2.1).1 (C.2.2.2.2.2.2.2.1).2 (norm_sub_pos_iff.2 (dx i j (mem_Iio.1 hj).ne'))
  --> p : ∑ i, ∑ i_1 < i, (Kf c_nK c_CK c_AK ‖x i - x i_1‖ + 1 / Pf c_nP c_pd c_pb ‖x i - x i_1‖) ≤ ∑ i, ∑ i_1 < i, 1 / ‖x i - x i_1‖
  simp only [sum_add_distrib] at p
  --> p : ∑ x_1, ∑ x_2 < x_1, Kf c_nK c_CK c_AK ‖x x_1 - x x_2‖ + ∑ x_1, ∑ x_2 < x_1, 1 / Pf c_nP c_pd c_pb ‖x x_1 - x x_2‖ ≤ ∑ i, ∑ i_1 < i, 1 / ‖x i - x i_1‖
  refine le_trans (add_le_add (le_trans (le_of_eq ?_) (h.trans_eq ?_)) le_rfl) p
  --> ⊢ … = ∑ i ∈ range c_nK, c_CK i / 2 * ((∑ i_1, ∑ σ ∈ range 4, U_fS F i (Rf σ (x i_1)) * (∑ j ∈ range c_nT, U_ww i j * GT j (Rf σ (x i_1)) - 1 / 2)) / 2 - U_HC i + ∑ a ∈ range U_nA, ∑ σ ∈ range 4, if U_fs a + 9 = i then (∑ i, U_gf F a (Rf σ (x i)) - m (U_fs a + 9) (a * 4 + σ)) ^ 2 else 0)
  · simp only [mul_add (c_CK _/2),mul_sub (c_CK _/2)]; rw [sum_add_distrib,sum_sub_distrib]; refine congrArg₂ (·+·) (congrArg₂ (·-·) ?_ rfl) ?_
    --> ⊢ … = ∑ x_1 ∈ range c_nK, c_CK x_1 / 2 * ((∑ i, ∑ σ ∈ range 4, U_fS F x_1 (Rf σ (x i)) * (∑ j ∈ range c_nT, U_ww x_1 j * GT j (Rf σ (x i)) - 1 / 2)) / 2)
    · simp only [U_Vh,sum_div,mul_sum]; symm; rw [sum_comm]; sc i hi; rw [sum_comm]; sc σ hσ; sc s hs; /-> i : Fin N;  hi : i ∈ univ;  σ : ℕ;  hσ : σ < 4;  s : ℕ;  hs : s < c_nK  ⊢ c_CK s / 2 * (U_fS F s (Rf σ (x i)) * (∑ j ∈ range c_nT, U_ww s j * GT j (Rf σ (x i)) - 1 / 2) / 2) = c_CK s * (U_fS F s (Rf σ (x i)) * (∑ j ∈ range c_nT, U_ww s j * GT j (Rf σ (x i)) - 1 / 2)) / 4 -/ ring
    --> ⊢ … = ∑ x_1 ∈ range c_nK, c_CK x_1 / 2 * ∑ a ∈ range U_nA, ∑ σ ∈ range 4, if U_fs a + 9 = x_1 then … else 0
    · rw [sum_comm]; simp only [sum_div,mul_sum]; symm; rw [sum_comm]; sc a ha; rw [sum_comm]; sc σ hσ; simp [((F.2.2.2.2.2.2.2.2.2.2.2.2.2.2.2.2.2.2.2.2.2.2.2.2.2.1) a ha).1,U_vc]; /-> a : ℕ;  ha : a < U_nA;  σ : ℕ;  hσ : σ < 4  ⊢ c_CK (U_fs a + 9) / 2 * … = 2 * c_CK (U_fs a + 9) * … / 4 -/ ring
  --> ⊢ ∑ i ∈ range c_nK, c_CK i / 2 * (2 * ∑ i_1, ∑ j < i_1, rexp (-c_AK i * ‖x i_1 - x j‖ ^ 2)) = ∑ x_1, ∑ x_2 < x_1, Kf c_nK c_CK c_AK ‖x x_1 - x x_2‖
  · simp only [Kf,mul_sum]; rw [sum_comm]; sc i hi; rw [sum_comm]; sc j hj; sc s hs; ring
lemma U_many {N up} {ψ:Config N → ℝ} (S:St up ψ) : U_tot+(N-16)*U_E1 ≤ (molecule N up nuclei).energy ψ+U_s*mean (electronsIn region) ψ := by
  obtain ⟨m,hm⟩ := U_ons C F N
  --> m : Ma
  --> hm : ∀ᵐ (x : Config N), (∑ i, ∑ σ ∈ range 4, U_Vh F (Rf σ (x i))) / 4 - ∑ s ∈ range c_nK, c_CK s / 2 * U_HC s + (∑ σ ∈ range 4, ∑ a ∈ range U_nA, U_vc a * (∑ i, U_gf F a (Rf σ (x i)) - m a σ) ^ 2) / 4 + ∑ i, ∑ j < i, 1 / Pf c_nP c_pd c_pb ‖x i - x j‖ ≤ ∑ i, ∑ j < i, 1 / ‖x i - x j‖
  have ht := S.t
  --> ht : Test ψ
  have sV σ : Slow fun y => U_Vh F (Rf σ y) := by
    obtain ⟨a,c,n,b⟩ := U_Vh_s C F; /-> a : Measurable (U_Vh F);  c : ℝ;  n : ℕ;  b : ∀ (x : Space), |U_Vh F x| ≤ c * (1 + ‖x‖) ^ n -/ exact ⟨a.comp (RL σ).continuous.measurable,c,n,fun x => by have := b (RL σ x); /-> x : Space;  this : |U_Vh F ((RL σ) x)| ≤ c * (1 + ‖(RL σ) x‖) ^ n  ⊢ |U_Vh F (Rf σ x)| ≤ c * (1 + ‖x‖) ^ n -/ rwa [(RL σ).norm_map] at this⟩
  have sP := Pf_slow (n:=c_nP) (d:=c_pd) (β:=c_pb) (C.2.2.2.1) (C.2.2.2.2.1)
  --> sP : Slow fun x => 1 / Pf c_nP c_pd c_pb ‖x‖
  have rT σ v := rf_rapid ((U_B F).TF_r v) σ
  --> rT : ∀ (σ : ℕ) (v : Ve), Rapid (rf σ ((U_B F).TF v))
  have b σ : Bd ψ (fun u => U_QQ F (rf σ u)) ((1/2*∑ i,∫x,gradSqOf i ψ x)+(∑ i,∫x,(U_Vh F (Rf σ (x i))-Vn (x i)+U_s*chi (x i))*ψ x^2)+(∑ a ∈ range (U_nA), U_vc a*∫x,(∑ i,U_gf F a (Rf σ (x i))-m a σ)^2*ψ x^2)+(∑ k ∈ range (c_nS), 4*U_U k*(PP up ψ (rf σ (U_us' F k))-(U_de k-2*U_f1 k)))+∑ r ∈ range (U_nH), 2*∑ I ∈ range (U_T), U_Hv r I*U_Hv r I) := by
    refine .add (.add (.add (.add ?_ ?_) (.sum fun a h => .mul (mul_nonneg two_pos.le ((C.2.2.1) _ ((F.2.2.2.2.2.2.2.2.2.2.2.2.2.2.2.2.2.2.2.2.2.2.2.2.2.1) a h).1).1) ?_)) (.sum fun k h => .mul (by linarith [((F.2.2.2.2.2.2.2.2.2.2.2.2.2.2.2.2.2.2.2.2.2.2.2.2.2.2.2.1) k h).1]) ?_)) (.sum fun r _ => ?_)
    --> ⊢ Bd ψ (fun u => (∫ (x : Space), gradSq (rf σ u) x) / 2) (1 / 2 * ∑ i, ∫ (x : Config N), gradSqOf i ψ x)
    · exact (S.kin.mul _).bd.mono (fun u _ => by rw [rf_grad]; linarith) le_rfl
    --> ⊢ Bd ψ (fun u => ∫ (x : Space), (U_Vh F x - Vn x + U_s * chi x) * rf σ u x ^ 2) (∑ i, …)
    · refine (S.pot (((sV σ).weight.sub Vn_w).add (chi_slow.const_mul U_s).weight)).bd.mono (fun u _ => ?_) le_rfl
      --> u : Space → ℝ;  x✝ : Test u  ⊢ … ≤ ∫ (y : Space), (U_Vh F (Rf σ y) - Vn y + U_s * chi y) * u y ^ 2
      rw [← Rf_int σ]; /-> ⊢ ∫ (x : Space), (U_Vh F (Rf σ x) - Vn (Rf σ x) + U_s * chi (Rf σ x)) * rf σ u (Rf σ x) ^ 2 ≤ … -/ simp [rf,Vn_rf,chi_rf]
    --> a : ℕ;  h : a < U_nA
    --> ⊢ Bd ψ (fun u => U_OV F a (rf σ u)) (∫ (x : Config N), (∑ i, U_gf F a (Rf σ (x i)) - m a σ) ^ 2 * ψ x ^ 2)
    · have := S.var (rf_rapid (U_gf_r C F h) σ) (m a σ) 3 (fun i => rT σ (U_VV a 0 i)) (fun i => rT σ (U_VV a 1 i)) ((F.2.2.2.2.2.2.2.2.2.2.2.2.2.2.2.2.2.2.2.2.2.2.2.2.2.1) a h).2.2.1
      have e (f g:(Space → ℝ)) : (fun y => rf σ f y*rf σ g y)=rf σ fun y => f y*g y := rfl
      simp only [e,ip_rf,rf_rf,Bs.TT] at this; exact this
    --> k : ℕ;  h : k < c_nS
    --> ⊢ Bd ψ (fun u => U_OS F k (rf σ u)) (PP up ψ (rf σ (U_us' F k)) - (U_de k - 2 * U_f1 k))
    · obtain ⟨-,p,-,c,h1,h2,h3,h4,p4,p2⟩ := (F.2.2.2.2.2.2.2.2.2.2.2.2.2.2.2.2.2.2.2.2.2.2.2.2.2.2.2.1) k h
      --> p : 0 < U_pn k;  c : U_c k ^ 2 < 1;  h1 : U_de k ≤ U_f1 k;  h2 : 0 ≤ U_f1 k;  h3 : 0 ≤ U_f2 k
      --> h4 : U_de k ≤ 1;  p4 : psd 4 fun i j => c_M4 (U_c k) (√(1 - U_c k ^ 2)) (U_de k) (U_f1 k) (U_f2 k) i j
      --> p2 : psd 2 fun i j => c_M2 (U_c k) (√(1 - U_c k ^ 2)) (U_de k) (U_f1 k) (U_f2 k) i j
      have := S.site (rT σ (U_ph k)) (rf_rapid (U_us_r C F k) σ) (by
        --> ⊢ ip (rf σ ((U_B F).TF (U_ph k))) (rf σ ((U_B F).TF (U_ph k))) = 1
        rw [ip_rf,rf_rf,Bs.TT]; simp only [dot,U_ph,div_mul_div_comm,mul_self_sqrt p.le,← sum_div]; exact div_self p.ne') (by rw [ip_rf,rf_rf,U_us_n C F h]) (c:=U_c k) (by rw [ip_rf,rf_rf,Bs.ip_TF _ (U_us_r C F k),U_us_c C F h]; rfl) c ⟨h1,h2,h3,h4⟩ p4 p2
      --> this : Bd ψ (fun v => U_f1 k * ip (rf σ ((U_B F).TF (U_ph k))) v ^ 2 - U_f2 k / (1 - U_c k ^ 2) * (ip (rf σ (U_us' F k)) v - U_c k * ip (rf σ ((U_B F).TF (U_ph k))) v) ^ 2) (PP up ψ (rf σ (U_us' F k)) - (U_de k - 2 * U_f1 k))
      simp only [ip_rf] at this; /-> this : Bd ψ (fun v => U_f1 k * ip ((U_B F).TF (U_ph k)) (rf σ v) ^ 2 - U_f2 k / (1 - U_c k ^ 2) * (ip (U_us' F k) (rf σ v) - U_c k * ip ((U_B F).TF (U_ph k)) (rf σ v)) ^ 2) … -/ exact this
    --> r : ℕ;  x✝ : r < U_nH
    --> ⊢ Bd ψ (fun u => ip ((U_B F).TF (U_Hv r)) (rf σ u) ^ 2) (2 * ∑ I ∈ range U_T, U_Hv r I * U_Hv r I)
    · have := S.fill (rT σ (U_Hv r)); simp only [ip_rf,rf_rf,Bs.TT,← sq] at this; /-> this : Bd ψ (fun u => ip ((U_B F).TF (U_Hv r)) (rf σ u) ^ 2) (2 * dot (tot (U_B F).n) (U_Hv r) (U_Hv r)) -/ exact this
  have h1 := S.fin ((Bd.sum fun σ _ => b σ).mono (fun u hu => U_one C F hu) le_rfl)
  have h2 := S.pair (n:=c_nS*4) (fun i _ => rf_rapid (U_us_r C F (i/4)) (i%4)) (fun i => U_U (i/4)) sP (fun y => one_div_nonneg.2 (le_trans (C.2.2.2.2.1).le (Pf_mono (C.2.2.2.1) le_rfl (norm_nonneg y))))
    (pair2 (C.2.2.2.1) (C.2.2.2.2.1) (a:=fun i => c_sa (i/4)) (ν:=fun i => U_n3 (i/4)) (c:=fun i d => sx (i%4) d*c_sc (i/4) d) (fun i h => ⟨((C.2.2.2.2.2.2.2.2.2.2.1) _ (dv h)).1,((F.2.2.2.2.2.2.2.2.2.2.2.2.2.2.2.2.2.2.2.2.2.2.2.2.2.2.2.1) _ (dv h)).1,((C.2.2.2.2.2.2.2.2.2.2.1) _ (dv h)).2⟩) (fun i h y => by
      --> i : ℕ;  h : i < c_nS * 4;  y : Space
      --> ⊢ |rf (i % 4) (U_us' F (i / 4)) y| ≤ U_n3 (i / 4) * G3 (c_sa (i / 4)) (fun d => sx (i % 4) d * c_sc (i / 4) d) y
      have e k y : S3 (U_g1 k) y=U_n3 k*G3 (c_sa k) (c_sc k) y := by simp only [S3,G3,U_g1,U_n3]; /-> ⊢ U_nu k 0 * ga (c_sa k) (c_sc k 0) (y.ofLp 0) * (U_nu k 1 * ga (c_sa k) (c_sc k 1) (y.ofLp 1)) * (U_nu k 2 * ga (c_sa k) (c_sc k 2) (y.ofLp 2)) = U_nu k 0 * U_nu k 1 * U_nu k 2 * (ga (c_sa k) (c_sc k 0) (y.ofLp 0) * ga (c_sa k) (c_sc k 1) (y.ofLp 1) * ga (c_sa k) (c_sc k 2) (y.ofLp 2)) -/ ring
      have p k y : 0 ≤ U_n3 k*G3 (c_sa k) (c_sc k) y := mul_nonneg (by unfold U_n3 U_nu; positivity) (G3_pos _ _ _).le
      simp only [rf,U_us_e C F (dv h),← G3_Rf,e]; rw [abs_mul,abs_of_nonneg (p _ _)]; refine mul_le_of_le_one_left (p _ _) ?_
      --> ⊢ |(U_B F).bx (Rf (i % 4) y)| ≤ 1
      unfold Gr.bx; rcases cb_cases _ _ (Rf (i%4) y) with q|q <;> rw [q.1] <;> simp) (F.2.2.2.2.2.2.2.2.2.2.2.2.2.2.2.2.2.2.2.2.2.2.2.2.2.2.2.2.1))
  --> h2 : ∑ k ∈ range (c_nS * 4), U_U (k / 4) * PP up ψ (rf (k % 4) (U_us' F (k / 4))) ≤ ∑ i, ∑ j < i, ∫ (x : Config N), 1 / Pf c_nP c_pd c_pb ‖x i - x j‖ * ψ x ^ 2
  rw [sum_range_div_mod _ _ fun k σ => U_U k*PP up ψ (rf σ (U_us' F k)),sum_comm] at h2
  --> h2 : ∑ y ∈ range 4, ∑ x ∈ range c_nS, U_U x * PP up ψ (rf y (U_us' F x)) ≤ …
  obtain ⟨V,hV⟩ : ∃V:ℕ → (Space → ℝ),∀σ y,U_Vh F (Rf σ y)=V σ y := ⟨_,fun _ _ => rfl⟩
  obtain ⟨P,hP⟩ : ∃P:(Space → ℝ),∀y:Space,1/Pf c_nP c_pd c_pb ‖y‖=P y := ⟨_,fun _ => rfl⟩
  obtain ⟨Z,hZ⟩ : ∃Z:ℕ → Config N → ℝ,∀σ (x:Config N),(∑ a ∈ range (U_nA), U_vc a*(∑ i,U_gf F a (Rf σ (x i))-m a σ)^2)=Z σ x := ⟨_,fun _ _ => rfl⟩
  have sg σ a (h:a∈range U_nA) : Slow fun x:Config N => (∑ i,U_gf F a (Rf σ (x i))-m a σ)^2 := ((Slow.sum _ fun i _ => (rf_rapid (U_gf_r C F (mem_range.1 h)) σ).slow.comp (A:=fun x:Config N => x i) (by fun_prop)).sub (.const _)).pow 2
  have sZ σ : Slow (Z σ) := by rw [← funext (hZ σ)]; /-> ⊢ Slow fun x => ∑ a ∈ range U_nA, U_vc a * (∑ i, U_gf F a (Rf σ (x i)) - m a σ) ^ 2 -/ exact .sum _ fun a h => (sg σ a h).const_mul _
  have eZ σ : (∑ a ∈ range (U_nA), U_vc a*∫x,(∑ i,U_gf F a (Rf σ (x i))-m a σ)^2*ψ x^2)=∫x,Z σ x*ψ x^2 := by
    simp only [← hZ,sum_mul,mul_assoc]; rw [integral_finsetSum _ fun a h => ((ht.pow 2).rapid.slow_mul (sg σ a h)).integrable.const_mul _]; /-> ⊢ … = ∑ i ∈ range U_nA, ∫ (a : Config N), U_vc i * ((∑ i_1, U_gf F i (Rf σ (a i_1)) - m i σ) ^ 2 * ψ a ^ 2) -/ simp only [integral_const_mul]
  simp only [hV,hP,hZ,eZ] at hm h1 h2 sV sP
  --> hm : ∀ᵐ (x : Config N), (∑ x_1, ∑ x_2 ∈ range 4, V x_2 (x x_1)) / 4 - … + (∑ x_1 ∈ range 4, Z x_1 x) / 4 + ∑ x_1, ∑ x_2 < x_1, P (x x_1 - x x_2) ≤ ∑ i, ∑ j < i, 1 / ‖x i - x j‖
  --> h1 : ↑N * (4 * U_E1) ≤ ∑ x ∈ range 4, ((((1 / 2 * ∑ i, ∫ (x : Config N), gradSqOf i ψ x) + ∑ x_1, ∫ (x_2 : Config N), (V x (x_2 x_1) - Vn (x_2 x_1) + U_s * chi (x_2 x_1)) * ψ x_2 ^ 2) + ∫ (x_1 : Config N), Z x x_1 * ψ x_1 ^ 2) + ∑ k ∈ range c_nS, 4 * U_U k * (PP up ψ (rf x (U_us' F k)) - (U_de k - 2 * U_f1 k)) + ∑ r ∈ range U_nH, 2 * ∑ I ∈ range U_T, U_Hv r I * U_Hv r I)
  --> h2 : … ≤ ∑ x, ∑ x_1 < x, ∫ (x_2 : Config N), P (x_2 x - x_2 x_1) * ψ x_2 ^ 2
  --> sV : ∀ (σ : ℕ), Slow fun y => V σ y;  sP : Slow fun x => P x
  have wn i : Weight fun x:Config N => Vn (x i) := by unfold Vn; fun_prop
  have r2 := (ht.pow 2).rapid
  --> r2 : Rapid fun x => ψ x ^ 2
  have iV σ i : Integrable fun x:Config N => (V σ (x i)-Vn (x i)+U_s*chi (x i))*ψ x^2 := by unfold Vn; /-> ⊢ Integrable (fun x => (V σ (x i) - ∑ A ∈ range 4, c_Z A / ‖x i - pt (c_X A)‖ + U_s * chi (x i)) * ψ x ^ 2) volume -/ fun_prop
  have ep (x:Config N) : (molecule N up nuclei).potential x=(∑ i,∑ j∈Iio i,1/‖x i-x j‖)-(∑ i,Vn (x i))+c_ENN := by
    simp only [molecule,coulomb,nuc_eq,sum_nucleiOf,nuclearRepulsion_nucleiOf,sum_sub_distrib]; rfl
  have ee (x:Config N) : electronsIn region x=∑ i,chi (x i) := rfl
  have h3 : ∫x,(∑ σ ∈ range (4), ((∑ i,(V σ (x i)-Vn (x i)+U_s*chi (x i))*ψ x^2)+Z σ x*ψ x^2))/4+(∑ i,∑ j∈Iio i,P (x i-x j)*ψ x^2)+(c_ENN-∑ s ∈ range (c_nK), c_CK s/2*U_HC s)*ψ x^2 ≤ ∫x,(molecule N up nuclei).potential x*ψ x^2+U_s*((∑ i,chi (x i))*ψ x^2) := by
    refine integral_mono_ae (by unfold Vn; fun_prop) (by fun_prop) (hm.mono fun x h => ?_)
    --> x : Config N
    --> h : (∑ x_1, ∑ x_2 ∈ range 4, V x_2 (x x_1)) / 4 - ∑ s ∈ range c_nK, c_CK s / 2 * U_HC s + (∑ x_1 ∈ range 4, Z x_1 x) / 4 + ∑ x_1, ∑ x_2 < x_1, P (x x_1 - x x_2) ≤ ∑ i, ∑ j < i, 1 / ‖x i - x j‖
    --> ⊢ (fun x => …) x ≤ (fun x => …) x
    rw [sum_comm] at h; simp only [ep,← sum_mul,sum_add_distrib,sum_sub_distrib,← mul_sum,sum_const,card_range,nsmul_eq_mul]; push_cast
    --> h : (∑ y ∈ range 4, ∑ x_1, V y (x x_1)) / 4 - … + (∑ x_1 ∈ range 4, Z x_1 x) / 4 + … ≤ ∑ i, ∑ j < i, 1 / ‖x i - x j‖
    --> ⊢ ((∑ x_1 ∈ range 4, ∑ x_2, V x_1 (x x_2) - 4 * ∑ x_1, Vn (x x_1) + 4 * U_s * ∑ i, chi (x i)) * ψ x ^ 2 + (∑ i ∈ range 4, Z i x) * ψ x ^ 2) / 4 + (∑ i, ∑ i_1 < i, P (x i - x i_1)) * ψ x ^ 2 + … ≤ (∑ i, ∑ j < i, 1 / ‖x i - x j‖ - ∑ x_1, Vn (x x_1) + c_ENN) * ψ x ^ 2 + U_s * ((∑ i, chi (x i)) * ψ x ^ 2)
    linear_combination ψ x^2*h
  have e5 := integral_add (((Weight.molecule (N:=N) up nuclei).mul_rapid r2).integrable) (g:=fun x => U_s*((∑ i,chi (x i))*ψ x^2)) (by fun_prop)
  --> e5 : ∫ (a : Config N), (molecule N up nuclei).potential a * ψ a ^ 2 + U_s * ((∑ i, chi (a i)) * ψ a ^ 2) = (∫ (a : Config N), (molecule N up nuclei).potential a * ψ a ^ 2) + ∫ (a : Config N), U_s * ((∑ i, chi (a i)) * ψ a ^ 2)
  replace h3 := h3.trans_eq e5
  --> h3 : … ≤ (∫ (a : Config N), (molecule N up nuclei).potential a * ψ a ^ 2) + ∫ (a : Config N), U_s * ((∑ i, chi (a i)) * ψ a ^ 2)
  simp (disch := ((try unfold Vn); fun_prop)) only [integral_add,integral_finsetSum,integral_const_mul,integral_div] at h3
  --> h3 : ((∑ x ∈ range 4, ((∑ i, ∫ (a : Config N), (V x (a i) - Vn (a i) + U_s * chi (a i)) * ψ a ^ 2) + ∫ (a : Config N), Z x a * ψ a ^ 2)) / 4 + ∑ x, ∑ i < x, ∫ (a : Config N), P (a x - a i) * ψ a ^ 2) + … * ∫ (a : Config N), ψ a ^ 2 ≤ … + U_s * ∫ (a : Config N), (∑ i, chi (a i)) * ψ a ^ 2
  rw [energy_eq (by fun_prop) ht.trial,mean,U_tot]; simp only [ee,show ∀i,(molecule N up nuclei).mass i=1 from fun _ => rfl,← sum_div _ (fun i => ∫x,gradSqOf i ψ x)]
  --> ⊢ c_ENN + 16 * U_E1 - ∑ s ∈ range c_nK, c_CK s / 2 * U_HC s + 4 * ∑ k ∈ range c_nS, U_U k * (U_de k - 2 * U_f1 k) - 2 * ∑ r ∈ range U_nH, ∑ I ∈ range U_T, U_Hv r I * U_Hv r I + (↑N - 16) * U_E1 ≤ ((∑ i, ∫ (x : Config N), gradSqOf i ψ x) / (2 * 1) + ∫ (x : Fin N → Space), (molecule N up nuclei).potential x * ψ x ^ 2) + U_s * ∫ (x : Fin N → Space), (∑ i, chi (x i)) * ψ x ^ 2
  simp only [mul_assoc (4:ℝ),mul_sub _ (PP _ _ _),sum_add_distrib,sum_sub_distrib,← mul_sum,sum_const,card_range,nsmul_eq_mul,S.n] at h1 h3; push_cast at h1
  --> h1 : ↑N * (4 * U_E1) ≤ ((1 / 2 * (4 * …) + ∑ x ∈ range 4, …) + ∑ x ∈ range 4, …) + 4 * (∑ x ∈ range 4, ∑ x_1 ∈ range c_nS, U_U x_1 * PP up ψ (rf x (U_us' F x_1)) - 4 * ∑ x ∈ range c_nS, U_U x * (U_de x - 2 * U_f1 x)) + 2 * (4 * ∑ i ∈ range U_nH, ∑ I ∈ range U_T, U_Hv i I * U_Hv i I)
  --> h3 : (((∑ x ∈ range 4, ∑ i, …) + ∑ x ∈ range 4, ∫ (a : Config N), Z x a * ψ a ^ 2) / 4 + …) + … * 1 ≤ …
  linarith only [h1,h2,h3]

end W
end
end

-- Module Hf
def Hf.Facts : Prop :=
  (∀ «p» : ℕ, «p» < (Numerics.«h_M») → ((0 : ℝ) < (Numerics.«h_a» «p»))) ∧
  (∀ «i» : ℕ, «i» < (8 : ℕ) → ((0 : ℝ) < (Numerics.«h_W» «i» «i»))) ∧
  (((Numerics.«h_E»)) < (0 : ℝ)) ∧
  True
section
noncomputable section
open Finset QM Real
open Numerics hiding erf
set_option maxHeartbeats 1000000
namespace W
lemma hF_eq (x) : h_F x=boys 0 x := by
  unfold h_F; split_ifs with h; /-> h : x < 1e-12  ⊢ boys 0 x = boys 0 x -/ rfl
  --> h : ¬x < 1e-12  ⊢ √π / 2 * (Numerics.erf √x / √x) = boys 0 x
  have p : 0 < x := by linarith
  have := (softCoulomb_eq_erf 1 (sqrt_pos.2 p).ne').symm.trans (softCoulomb_eq_boys 1 _)
  --> this : Numerics.erf (1 * √x) / √x = 2 * 1 / √π * boys 0 (1 ^ 2 * √x ^ 2)
  simp only [one_mul,one_pow,sq_sqrt p.le] at this; rw [this]; /-> this : Numerics.erf √x / √x = 2 * 1 / √π * boys 0 x  ⊢ √π / 2 * (2 * 1 / √π * boys 0 x) = boys 0 x -/ field_simp
def hb (p:ℕ) : (Space → ℝ) := gto (h_a p) (pt (h_c p)) fun _ => 0
lemma pt_ap (c) (k:Fin 3) : pt c k=c k := by fin_cases k <;> rfl
lemma hc0 (p X) {l:Fin 3 → ℕ} (h:∀k,l k=0) : hermiteCoulomb 0 p l X=boys 0 (p*∑ k,X k^2) := by
  rw [hermiteCoulomb_eq]; have a x : qm_gauss_coefficient 0 0 x=1 := (by rw [qm_gauss_coefficient]; /-> x : ℝ  ⊢ (if 0 < 0 ∨ 2 * 0 < 0 then 0 else if 0 = 0 then 1 else x * qm_gauss_coefficient (0 - 1) (0 - 1) x + ↑(0 - 1) * qm_gauss_coefficient (0 - 2) (0 - 1) x) = 1 -/ simp)
  --> ⊢ qm_hermite_coulomb p (l 0) (l 1) (l 2) (X.ofLp 0) (X.ofLp 1) (X.ofLp 2) = boys 0 (p * ∑ k, X.ofLp k ^ 2)
  have b x y z : qm_boys_down 0 0 x y z=z := by rw [qm_boys_down]; /-> ⊢ (if 0 = 0 then z else (2 * x * qm_boys_down (0 + 1) (0 - 1) x y z + y) / (2 * ↑0 + 1)) = z -/ simp
  simp [h,qm_hermite_coulomb,a,b,Fin.sum_univ_three]
lemma hs0 (p q F) : hermiteSum (h_a p) (pt (h_c p)) (fun _ => 0) (h_a q) (pt (h_c q)) (fun _ => 0) F=h_K p q*F ![0,0,0] := by
  simp [hermiteSum,h_K,prod_range_succ,pt]; /-> ⊢ qm_product (h_a p) (h_c p 0) 0 (h_a q) (h_c q 0) 0 0 * (qm_product (h_a p) (h_c p 1) 0 (h_a q) (h_c q 1) 0 0 * (qm_product (h_a p) (h_c p 2) 0 (h_a q) (h_c q 2) 0 0 * F ![0, 0, 0])) = qm_product (h_a p) (h_c p 0) 0 (h_a q) (h_c q 0) 0 0 * qm_product (h_a p) (h_c p 1) 0 (h_a q) (h_c q 1) 0 0 * qm_product (h_a p) (h_c p 2) 0 (h_a q) (h_c q 2) 0 0 * F ![0, 0, 0] -/ ring
lemma hf (H:Hf.Facts) : (molecule 16 8 nuclei).groundEnergy ≤ h_E := by
  have a p hp q hq := add_pos ((H.1) p hp) ((H.1) q hq)
  --> a : ∀ p < h_M, ∀ q < h_M, 0 < h_a p + h_a q
  have tb p (h:p < h_M) : Trial (hb p) := by have := (H.1) p h; unfold hb; /-> this : 0 < h_a p  ⊢ Trial (gto (h_a p) (pt (h_c p)) fun x => 0) -/ fun_prop (disch:=assumption)
  have o := orbitals_of_gramSchmidt (n:=8) (U:=h_U) tb h_S h_C h_W (fun p hp q hq => by
    --> p : ℕ;  hp : p < h_M;  q : ℕ;  hq : q < h_M  ⊢ ∫ (y : Space), hb p y * hb q y = h_S p q
    rw [hb,hb,gto_overlap (a p hp q hq),h_S,prod_range]; simp only [pt_ap]) (fun j _ i _ => by rw [h_W]) (fun i p => by rw [h_U]) (H.2.1)
  --> o : Orbitals 8 (combine h_M hb h_U)
  obtain ⟨t,pa,n⟩ := occupy_spec (N:=16) o o rfl
  --> t : Trial (occupy 16 8 (combine h_M hb h_U) (combine h_M hb h_U))
  --> pa : Pauli 8 (occupy 16 8 (combine h_M hb h_U) (combine h_M hb h_U))
  --> n : ∫ (x : Config 16), occupy 16 8 (combine h_M hb h_U) (combine h_M hb h_U) x ^ 2 = 1
  refine (regular_molecule 16 8 nuclei).groundEnergy_le ((smoothable_pauli 8).admits t pa) (by rw [n]; simp) (le_of_eq ?_)
  --> ⊢ (molecule 16 8 nuclei).energy (occupy 16 8 (combine h_M hb h_U) (combine h_M hb h_U)) = h_E * ∫ (x : Config 16), occupy 16 8 (combine h_M hb h_U) (combine h_M hb h_U) x ^ 2
  rw [n,mul_one,← form_self,(elements_molecule 16 8 nuclei).density tb (P:=h_D) (Q:=h_D) o o rfl (fun _ _ => rfl) fun _ _ => rfl,h_E]
  refine congrArg₂ (·+·) (congrArg₂ (·+·) (by rw [nuc_eq,nuclearRepulsion_nucleiOf]; rfl) ?_) (congrArg (·/2) ?_)
  --> ⊢ ∑ p ∈ range h_M, ∑ q ∈ range h_M, (h_D p q + h_D p q) * form₁ (fun y => -(List.map (fun n => n.1 / ‖y - n.2‖) nuclei).sum) (hb p) (hb q) = ∑ p ∈ range h_M, ∑ q ∈ range h_M, (h_D p q + h_D p q) * h_H p q
  · sc p hp; sc q hq; congr 1; have t1 := tb p hp; have t2 := tb q hq
    --> p : ℕ;  hp : p < h_M;  q : ℕ;  hq : q < h_M;  t1 : Trial (hb p);  t2 : Trial (hb q)
    --> ⊢ form₁ (fun y => -(List.map (fun n => n.1 / ‖y - n.2‖) nuclei).sum) (hb p) (hb q) = h_H p q
    rw [show (fun y:Space => -(nuclei.map fun n => n.1/‖y-n.2‖).sum)=fun y => -Vn y by simp only [nuc_eq,sum_nucleiOf]; rfl,form₁_eq (by fun_prop) t1 t2,h_H,sub_eq_add_neg]
    --> ⊢ ∑ k, (∫ (x : Space), pd (unit k) (hb p) x * pd (unit k) (hb q) x) / 2 + ∫ (x : Space), -Vn x * (hb p x * hb q x) = ∑ k ∈ range 3, (∏ d ∈ range 3, if d = k then qm_slopes (h_a p) (h_c p d) 0 (h_a q) (h_c q d) 0 else qm_overlap (h_a p) (h_c p d) 0 (h_a q) (h_c q d) 0) / 2 + -∑ A ∈ range 4, c_Z A * (2 * π / h_p p q * (h_K p q * h_F (h_p p q * ∑ d ∈ range 3, (h_P p q d - c_X A d) ^ 2)))
    congr 1
    --> ⊢ ∑ k, (∫ (x : Space), pd (unit k) (hb p) x * pd (unit k) (hb q) x) / 2 = ∑ k ∈ range 3, (∏ d ∈ range 3, if d = k then qm_slopes (h_a p) (h_c p d) 0 (h_a q) (h_c q d) 0 else qm_overlap (h_a p) (h_c p d) 0 (h_a q) (h_c q d) 0) / 2
    · rw [sum_range]; sc k hk; rw [hb,hb,gto_slopes (a p hp q hq),prod_range]; /-> k : Fin 3;  hk : k ∈ univ  ⊢ (∏ j, if j = k then qm_slopes (h_a p) ((pt (h_c p)).ofLp j) 0 (h_a q) ((pt (h_c q)).ofLp j) 0 else qm_overlap (h_a p) ((pt (h_c p)).ofLp j) 0 (h_a q) ((pt (h_c q)).ofLp j) 0) / 2 = (∏ i, if ↑i = ↑k then qm_slopes (h_a p) (h_c p ↑i) 0 (h_a q) (h_c q ↑i) 0 else qm_overlap (h_a p) (h_c p ↑i) 0 (h_a q) (h_c q ↑i) 0) / 2 -/ simp only [pt_ap,Fin.val_inj]
    --> ⊢ ∫ (x : Space), -Vn x * (hb p x * hb q x) = -∑ A ∈ range 4, c_Z A * (2 * π / h_p p q * (h_K p q * h_F (h_p p q * ∑ d ∈ range 3, (h_P p q d - c_X A d) ^ 2)))
    simp only [Vn,neg_mul,sum_mul,div_eq_mul_one_div (c_Z _),mul_assoc (c_Z _)]; isp; congr 1; sc A hA
    --> A : ℕ;  hA : A < 4  ⊢ c_Z A * ∫ (a : Space), 1 / ‖a - pt (c_X A)‖ * (hb p a * hb q a) = …
    rw [hb,hb,gto_coulomb (a p hp q hq),hs0,hc0 _ _ (by decide),hF_eq,sum_range]; /-> ⊢ c_Z A * (2 * π / (h_a p + h_a q) * (h_K p q * boys 0 ((h_a p + h_a q) * ∑ k, (productCentre (h_a p) (pt (h_c p)) (h_a q) (pt (h_c q)) - pt (c_X A)).ofLp k ^ 2))) = c_Z A * (2 * π / h_p p q * (h_K p q * boys 0 (h_p p q * ∑ i, (h_P p q ↑i - c_X A ↑i) ^ 2))) -/ simp [productCentre,pt_ap,h_p,h_P]
  --> ⊢ ∑ p ∈ range h_M, ∑ q ∈ range h_M, ∑ r ∈ range h_M, ∑ s ∈ range h_M, ((h_D p q + h_D p q) * (h_D r s + h_D r s) - h_D p s * h_D q r - h_D p s * h_D q r) * ∫ (y : Space) (z : Space), (hb p * hb q) y * (hb r * hb s) z / ‖y - z‖ = ∑ p ∈ range h_M, ∑ q ∈ range h_M, h_T p q
  obtain ⟨g,hg⟩ : ∃g:ℕ → ℕ → ℕ → ℕ → ℝ,∀p q r s,(∫y,∫z,(hb p*hb q) y*(hb r*hb s) z/‖y-z‖)=g p q r s := ⟨_,fun _ _ _ _ => rfl⟩
  have g1 p q r s : g q p r s=g p q r s := by rw [← hg,← hg,mul_comm (hb q)]
  have g2 p q r s : g p q s r=g p q r s := by rw [← hg,← hg,mul_comm (hb s)]
  simp only [hg,← h_w.eq_1]; rw [tri2]; sc p hp; sc q hq; rw [h_T]; refine if_congr Iff.rfl rfl ?_
  --> p : ℕ;  hp : p < h_M;  q : ℕ;  hq : q < h_M
  --> ⊢ (if p = q then ∑ x ∈ range h_M, ∑ x_1 ∈ range h_M, h_w p q x x_1 * g p q x x_1 else ∑ x ∈ range h_M, ∑ x_1 ∈ range h_M, h_w p q x x_1 * g p q x x_1 + ∑ x ∈ range h_M, ∑ x_1 ∈ range h_M, h_w q p x x_1 * g q p x x_1) = ∑ r ∈ range h_M, ∑ s ∈ range h_M, if r < s then 0 else h_u p q r s * h_G p q r s
  trans ∑ r ∈ range (h_M), ∑ s ∈ range (h_M), h_v p q r s*g p q r s
  --> ⊢ … = ∑ r ∈ range h_M, ∑ s ∈ range h_M, h_v p q r s * g p q r s
  · simp only [h_v,g1 p q]; /-> ⊢ (if p = q then … else … + ∑ x ∈ range h_M, ∑ x_1 ∈ range h_M, h_w q p x x_1 * g p q x x_1) = ∑ r ∈ range h_M, ∑ s ∈ range h_M, (if p = q then h_w p q r s else h_w p q r s + h_w q p r s) * g p q r s -/ split_ifs <;> simp only [add_mul,sum_add_distrib]
  --> ⊢ ∑ r ∈ range h_M, ∑ s ∈ range h_M, h_v p q r s * g p q r s = …
  rw [tri2]; sc r hr; sc s hs
  --> r : ℕ;  hr : r < h_M;  s : ℕ;  hs : s < h_M
  --> ⊢ (if r < s then 0 else if r = s then h_v p q r s * g p q r s else h_v p q r s * g p q r s + h_v p q s r * g p q s r) = …
  have : h_G p q r s=g p q r s := by
    rw [← hg]; simp only [Pi.mul_apply,hb]; rw [gto_repulsion (a p hp q hq) (a r hr s hs),hs0,hs0,hc0 _ _ (by decide),h_G,hF_eq,sum_range]; simp [productCentre,pt_ap,h_p,h_P]
  rw [this,g2 p q r s,h_u]; /-> ⊢ (if r < s then 0 else if r = s then h_v p q r s * g p q r s else h_v p q r s * g p q r s + h_v p q s r * g p q r s) = if r < s then 0 else (if r = s then h_v p q r s else h_v p q r s + h_v p q s r) * g p q r s -/ split_ifs <;> ring

end W
end
end

-- Module Main
def Main.Facts : Prop :=
  (((Numerics.«h_E») < (-(130.08751 : ℝ))) ∧ (((0 : ℝ) < (Numerics.«L_s»)) ∧ ((Numerics.«U_s») < (0 : ℝ)))) ∧
  (((-(130.08751 : ℝ)) + ((Numerics.«L_s») * (1.60409 : ℝ))) ≤ (Numerics.«L_tot»)) ∧
  (((-(130.08751 : ℝ)) + ((Numerics.«U_s») * (11.94428 : ℝ))) ≤ (Numerics.«U_tot»)) ∧
  True
theorem Facts.Co (h : _root_.Facts) : Co.Facts := …  -- left out, as it's much like another proof
theorem Facts.LN (h : _root_.Facts) : LN.Facts :=
  ⟨h.2.2.2.2.2.2.2.2.2.2.2.2.1, h.2.2.2.2.2.2.2.2.2.2.2.2.2.1, h.2.2.2.2.2.2.2.2.2.2.2.2.2.2.1, h.2.2.2.2.2.2.2.2.2.2.2.2.2.2.2.1, h.2.2.2.2.2.2.2.2.2.2.2.2.2.2.2.2.1, h.2.2.2.2.2.2.2.2.2.2.2.2.2.2.2.2.2.1, h.2.2.2.2.2.2.2.2.2.2.2.2.2.2.2.2.2.2.1, h.2.2.2.2.2.2.2.2.2.2.2.2.2.2.2.2.2.2.2.1, h.2.2.2.2.2.2.2.2.2.2.2.2.2.2.2.2.2.2.2.2.1, h.2.2.2.2.2.2.2.2.2.2.2.2.2.2.2.2.2.2.2.2.2.1, h.2.2.2.2.2.2.2.2.2.2.2.2.2.2.2.2.2.2.2.2.2.2.1, h.2.2.2.2.2.2.2.2.2.2.2.2.2.2.2.2.2.2.2.2.2.2.2.1, h.2.2.2.2.2.2.2.2.2.2.2.2.2.2.2.2.2.2.2.2.2.2.2.2.1, h.2.2.2.2.2.2.2.2.2.2.2.2.2.2.2.2.2.2.2.2.2.2.2.2.2.1, h.2.2.2.2.2.2.2.2.2.2.2.2.2.2.2.2.2.2.2.2.2.2.2.2.2.2.1, h.2.2.2.2.2.2.2.2.2.2.2.2.2.2.2.2.2.2.2.2.2.2.2.2.2.2.2.1, h.2.2.2.2.2.2.2.2.2.2.2.2.2.2.2.2.2.2.2.2.2.2.2.2.2.2.2.2.1, h.2.2.2.2.2.2.2.2.2.2.2.2.2.2.2.2.2.2.2.2.2.2.2.2.2.2.2.2.2.1, h.2.2.2.2.2.2.2.2.2.2.2.2.2.2.2.2.2.2.2.2.2.2.2.2.2.2.2.2.2.2.1, h.2.2.2.2.2.2.2.2.2.2.2.2.2.2.2.2.2.2.2.2.2.2.2.2.2.2.2.2.2.2.2.1, h.2.2.2.2.2.2.2.2.2.2.2.2.2.2.2.2.2.2.2.2.2.2.2.2.2.2.2.2.2.2.2.2.1, h.2.2.2.2.2.2.2.2.2.2.2.2.2.2.2.2.2.2.2.2.2.2.2.2.2.2.2.2.2.2.2.2.2.1, h.2.2.2.2.2.2.2.2.2.2.2.2.2.2.2.2.2.2.2.2.2.2.2.2.2.2.2.2.2.2.2.2.2.2.1, h.2.2.2.2.2.2.2.2.2.2.2.2.2.2.2.2.2.2.2.2.2.2.2.2.2.2.2.2.2.2.2.2.2.2.2.1, h.2.2.2.2.2.2.2.2.2.2.2.2.2.2.2.2.2.2.2.2.2.2.2.2.2.2.2.2.2.2.2.2.2.2.2.2.1, h.2.2.2.2.2.2.2.2.2.2.2.2.2.2.2.2.2.2.2.2.2.2.2.2.2.2.2.2.2.2.2.2.2.2.2.2.2.1, h.2.2.2.2.2.2.2.2.2.2.2.2.2.2.2.2.2.2.2.2.2.2.2.2.2.2.2.2.2.2.2.2.2.2.2.2.2.2.1, h.2.2.2.2.2.2.2.2.2.2.2.2.2.2.2.2.2.2.2.2.2.2.2.2.2.2.2.2.2.2.2.2.2.2.2.2.2.2.2.1, h.2.2.2.2.2.2.2.2.2.2.2.2.2.2.2.2.2.2.2.2.2.2.2.2.2.2.2.2.2.2.2.2.2.2.2.2.2.2.2.2.1, h.2.2.2.2.2.2.2.2.2.2.2.2.2.2.2.2.2.2.2.2.2.2.2.2.2.2.2.2.2.2.2.2.2.2.2.2.2.2.2.2.2.1, h.2.2.2.2.2.2.2.2.2.2.2.2.2.2.2.2.2.2.2.2.2.2.2.2.2.2.2.2.2.2.2.2.2.2.2.2.2.2.2.2.2.2.1, h.2.2.2.2.2.2.2.2.2.2.2.2.2.2.2.2.2.2.2.2.2.2.2.2.2.2.2.2.2.2.2.2.2.2.2.2.2.2.2.2.2.2.2.1, h.2.2.2.2.2.2.2.2.2.2.2.2.2.2.2.2.2.2.2.2.2.2.2.2.2.2.2.2.2.2.2.2.2.2.2.2.2.2.2.2.2.2.2.2.1, h.2.2.2.2.2.2.2.2.2.2.2.2.2.2.2.2.2.2.2.2.2.2.2.2.2.2.2.2.2.2.2.2.2.2.2.2.2.2.2.2.2.2.2.2.2.1, h.2.2.2.2.2.2.2.2.2.2.2.2.2.2.2.2.2.2.2.2.2.2.2.2.2.2.2.2.2.2.2.2.2.2.2.2.2.2.2.2.2.2.2.2.2.2.1, h.2.2.2.2.2.2.2.2.2.2.2.2.2.2.2.2.2.2.2.2.2.2.2.2.2.2.2.2.2.2.2.2.2.2.2.2.2.2.2.2.2.2.2.2.2.2.2.1, h.2.2.2.2.2.2.2.2.2.2.2.2.2.2.2.2.2.2.2.2.2.2.2.2.2.2.2.2.2.2.2.2.2.2.2.2.2.2.2.2.2.2.2.2.2.2.2.2.1, trivial⟩
theorem Facts.UN (h : _root_.Facts) : UN.Facts := …  -- left out, as it's much like another proof
theorem Facts.Hf (h : _root_.Facts) : Hf.Facts :=
  ⟨h.2.2.2.2.2.2.2.2.2.2.2.2.2.2.2.2.2.2.2.2.2.2.2.2.2.2.2.2.2.2.2.2.2.2.2.2.2.2.2.2.2.2.2.2.2.2.2.2.2.2.2.2.2.2.2.2.2.2.2.2.2.2.2.2.2.2.2.2.2.2.2.2.2.2.2.2.2.2.2.2.2.2.2.2.2.2.1, h.2.2.2.2.2.2.2.2.2.2.2.2.2.2.2.2.2.2.2.2.2.2.2.2.2.2.2.2.2.2.2.2.2.2.2.2.2.2.2.2.2.2.2.2.2.2.2.2.2.2.2.2.2.2.2.2.2.2.2.2.2.2.2.2.2.2.2.2.2.2.2.2.2.2.2.2.2.2.2.2.2.2.2.2.2.2.2.1, h.2.2.2.2.2.2.2.2.2.2.2.2.2.2.2.2.2.2.2.2.2.2.2.2.2.2.2.2.2.2.2.2.2.2.2.2.2.2.2.2.2.2.2.2.2.2.2.2.2.2.2.2.2.2.2.2.2.2.2.2.2.2.2.2.2.2.2.2.2.2.2.2.2.2.2.2.2.2.2.2.2.2.2.2.2.2.2.2.1, trivial⟩
theorem Facts.Main (h : _root_.Facts) : Main.Facts := …  -- left out, as it's much like another proof
section
theorem main : Facts → Claim (1.60409) ∧ ¬Claim (11.944281) := fun h => by
  --> ⊢ Claim 1.60409 ∧ ¬Claim 11.944281
  obtain ⟨⟨a,b,c⟩,d,e,-⟩ := h.Main
  --> a : Numerics.h_E < -130.08751;  b : 0 < Numerics.L_s;  c : Numerics.U_s < 0
  --> d : -130.08751 + Numerics.L_s * 1.60409 ≤ Numerics.L_tot
  --> e : -130.08751 + Numerics.U_s * 11.94428 ≤ Numerics.U_tot
  have st ψ (k : (molecule 16 8 nuclei).IsState ψ) : W.St 8 ψ := ⟨⟨k.1,k.2.1⟩,k.2.2.1,k.2.2.2⟩
  have m := (QM.regular_molecule 16 8 nuclei).groundValue_mem_of_tilt (A := mean (electronsIn region)) (a := 1.60409) (b := 11.94428)
    ((W.hf h.Hf).trans_lt a) b (neg_pos.2 c)
    (fun ψ k => by have := W.L_many h.Co h.LN (st ψ k); push_cast at this; /-> ψ : (Fin 16 → Space) → ℝ;  k : (molecule 16 8 nuclei).IsState ψ;  this : Numerics.L_tot + (16 - 16) * Numerics.L_E1 ≤ (molecule 16 8 nuclei).energy ψ + Numerics.L_s * mean (electronsIn region) ψ  ⊢ -130.08751 + Numerics.L_s * 1.60409 ≤ (molecule 16 8 nuclei).energy ψ + Numerics.L_s * mean (electronsIn region) ψ -/ linarith only [this,d])
    (fun ψ k => by have := W.U_many h.Co h.UN (st ψ k); push_cast at this; /-> ψ : (Fin 16 → Space) → ℝ;  k : (molecule 16 8 nuclei).IsState ψ;  this : Numerics.U_tot + (16 - 16) * Numerics.U_E1 ≤ (molecule 16 8 nuclei).energy ψ + Numerics.U_s * mean (electronsIn region) ψ  ⊢ -130.08751 - -Numerics.U_s * 11.94428 ≤ (molecule 16 8 nuclei).energy ψ - -Numerics.U_s * mean (electronsIn region) ψ -/ linarith only [this,e])
  --> m : (molecule 16 8 nuclei).groundValue (mean (electronsIn region)) ∈ Set.Icc 1.60409 11.94428
  exact ⟨m.1,fun k => absurd (le_trans k m.2) (by norm_num)⟩
end
```
